# Response to a local potential of Be₂H⁴⁺: bounds proved in Lean

## Problem

I want rigorous lower and upper bounds on the static response to a weak Gaussian potential of Be₂H⁴⁺ in a planar arrangement, in inverse hartree. It is 2 Σₙ ⟨n|V|0⟩² / (Eₙ − E₀), where V is the sum over the electrons of exp(−1.2 r²), and r is the distance in bohr from the nucleus at (-1.218, 2.828, 0). The sum runs over all the excited states and the continuum. The Hamiltonian is the nonrelativistic Coulomb one, with fixed point nuclei. The Lean file below gives their positions in bohr.

## Result

The exact value is between 0.0476022 and 0.1419522. The bounds differ by 66% of the upper one.

## The claim in Lean 4

```lean
import Mathlib

open MeasureTheory

abbrev Space := EuclideanSpace ℝ (Fin 3)

/-- `N` quantum particles: their masses, their potential energy, and a condition on their wave function. -/
structure Particles (N : ℕ) where
  mass : Fin N → ℝ
  potential : (Fin N → Space) → ℝ
  Allowed : ((Fin N → Space) → ℝ) → Prop

def Particles.IsState {N : ℕ} (S : Particles N) (ψ : (Fin N → Space) → ℝ) : Prop :=
  ContDiff ℝ (⊤ : ℕ∞) ψ ∧ HasCompactSupport ψ ∧ S.Allowed ψ ∧ ∫ x, ψ x ^ 2 = 1

noncomputable def kinetic {N : ℕ} (mass : Fin N → ℝ) (ψ : (Fin N → Space) → ℝ)
    (x : Fin N → Space) : ℝ :=
  ∑ i, ∑ k, fderiv ℝ ψ x (Pi.single i (EuclideanSpace.single k 1)) ^ 2 / (2 * mass i)

noncomputable def Particles.energy {N : ℕ} (S : Particles N) (ψ : (Fin N → Space) → ℝ) : ℝ :=
  ∫ x, (kinetic S.mass ψ x + S.potential x * ψ x ^ 2)

noncomputable def Particles.groundEnergy {N : ℕ} (S : Particles N) : ℝ :=
  sInf (S.energy '' {ψ | S.IsState ψ})

/-- The Pauli principle for electrons, of which the first `up` have spin up and the rest spin down. -/
def Pauli {N : ℕ} (up : ℕ) (ψ : (Fin N → Space) → ℝ) : Prop :=
  ∀ i j : Fin N, i ≠ j → (i.val < up ↔ j.val < up) → ∀ x, ψ (x ∘ Equiv.swap i j) = -ψ x

/-- The Coulomb energy of electrons at `x`, among nuclei given as (charge, position). -/
noncomputable def coulomb {N : ℕ} (nuclei : List (ℝ × Space)) (x : Fin N → Space) : ℝ :=
  ∑ i, ((∑ j ∈ Finset.Iio i, 1 / ‖x i - x j‖) - (nuclei.map fun n => n.1 / ‖x i - n.2‖).sum)

/-- The Coulomb repulsion of the nuclei, with each pair counted once. -/
noncomputable def nuclearRepulsion : List (ℝ × Space) → ℝ
  | [] => 0
  | n :: rest => (rest.map fun m => n.1 * m.1 / ‖n.2 - m.2‖).sum + nuclearRepulsion rest

/-- `N` electrons, `up` of them with spin up, among fixed nuclei. -/
noncomputable def molecule (N up : ℕ) (nuclei : List (ℝ × Space)) : Particles N where
  mass _ := 1
  potential x := coulomb nuclei x + nuclearRepulsion nuclei
  Allowed := Pauli up

/-- The same particles, with a further condition on their wave function. -/
def Particles.restrict {N : ℕ} (S : Particles N) (P : ((Fin N → Space) → ℝ) → Prop) : Particles N :=
  { S with Allowed := fun ψ => S.Allowed ψ ∧ P ψ }

/-- The same particles, with `V` added to their potential energy. -/
def Particles.perturb {N : ℕ} (S : Particles N) (V : (Fin N → Space) → ℝ) : Particles N :=
  { S with potential := fun x => S.potential x + V x }

/-- The energy levels, by the min-max principle. They are counted from 0, with multiplicity. -/
noncomputable def Particles.level {N : ℕ} (S : Particles N) (k : ℕ) : ℝ :=
  sInf {E | ∃ ψ : Fin (k + 1) → (Fin N → Space) → ℝ, ∀ c : Fin (k + 1) → ℝ, ∑ a, c a ^ 2 = 1 →
    S.IsState (∑ a, c a • ψ a) ∧ S.energy (∑ a, c a • ψ a) ≤ E}

noncomputable def mean {N : ℕ} (f ψ : (Fin N → Space) → ℝ) : ℝ :=
  ∫ x, f x * ψ x ^ 2

/-- The value of `A` in the ground state, or its least value if there are several: the lower limit of
`A ψ` as the energy of `ψ` tends to the lowest. -/
noncomputable def Particles.groundValue {N : ℕ} (S : Particles N) (A : ((Fin N → Space) → ℝ) → ℝ) : ℝ :=
  sSup {a | ∃ ε > 0, ∀ ψ, S.IsState ψ → S.energy ψ ≤ S.groundEnergy + ε → a ≤ A ψ}

/-- The squared overlap of `g` with the ground state. -/
noncomputable def Particles.groundWeight {N : ℕ} (S : Particles N) (g : (Fin N → Space) → ℝ) : ℝ :=
  S.groundValue fun ψ => (∫ x, g x * ψ x) ^ 2

/-- The sum of `⟨n|f|0⟩² / (Eₙ - E₀ + s)` over the excited states and the continuum, by its variational
principle, for a unique ground state and positive denominators. -/
noncomputable def Particles.sumOverStates {N : ℕ} (S : Particles N) (f : (Fin N → Space) → ℝ)
    (s : ℝ) : ℝ :=
  sSup ((fun φ => S.groundWeight (f * φ) / (S.energy φ - S.groundEnergy + s)) ''
    {φ | S.IsState φ ∧ S.groundWeight φ = 0})

noncomputable def nuclei : List (ℝ × Space) :=
  [(4, !₂[0.646, 0.628, 0]), (4, !₂[-0.341, -1.336, 0]), (1, !₂[-1.218, 2.828, 0])]

noncomputable def probe (x : Fin 5 → Space) : ℝ :=
  ∑ i, Real.exp (-1.2 * ‖x i - !₂[-1.218, 2.828, 0]‖ ^ 2)

noncomputable def quantity : ℝ :=
  2 * (molecule 5 3 nuclei).sumOverStates probe 0

def Claim (bound : ℝ) : Prop :=
  bound ≤ quantity
```

## Numerical facts

These assertions were checked in ball arithmetic. The proof assumes them, as the proposition `Facts` about exact real numbers, with their definitions in the namespace `Numerics`. A body of `...` stands for an array in the certificate.

```python
bits = 116
tiny = 0.000000000000000000000000000001
def dM() -> Nat: ...
M = dM()
def dM1() -> Nat: ...
M1 = dM1()
N = 2*M
def dlam() -> Real: ...
lam = dlam()
def deps() -> Real: ...
eps = deps()
def dEs() -> Real: ...
Es = dEs()
def Bq(i: Nat) -> Real: ...
def rBs(i: Nat) -> Real: ...
def Bs(i: Nat) -> Real:
    return max(tiny,rBs(i))
def Bx(i: Nat) -> Real: ...
def By(i: Nat) -> Real: ...
def Bz(i: Nat) -> Real: ...
def C0(i: Nat, j: Nat) -> Real: ...
def pool(i: Nat, j: Nat, k: Nat) -> Real: ...
def UU(i: Nat, j: Nat, k: Nat) -> Real: ...
def dl(i: Nat, j: Nat) -> Real:
    return real(1) if i==j else 0
def d2(x: Real, y: Real, z: Real, u: Real, v: Real, w: Real) -> Real:
    return (x-u)*(x-u)+(y-v)*(y-v)+(z-w)*(z-w)
def nrm(s: Real, d: Real) -> Real:
    return exp(-d/s)/sqrt(pi*s)**3
def phi0(s: Real, d: Real) -> Real:
    return erf(sqrt(d/s))/sqrt(d) if tiny<d else 2/sqrt(pi*s)*boys(0,d/s)
def phi1(s: Real, d: Real, f: Real) -> Real:
    return (s/2+d)*f+s/sqrt(pi*s)*exp(-d/s)
def phi(k: Nat, s: Real, d: Real) -> Real:
    return phi0(s,d) if k==0 else phi1(s,d,phi0(s,d))
def mulq(gq: Real, gs: Real, gx: Real, gy: Real, gz: Real, hq: Real, hs: Real, hx: Real, hy: Real, hz: Real) -> Real:
    return gq*hq*nrm(gs+hs,d2(gx,gy,gz,hx,hy,hz))
def muls(gq: Real, gs: Real, gx: Real, gy: Real, gz: Real, hq: Real, hs: Real, hx: Real, hy: Real, hz: Real) -> Real:
    return gs*hs/(gs+hs)
def mulx(gq: Real, gs: Real, gx: Real, gy: Real, gz: Real, hq: Real, hs: Real, hx: Real, hy: Real, hz: Real) -> Real:
    return (hs*gx+gs*hx)/(gs+hs)
def muly(gq: Real, gs: Real, gx: Real, gy: Real, gz: Real, hq: Real, hs: Real, hx: Real, hy: Real, hz: Real) -> Real:
    return (hs*gy+gs*hy)/(gs+hs)
def mulz(gq: Real, gs: Real, gx: Real, gy: Real, gz: Real, hq: Real, hs: Real, hx: Real, hy: Real, hz: Real) -> Real:
    return (hs*gz+gs*hz)/(gs+hs)
def kin(gq: Real, gs: Real, gx: Real, gy: Real, gz: Real, hq: Real, hs: Real, hx: Real, hy: Real, hz: Real) -> Real:
    return mulq(gq, gs, gx, gy, gz,hq, hs, hx, hy, hz)*(3/(gs+hs)-2*d2(gx,gy,gz,hx,hy,hz)/(gs+hs)**2)
def pot(k: Nat, gq: Real, gs: Real, gx: Real, gy: Real, gz: Real, x: Real, y: Real, z: Real) -> Real:
    return gq*phi(k,gs,d2(gx,gy,gz,x,y,z))
def cou(k: Nat, gq: Real, gs: Real, gx: Real, gy: Real, gz: Real, hq: Real, hs: Real, hx: Real, hy: Real, hz: Real) -> Real:
    return gq*hq*phi(k,gs+hs,d2(gx,gy,gz,hx,hy,hz))
def pot2(k: Nat, gq: Real, gs: Real, gx: Real, gy: Real, gz: Real, hq: Real, hs: Real, hx: Real, hy: Real, hz: Real, x: Real, y: Real, z: Real) -> Real:
    return pot(k,mulq(gq, gs, gx, gy, gz,hq, hs, hx, hy, hz),muls(gq, gs, gx, gy, gz,hq, hs, hx, hy, hz),mulx(gq, gs, gx, gy, gz,hq, hs, hx, hy, hz),muly(gq, gs, gx, gy, gz,hq, hs, hx, hy, hz),mulz(gq, gs, gx, gy, gz,hq, hs, hx, hy, hz),x,y,z)
@table(3)
def Rx(n: Nat) -> Real:
    return 0.646 if n==0 else -0.341 if n==1 else -1.218
@table(3)
def Ry(n: Nat) -> Real:
    return 0.628 if n==0 else -1.336 if n==1 else 2.828
@table(3)
def Zn(n: Nat) -> Real:
    return real(4) if n<2 else 1
@table(1)
def Vpq(n: Nat) -> Real:
    return sqrt(pi*(5/6))**3
@table(1)
def Vps(n: Nat) -> Real:
    return 5/6
@table(1)
def Vpx(n: Nat) -> Real:
    return Rx(2)
@table(1)
def Vpy(n: Nat) -> Real:
    return Ry(2)
@table(1)
def Vpz(n: Nat) -> Real:
    return 0
assert 5<=M and M<=M1 and 0<=lam and 0<eps and all(0<Bs(i) for i in range(M1))
@table(M1, M1)
def Pq(i: Nat, j: Nat) -> Real:
    return mulq(Bq(i), Bs(i), Bx(i), By(i), Bz(i),Bq(j), Bs(j), Bx(j), By(j), Bz(j))
@table(M1, M1)
def Ps(i: Nat, j: Nat) -> Real:
    return muls(Bq(i), Bs(i), Bx(i), By(i), Bz(i),Bq(j), Bs(j), Bx(j), By(j), Bz(j))
@table(M1, M1)
def Px(i: Nat, j: Nat) -> Real:
    return mulx(Bq(i), Bs(i), Bx(i), By(i), Bz(i),Bq(j), Bs(j), Bx(j), By(j), Bz(j))
@table(M1, M1)
def Py(i: Nat, j: Nat) -> Real:
    return muly(Bq(i), Bs(i), Bx(i), By(i), Bz(i),Bq(j), Bs(j), Bx(j), By(j), Bz(j))
@table(M1, M1)
def Pz(i: Nat, j: Nat) -> Real:
    return mulz(Bq(i), Bs(i), Bx(i), By(i), Bz(i),Bq(j), Bs(j), Bx(j), By(j), Bz(j))
@table(M1, M1)
def S0B(a: Nat, j: Nat) -> Real:
    return sum(C0(a,i)*Pq(i,j) for i in range(M1))
@table(M1, M1)
def S0(a: Nat, b: Nat) -> Real:
    return sum(C0(b,j)*S0B(a,j) for j in range(M1))
@table(M1, M1, M1)
def Gm(k: Nat, a: Nat, b: Nat) -> Real:
    return S0(a,b) if k==0 else Gm(k-1,a,b)-Gm(k-1,a,k-1)/Gm(k-1,k-1,k-1)*Gm(k-1,k-1,b)
@table(M1, M1, M1)
def Cm(k: Nat, a: Nat, i: Nat) -> Real:
    return C0(a,i) if k==0 else Cm(k-1,a,i)-Gm(k-1,a,k-1)/Gm(k-1,k-1,k-1)*Cm(k-1,k-1,i)
@table(M1, M1)
def CC(a: Nat, i: Nat) -> Real:
    return Cm(a,a,i)/sqrt(Gm(a,a,a))
assert all(0<Gm(a,a,a) for a in range(M1)) and all(i<M or CC(a,i)==0 for a in range(M) for i in range(M1))
@table(M1, M1)
def TkA(i: Nat, j: Nat) -> Real:
    return kin(Bq(i), Bs(i), Bx(i), By(i), Bz(i),Bq(j), Bs(j), Bx(j), By(j), Bz(j))
@table(M1, M1)
def TkB(a: Nat, j: Nat) -> Real:
    return sum(CC(a,i)*TkA(i,j) for i in range(M1))
@table(M1, M1)
def Tk(a: Nat, b: Nat) -> Real:
    return sum(CC(b,j)*TkB(a,j) for j in range(M1))
@table(M1, M1)
def VnA(i: Nat, j: Nat) -> Real:
    return sum(Zn(n)*pot(0,Pq(i,j), Ps(i,j), Px(i,j), Py(i,j), Pz(i,j),Rx(n),Ry(n),0) for n in range(3))
@table(M1, M1)
def VnB(a: Nat, j: Nat) -> Real:
    return sum(CC(a,i)*VnA(i,j) for i in range(M1))
@table(M1, M1)
def Vn(a: Nat, b: Nat) -> Real:
    return sum(CC(b,j)*VnB(a,j) for j in range(M1))
@table(M1, M1)
def VvA(i: Nat, j: Nat) -> Real:
    return mulq(Vpq(0), Vps(0), Vpx(0), Vpy(0), Vpz(0),Pq(i,j), Ps(i,j), Px(i,j), Py(i,j), Pz(i,j))
@table(M1, M1)
def VvB(a: Nat, j: Nat) -> Real:
    return sum(CC(a,i)*VvA(i,j) for i in range(M1))
@table(M1, M1)
def Vv(a: Nat, b: Nat) -> Real:
    return sum(CC(b,j)*VvB(a,j) for j in range(M1))
@table(M1)
def VBq(i: Nat) -> Real:
    return mulq(Vpq(0), Vps(0), Vpx(0), Vpy(0), Vpz(0),Bq(i), Bs(i), Bx(i), By(i), Bz(i))
@table(M1)
def VBs(i: Nat) -> Real:
    return muls(Vpq(0), Vps(0), Vpx(0), Vpy(0), Vpz(0),Bq(i), Bs(i), Bx(i), By(i), Bz(i))
@table(M1)
def VBx(i: Nat) -> Real:
    return mulx(Vpq(0), Vps(0), Vpx(0), Vpy(0), Vpz(0),Bq(i), Bs(i), Bx(i), By(i), Bz(i))
@table(M1)
def VBy(i: Nat) -> Real:
    return muly(Vpq(0), Vps(0), Vpx(0), Vpy(0), Vpz(0),Bq(i), Bs(i), Bx(i), By(i), Bz(i))
@table(M1)
def VBz(i: Nat) -> Real:
    return mulz(Vpq(0), Vps(0), Vpx(0), Vpy(0), Vpz(0),Bq(i), Bs(i), Bx(i), By(i), Bz(i))
@table(M1, M1)
def V2A(i: Nat, j: Nat) -> Real:
    return mulq(VBq(i), VBs(i), VBx(i), VBy(i), VBz(i),VBq(j), VBs(j), VBx(j), VBy(j), VBz(j))
@table(M1, M1)
def V2B(a: Nat, j: Nat) -> Real:
    return sum(CC(a,i)*V2A(i,j) for i in range(M1))
@table(M1, M1)
def V2(a: Nat, b: Nat) -> Real:
    return sum(CC(b,j)*V2B(a,j) for j in range(M1))
def sy(m: Nat, a: Nat, b: Nat) -> Real:
    return pool(m,a,b) if a<=b else pool(m,b,a)
def dKW() -> Nat: ...
KW = dKW()
def dNI() -> Nat: ...
NI = dNI()
def deta() -> Real: ...
eta = deta()
def rca(i: Nat, j: Nat) -> Real: ...
def ca(i: Nat, j: Nat) -> Real:
    return max(tiny,rca(i,j))
def cb(i: Nat, j: Nat) -> Real: ...
def cc(i: Nat, j: Nat, k: Nat) -> Real: ...
def ilo(i: Nat, j: Nat, k: Nat) -> Real: ...
def ihi(i: Nat, j: Nat, k: Nat) -> Real: ...
def th(i: Nat) -> Real: ...
def tt(i: Nat) -> Real: ...
def cC(i: Nat) -> Real: ...
def c0(i: Nat) -> Real: ...
def nn(i: Nat) -> Nat: ...
def iv(i: Nat, j: Nat, k: Nat) -> Nat: ...
def ch(i: Nat, j: Nat) -> Nat: ...
def sd(i: Nat, j: Nat) -> Nat: ...
def lo(e: Nat, n: Nat, d: Nat) -> Real:
    return ilo(e,d,iv(e,n,d))
def hi(e: Nat, n: Nat, d: Nat) -> Real:
    return ihi(e,d,iv(e,n,d))
def share(e: Nat) -> Real:
    return 1-th(e)-tt(e)-72*eta*(1+cC(e))
def up1(a: Real, m: Real, h: Real) -> Real:
    return exp(-a*m*m-2*a*m*h)
def lo1(a: Real, m: Real, h: Real) -> Real:
    return exp(-a*m*m-a*h*h)*(1-2*a*m*h) if abs(2*a*m*h)<1 else 0
@table(2, 3, NI, 2, KW)
def upT(e: Nat, d: Nat, j: Nat, s: Nat, k: Nat) -> Real:
    return up1(ca(e,k),(ilo(e,d,j)+ihi(e,d,j))/2-cc(e,k,d),(real(s)-1/2)*(ihi(e,d,j)-ilo(e,d,j)))
@table(2, 3, NI, 2, KW)
def loT(e: Nat, d: Nat, j: Nat, s: Nat, k: Nat) -> Real:
    return lo1(ca(e,k),(ilo(e,d,j)+ihi(e,d,j))/2-cc(e,k,d),(real(s)-1/2)*(ihi(e,d,j)-ilo(e,d,j)))
@table(2, KW)
def cab(e: Nat, k: Nat) -> Real:
    return cb(e,k)*ca(e,k)
def gap1(l: Real, h: Real, x: Real) -> Real:
    return max(0,max(l-x,x-h))
def bd2(e: Nat, n: Nat, j: Nat) -> Real:
    return gap1(lo(e,n,0),hi(e,n,0),Rx(j))**2+gap1(lo(e,n,1),hi(e,n,1),Ry(j))**2+gap1(lo(e,n,2),hi(e,n,2),0)**2
def need(e: Nat, n: Nat) -> Real:
    return (1+cC(e))*sum(Zn(j)/sqrt(max(bd2(e,n,j),(4*eta)**2)) for j in range(3))+lam*exp(-1.2*bd2(e,n,2))+c0(e)
assert 0<eta and all(0<th(e) and 0<=tt(e) and 0<cC(e) and 0<nn(e) and all(lo(e,0,d)<=-64 and 64<=hi(e,0,d) for d in range(3)) and all(0<ca(e,k) and 0<cb(e,k) and all(abs(cc(e,k,d))<=16 for d in range(3)) for k in range(KW)) and sum(cb(e,k)*exp(-ca(e,k)*2304) for k in range(KW))<=share(e) and (1+cC(e))*(9/48)+lam*exp(-1.2*2304)+c0(e)<=0 for e in range(2))
assert all(ch(e,n)==0 or (n<ch(e,n) and ch(e,n)+1<nn(e) and sd(e,n)<3 and lo(e,ch(e,n)+1,sd(e,n))<=hi(e,ch(e,n),sd(e,n)) and all(lo(e,ch(e,n),d)<=lo(e,n,d) and hi(e,n,d)<=hi(e,ch(e,n)+1,d) and (d==sd(e,n) or (hi(e,n,d)<=hi(e,ch(e,n),d) and lo(e,ch(e,n)+1,d)<=lo(e,n,d))) for d in range(3))) for e in range(2) for n in range(nn(e)))
def dNGr() -> Nat: ...
NGr = dNGr()
def gAn(i: Nat, j: Nat) -> Nat: ...
def gOf(i: Nat, j: Nat) -> Nat: ...
def gLn(i: Nat, j: Nat) -> Nat: ...
def gLs(i: Nat, j: Nat, k: Nat) -> Nat: ...
def gFb(e: Nat, g: Nat, k: Nat) -> Real:
    return cb(e,k)*exp(-ca(e,k)*(gap1(lo(e,gAn(e,g),0),hi(e,gAn(e,g),0),cc(e,k,0))**2+gap1(lo(e,gAn(e,g),1),hi(e,gAn(e,g),1),cc(e,k,1))**2+gap1(lo(e,gAn(e,g),2),hi(e,gAn(e,g),2),cc(e,k,2))**2))
@table(2, NGr)
def gRs(e: Nat, g: Nat) -> Real:
    return share(e)-(sum(gFb(e,g,k) for k in range(KW))-sum(gFb(e,g,gLs(e,g,j)) for j in range(gLn(e,g))))
def upSum(e: Nat, g: Nat, a: Nat, b: Nat, c: Nat, r: Nat, s: Nat, t: Nat) -> Real:
    return sum(cb(e,gLs(e,g,j))*(upT(e,0,a,r,gLs(e,g,j))*upT(e,1,b,s,gLs(e,g,j))*upT(e,2,c,t,gLs(e,g,j))) for j in range(gLn(e,g)))
def loSum(e: Nat, g: Nat, a: Nat, b: Nat, c: Nat, r: Nat, s: Nat, t: Nat) -> Real:
    return sum(cab(e,gLs(e,g,j))*(loT(e,0,a,r,gLs(e,g,j))*loT(e,1,b,s,gLs(e,g,j))*loT(e,2,c,t,gLs(e,g,j))) for j in range(gLn(e,g)))
assert all(gLs(e,g,j)<KW and all(gLs(e,g,i)<gLs(e,g,j) for i in range(j)) for e in range(2) for g in range(NGr) for j in range(gLn(e,g))) and all(0<ch(e,n) or (gOf(e,n)<NGr and all(lo(e,gAn(e,gOf(e,n)),d)<=lo(e,n,d) and hi(e,n,d)<=hi(e,gAn(e,gOf(e,n)),d) for d in range(3)) and all(upSum(e,gOf(e,n),iv(e,n,0),iv(e,n,1),iv(e,n,2),r,s,t)<=gRs(e,gOf(e,n)) and need(e,n)<=loSum(e,gOf(e,n),iv(e,n,0),iv(e,n,1),iv(e,n,2),r,s,t) for r in range(2) for s in range(2) for t in range(2))) for e in range(2) for n in range(nn(e)))
def dNS() -> Nat: ...
NS = dNS()
def ns(i: Nat) -> Nat: ...
def Aq(i: Nat, j: Nat) -> Real: ...
def rAs(i: Nat, j: Nat) -> Real: ...
def As(i: Nat, j: Nat) -> Real:
    return max(tiny,rAs(i,j))
def pf(i: Nat, j: Nat, k: Nat) -> Real: ...
def Ax(n: Nat, k: Nat) -> Real:
    return Rx(n)
def Ay(n: Nat, k: Nat) -> Real:
    return Ry(n)
def Az(n: Nat, k: Nat) -> Real:
    return 0
assert all(0<As(n,k) for n in range(3) for k in range(ns(n)))
def nz(n: Nat) -> Nat:
    return ns(n) if n<3 else 1
@table(4, NS)
def Yq(n: Nat, k: Nat) -> Real:
    return Zn(n)*Aq(n,k) if n<3 else lam*Vpq(0)
@table(4, NS)
def Ys(n: Nat, k: Nat) -> Real:
    return As(n,k) if n<3 else Vps(0)
@table(4, NS)
def Yx(n: Nat, k: Nat) -> Real:
    return Ax(n,k) if n<3 else Vpx(0)
@table(4, NS)
def Yy(n: Nat, k: Nat) -> Real:
    return Ay(n,k) if n<3 else Vpy(0)
@table(4, NS)
def Yz(n: Nat, k: Nat) -> Real:
    return Az(n,k) if n<3 else Vpz(0)
@table(M1, 4, NS)
def YBq(i: Nat, n: Nat, k: Nat) -> Real:
    return mulq(Yq(n,k), Ys(n,k), Yx(n,k), Yy(n,k), Yz(n,k),Bq(i), Bs(i), Bx(i), By(i), Bz(i))
@table(M1, 4, NS)
def YBs(i: Nat, n: Nat, k: Nat) -> Real:
    return muls(Yq(n,k), Ys(n,k), Yx(n,k), Yy(n,k), Yz(n,k),Bq(i), Bs(i), Bx(i), By(i), Bz(i))
@table(M1, 4, NS)
def YBx(i: Nat, n: Nat, k: Nat) -> Real:
    return mulx(Yq(n,k), Ys(n,k), Yx(n,k), Yy(n,k), Yz(n,k),Bq(i), Bs(i), Bx(i), By(i), Bz(i))
@table(M1, 4, NS)
def YBy(i: Nat, n: Nat, k: Nat) -> Real:
    return muly(Yq(n,k), Ys(n,k), Yx(n,k), Yy(n,k), Yz(n,k),Bq(i), Bs(i), Bx(i), By(i), Bz(i))
@table(M1, 4, NS)
def YBz(i: Nat, n: Nat, k: Nat) -> Real:
    return mulz(Yq(n,k), Ys(n,k), Yx(n,k), Yy(n,k), Yz(n,k),Bq(i), Bs(i), Bx(i), By(i), Bz(i))
@table(3, NS, NS)
def AAq(n: Nat, k: Nat, l: Nat) -> Real:
    return mulq(Aq(n,k), As(n,k), Ax(n,k), Ay(n,k), Az(n,k),Aq(n,l), As(n,l), Ax(n,l), Ay(n,l), Az(n,l))
@table(3, NS, NS)
def AAs(n: Nat, k: Nat, l: Nat) -> Real:
    return muls(Aq(n,k), As(n,k), Ax(n,k), Ay(n,k), Az(n,k),Aq(n,l), As(n,l), Ax(n,l), Ay(n,l), Az(n,l))
@table(3, NS, NS)
def AAx(n: Nat, k: Nat, l: Nat) -> Real:
    return mulx(Aq(n,k), As(n,k), Ax(n,k), Ay(n,k), Az(n,k),Aq(n,l), As(n,l), Ax(n,l), Ay(n,l), Az(n,l))
@table(3, NS, NS)
def AAy(n: Nat, k: Nat, l: Nat) -> Real:
    return muly(Aq(n,k), As(n,k), Ax(n,k), Ay(n,k), Az(n,k),Aq(n,l), As(n,l), Ax(n,l), Ay(n,l), Az(n,l))
@table(3, NS, NS)
def AAz(n: Nat, k: Nat, l: Nat) -> Real:
    return mulz(Aq(n,k), As(n,k), Ax(n,k), Ay(n,k), Az(n,k),Aq(n,l), As(n,l), Ax(n,l), Ay(n,l), Az(n,l))
@table(2, KW)
def Wq(e: Nat, k: Nat) -> Real:
    return 1
@table(2, KW)
def Ws(e: Nat, k: Nat) -> Real:
    return 1/ca(e,k)
@table(2, KW)
def Wx(e: Nat, k: Nat) -> Real:
    return cc(e,k,0)
@table(2, KW)
def Wy(e: Nat, k: Nat) -> Real:
    return cc(e,k,1)
@table(2, KW)
def Wz(e: Nat, k: Nat) -> Real:
    return cc(e,k,2)
def ErG(i: Nat, j: Nat, n: Nat, k: Nat, l: Nat) -> Real:
    return pot2(1,AAq(n,k,l), AAs(n,k,l), AAx(n,k,l), AAy(n,k,l), AAz(n,k,l),Pq(i,j), Ps(i,j), Px(i,j), Py(i,j), Pz(i,j),Rx(n),Ry(n),0)
@table(M1, M1)
def ErH(i: Nat, j: Nat) -> Real:
    return 0 if j<i else sum(Zn(n)*sum(ErG(i,j,n,k,k)+2*sum(ErG(i,j,n,k,l) for l in range(k)) for k in range(ns(n))) for n in range(3))
@table(M1, M1)
def ErA(i: Nat, j: Nat) -> Real:
    return ErH(j,i) if j<i else ErH(i,j)
@table(M1, M1)
def ErB(a: Nat, j: Nat) -> Real:
    return sum(CC(a,i)*ErA(i,j) for i in range(M1))
@table(M1, M1)
def Er(a: Nat, b: Nat) -> Real:
    return sum(CC(b,j)*ErB(a,j) for j in range(M1))
@table(M1, M1)
def YvA(i: Nat, j: Nat) -> Real:
    return sum(mulq(YBq(i,n,k), YBs(i,n,k), YBx(i,n,k), YBy(i,n,k), YBz(i,n,k),Bq(j), Bs(j), Bx(j), By(j), Bz(j)) for n in range(4) for k in range(nz(n)))
@table(M1, M1)
def YvB(a: Nat, j: Nat) -> Real:
    return sum(CC(a,i)*YvA(i,j) for i in range(M1))
@table(M1, M1)
def Yv(a: Nat, b: Nat) -> Real:
    return sum(CC(b,j)*YvB(a,j) for j in range(M1))
@table(M1, M1)
def YYH(i: Nat, j: Nat) -> Real:
    return 0 if j<i else sum(cou(0,YBq(i,n,k), YBs(i,n,k), YBx(i,n,k), YBy(i,n,k), YBz(i,n,k),YBq(j,m,l), YBs(j,m,l), YBx(j,m,l), YBy(j,m,l), YBz(j,m,l)) for n in range(4) for k in range(nz(n)) for m in range(4) for l in range(nz(m)))
@table(M1, M1)
def YYA(i: Nat, j: Nat) -> Real:
    return YYH(j,i) if j<i else YYH(i,j)
@table(M1, M1)
def YYB(a: Nat, j: Nat) -> Real:
    return sum(CC(a,i)*YYA(i,j) for i in range(M1))
@table(M1, M1)
def YY(a: Nat, b: Nat) -> Real:
    return sum(CC(b,j)*YYB(a,j) for j in range(M1))
@table(M1, M1)
def YPA(i: Nat, j: Nat) -> Real:
    return sum(cou(0,YBq(i,n,k), YBs(i,n,k), YBx(i,n,k), YBy(i,n,k), YBz(i,n,k),Bq(j), Bs(j), Bx(j), By(j), Bz(j)) for n in range(4) for k in range(nz(n)))
@table(M1, M1)
def YPB(a: Nat, j: Nat) -> Real:
    return sum(CC(a,i)*YPA(i,j) for i in range(M1))
@table(M1, M1)
def YP(a: Nat, b: Nat) -> Real:
    return sum(CC(b,j)*YPB(a,j) for j in range(M1))
@table(M1, M1)
def PPA(i: Nat, j: Nat) -> Real:
    return cou(0,Bq(i), Bs(i), Bx(i), By(i), Bz(i),Bq(j), Bs(j), Bx(j), By(j), Bz(j))
@table(M1, M1)
def PPB(a: Nat, j: Nat) -> Real:
    return sum(CC(a,i)*PPA(i,j) for i in range(M1))
@table(M1, M1)
def PP(a: Nat, b: Nat) -> Real:
    return sum(CC(b,j)*PPB(a,j) for j in range(M1))
@table(2, KW, M1)
def WYA(e: Nat, k: Nat, i: Nat) -> Real:
    return sum(cou(0,Wq(e,k), Ws(e,k), Wx(e,k), Wy(e,k), Wz(e,k),YBq(i,n,l), YBs(i,n,l), YBx(i,n,l), YBy(i,n,l), YBz(i,n,l)) for n in range(4) for l in range(nz(n)))
@table(2, KW, M1)
def WY(e: Nat, k: Nat, a: Nat) -> Real:
    return sum(CC(a,i)*WYA(e,k,i) for i in range(M1))
@table(2, KW, M1)
def WPA(e: Nat, k: Nat, i: Nat) -> Real:
    return cou(0,Wq(e,k), Ws(e,k), Wx(e,k), Wy(e,k), Wz(e,k),Bq(i), Bs(i), Bx(i), By(i), Bz(i))
@table(2, KW, M1)
def WP(e: Nat, k: Nat, a: Nat) -> Real:
    return sum(CC(a,i)*WPA(e,k,i) for i in range(M1))
@table(2, KW, M1)
def WSA(e: Nat, k: Nat, i: Nat) -> Real:
    return mulq(Wq(e,k), Ws(e,k), Wx(e,k), Wy(e,k), Wz(e,k),Bq(i), Bs(i), Bx(i), By(i), Bz(i))
@table(2, KW, M1)
def WS(e: Nat, k: Nat, a: Nat) -> Real:
    return sum(CC(a,i)*WSA(e,k,i) for i in range(M1))
MK = M1+KW
def Lm(i: Nat, j: Nat, k: Nat) -> Real: ...
@table(2, MK, M1)
def Lr(e: Nat, i: Nat, a: Nat) -> Real:
    return Lm(e,i,a) if i<M1 else 0
@table(2, MK, M1)
def Dd(e: Nat, i: Nat, a: Nat) -> Real:
    return Lr(e,i,a)-(dl(i,a) if a<M else 0)
@table(2, MK, M1)
def Ut(e: Nat, i: Nat, a: Nat) -> Real:
    return Lr(e,i,a)-tt(e)*Dd(e,i,a)
@table(2, M1, M1)
def ob0(e: Nat, a: Nat, b: Nat) -> Real:
    return Tk(a,b)-Vn(a,b)-lam*Vv(a,b)-(Vn(a,b)-2*(Yv(a,b)-lam*Vv(a,b))+Er(a,b))/cC(e)+c0(e)*dl(a,b)-YY(a,b)/(2*pi*th(e))
@table(2, MK, M1)
def ob1(e: Nat, i: Nat, a: Nat) -> Real:
    return sum(Lr(e,i,b)*ob0(e,b,a) for b in range(M1))-2*c0(e)*dl(i,a)-2*(WY(e,i-M1,a) if M1<=i else 0)/(2*pi*th(e))
@table(2, MK, M1)
def ob2(e: Nat, i: Nat, a: Nat) -> Real:
    return (2*sum(Lr(e,i,b)*YP(b,a) for b in range(M1))+2*(WP(e,i-M1,a) if M1<=i else 0)-sum(pf(e,i,b)*PP(b,a) for b in range(M1)))/(2*pi*th(e))-2*(dl(i,a)-Lr(e,i,a))
@table(2, MK, M1)
def ob3(e: Nat, i: Nat, a: Nat) -> Real:
    return (2*sum(Lr(e,i,b)*Yv(b,a) for b in range(M1))+2*(WS(e,i-M1,a) if M1<=i else 0)-2*pf(e,i,a)-sum(Ut(e,i,b)*Tk(b,a) for b in range(M1)))/th(e)
@table(2, MK, M1)
def ob4(e: Nat, i: Nat, a: Nat) -> Real:
    return tt(e)*sum(Dd(e,i,b)*Tk(b,a) for b in range(M1))
def obz(e: Nat, k: Nat, l: Nat) -> Real:
    return dl(k,l)/(cab(e,k)*sqrt(pi*(1/ca(e,k)))**3)-cou(0,Wq(e,k), Ws(e,k), Wx(e,k), Wy(e,k), Wz(e,k),Wq(e,l), Ws(e,l), Wx(e,l), Wy(e,l), Wz(e,l))/(2*pi*th(e))
def OBs(e: Nat, i: Nat, j: Nat) -> Real:
    return sum(ob1(e,i,a)*Lr(e,j,a)+ob2(e,i,a)*pf(e,j,a)+ob3(e,i,a)*Ut(e,j,a)-ob4(e,i,a)*Dd(e,j,a) for a in range(M1)) if j<M1 else sum(ob2(e,i,a)*pf(e,j,a) for a in range(M1))
@table(2, MK, MK)
def OB(e: Nat, i: Nat, j: Nat) -> Real:
    return OBs(e,i,j)+(obz(e,i-M1,j-M1) if M1<=i and M1<=j else 0)+(c0(e)*dl(i,j)-sy(e,i,j) if i<M and j<M else 0)
assert all(psd(MK,lambda i,j: OB(e,i,j)) for e in range(2))
def dNG() -> Nat: ...
NG = dNG()
def rHs(i: Nat, j: Nat) -> Real: ...
def Hs(i: Nat, j: Nat) -> Real:
    return max(tiny,rHs(i,j))
def Jq(i: Nat, j: Nat) -> Real: ...
def rJs(i: Nat, j: Nat) -> Real: ...
def Js(i: Nat, j: Nat) -> Real:
    return max(tiny,rJs(i,j))
def gf(i: Nat, j: Nat, k: Nat) -> Real: ...
def Hq(e: Nat, k: Nat) -> Real:
    return 1
def Hx(e: Nat, k: Nat) -> Real:
    return Rx(e)
def Hy(e: Nat, k: Nat) -> Real:
    return Ry(e)
def Hz(e: Nat, k: Nat) -> Real:
    return 0
def Jx(e: Nat, k: Nat) -> Real:
    return 0
def Jy(e: Nat, k: Nat) -> Real:
    return 0
def Jz(e: Nat, k: Nat) -> Real:
    return 0
assert all(0<Hs(e,k) and 0<Js(e,k) for e in range(2) for k in range(NG))
@table(2, NG, M)
def HBq(e: Nat, k: Nat, i: Nat) -> Real:
    return mulq(Hq(e,k), Hs(e,k), Hx(e,k), Hy(e,k), Hz(e,k),Bq(i), Bs(i), Bx(i), By(i), Bz(i))
@table(2, NG, M)
def HBs(e: Nat, k: Nat, i: Nat) -> Real:
    return muls(Hq(e,k), Hs(e,k), Hx(e,k), Hy(e,k), Hz(e,k),Bq(i), Bs(i), Bx(i), By(i), Bz(i))
@table(2, NG, M)
def HBx(e: Nat, k: Nat, i: Nat) -> Real:
    return mulx(Hq(e,k), Hs(e,k), Hx(e,k), Hy(e,k), Hz(e,k),Bq(i), Bs(i), Bx(i), By(i), Bz(i))
@table(2, NG, M)
def HBy(e: Nat, k: Nat, i: Nat) -> Real:
    return muly(Hq(e,k), Hs(e,k), Hx(e,k), Hy(e,k), Hz(e,k),Bq(i), Bs(i), Bx(i), By(i), Bz(i))
@table(2, NG, M)
def HBz(e: Nat, k: Nat, i: Nat) -> Real:
    return mulz(Hq(e,k), Hs(e,k), Hx(e,k), Hy(e,k), Hz(e,k),Bq(i), Bs(i), Bx(i), By(i), Bz(i))
def HWq(e: Nat, k: Nat, i: Nat) -> Real:
    return Jq(e,k)*HBq(e,k,i)
def HWs(e: Nat, k: Nat, i: Nat) -> Real:
    return Js(e,k)+HBs(e,k,i)
def HWx(e: Nat, k: Nat, i: Nat) -> Real:
    return HBx(e,k,i)
def HWy(e: Nat, k: Nat, i: Nat) -> Real:
    return HBy(e,k,i)
def HWz(e: Nat, k: Nat, i: Nat) -> Real:
    return HBz(e,k,i)
@table(2, NG, M)
def GBq(e: Nat, k: Nat, i: Nat) -> Real:
    return mulq(Hq(e,k), Hs(e,k), Hx(e,k), Hy(e,k), Hz(e,k),HWq(e,k,i), HWs(e,k,i), HWx(e,k,i), HWy(e,k,i), HWz(e,k,i))
@table(2, NG, M)
def GBs(e: Nat, k: Nat, i: Nat) -> Real:
    return muls(Hq(e,k), Hs(e,k), Hx(e,k), Hy(e,k), Hz(e,k),HWq(e,k,i), HWs(e,k,i), HWx(e,k,i), HWy(e,k,i), HWz(e,k,i))
@table(2, NG, M)
def GBx(e: Nat, k: Nat, i: Nat) -> Real:
    return mulx(Hq(e,k), Hs(e,k), Hx(e,k), Hy(e,k), Hz(e,k),HWq(e,k,i), HWs(e,k,i), HWx(e,k,i), HWy(e,k,i), HWz(e,k,i))
@table(2, NG, M)
def GBy(e: Nat, k: Nat, i: Nat) -> Real:
    return muly(Hq(e,k), Hs(e,k), Hx(e,k), Hy(e,k), Hz(e,k),HWq(e,k,i), HWs(e,k,i), HWx(e,k,i), HWy(e,k,i), HWz(e,k,i))
@table(2, NG, M)
def GBz(e: Nat, k: Nat, i: Nat) -> Real:
    return mulz(Hq(e,k), Hs(e,k), Hx(e,k), Hy(e,k), Hz(e,k),HWq(e,k,i), HWs(e,k,i), HWx(e,k,i), HWy(e,k,i), HWz(e,k,i))
def HHq(e: Nat, k: Nat, l: Nat) -> Real:
    return mulq(Hq(e,k), Hs(e,k), Hx(e,k), Hy(e,k), Hz(e,k),Hq(e,l), Hs(e,l), Hx(e,l), Hy(e,l), Hz(e,l))
def HHs(e: Nat, k: Nat, l: Nat) -> Real:
    return muls(Hq(e,k), Hs(e,k), Hx(e,k), Hy(e,k), Hz(e,k),Hq(e,l), Hs(e,l), Hx(e,l), Hy(e,l), Hz(e,l))
def HHx(e: Nat, k: Nat, l: Nat) -> Real:
    return mulx(Hq(e,k), Hs(e,k), Hx(e,k), Hy(e,k), Hz(e,k),Hq(e,l), Hs(e,l), Hx(e,l), Hy(e,l), Hz(e,l))
def HHy(e: Nat, k: Nat, l: Nat) -> Real:
    return muly(Hq(e,k), Hs(e,k), Hx(e,k), Hy(e,k), Hz(e,k),Hq(e,l), Hs(e,l), Hx(e,l), Hy(e,l), Hz(e,l))
def HHz(e: Nat, k: Nat, l: Nat) -> Real:
    return mulz(Hq(e,k), Hs(e,k), Hx(e,k), Hy(e,k), Hz(e,k),Hq(e,l), Hs(e,l), Hx(e,l), Hy(e,l), Hz(e,l))
def JJq(e: Nat, k: Nat, l: Nat) -> Real:
    return mulq(Jq(e,k), Js(e,k), Jx(e,k), Jy(e,k), Jz(e,k),Jq(e,l), Js(e,l), Jx(e,l), Jy(e,l), Jz(e,l))
def JJs(e: Nat, k: Nat, l: Nat) -> Real:
    return muls(Jq(e,k), Js(e,k), Jx(e,k), Jy(e,k), Jz(e,k),Jq(e,l), Js(e,l), Jx(e,l), Jy(e,l), Jz(e,l))
def JJx(e: Nat, k: Nat, l: Nat) -> Real:
    return mulx(Jq(e,k), Js(e,k), Jx(e,k), Jy(e,k), Jz(e,k),Jq(e,l), Js(e,l), Jx(e,l), Jy(e,l), Jz(e,l))
def JJy(e: Nat, k: Nat, l: Nat) -> Real:
    return muly(Jq(e,k), Js(e,k), Jx(e,k), Jy(e,k), Jz(e,k),Jq(e,l), Js(e,l), Jx(e,l), Jy(e,l), Jz(e,l))
def JJz(e: Nat, k: Nat, l: Nat) -> Real:
    return mulz(Jq(e,k), Js(e,k), Jx(e,k), Jy(e,k), Jz(e,k),Jq(e,l), Js(e,l), Jx(e,l), Jy(e,l), Jz(e,l))
def HJq(e: Nat, k: Nat) -> Real:
    return Jq(e,k)
def HJs(e: Nat, k: Nat) -> Real:
    return Hs(e,k)+Js(e,k)
def HJx(e: Nat, k: Nat) -> Real:
    return Rx(e)
def HJy(e: Nat, k: Nat) -> Real:
    return Ry(e)
def HJz(e: Nat, k: Nat) -> Real:
    return 0
@table(2, NG)
def HEq(e: Nat, k: Nat) -> Real:
    return mulq(Hq(e,k), Hs(e,k), Hx(e,k), Hy(e,k), Hz(e,k),HJq(e,k), HJs(e,k), HJx(e,k), HJy(e,k), HJz(e,k))
@table(2, NG)
def HEs(e: Nat, k: Nat) -> Real:
    return muls(Hq(e,k), Hs(e,k), Hx(e,k), Hy(e,k), Hz(e,k),HJq(e,k), HJs(e,k), HJx(e,k), HJy(e,k), HJz(e,k))
@table(2, NG)
def HEx(e: Nat, k: Nat) -> Real:
    return mulx(Hq(e,k), Hs(e,k), Hx(e,k), Hy(e,k), Hz(e,k),HJq(e,k), HJs(e,k), HJx(e,k), HJy(e,k), HJz(e,k))
@table(2, NG)
def HEy(e: Nat, k: Nat) -> Real:
    return muly(Hq(e,k), Hs(e,k), Hx(e,k), Hy(e,k), Hz(e,k),HJq(e,k), HJs(e,k), HJx(e,k), HJy(e,k), HJz(e,k))
@table(2, NG)
def HEz(e: Nat, k: Nat) -> Real:
    return mulz(Hq(e,k), Hs(e,k), Hx(e,k), Hy(e,k), Hz(e,k),HJq(e,k), HJs(e,k), HJx(e,k), HJy(e,k), HJz(e,k))
def rint(gq: Real, gs: Real, gx: Real, gy: Real, gz: Real, hq: Real, hs: Real, hx: Real, hy: Real, hz: Real, fq: Real, fs: Real, fx: Real, fy: Real, fz: Real) -> Real:
    return pot2(1,gq*hq,gs+hs,gx-hx,gy-hy,gz-hz,fq, fs, fx, fy, fz,0,0,0)
@table(2, M, M)
def gPA(e: Nat, i: Nat, j: Nat) -> Real:
    return sum(mulq(Bq(i), Bs(i), Bx(i), By(i), Bz(i),GBq(e,k,j), GBs(e,k,j), GBx(e,k,j), GBy(e,k,j), GBz(e,k,j)) for k in range(NG))
@table(2, M, M)
def gPB(e: Nat, a: Nat, j: Nat) -> Real:
    return sum(CC(a,i)*gPA(e,i,j) for i in range(M))
@table(2, M, M)
def gP(e: Nat, a: Nat, b: Nat) -> Real:
    return sum(CC(b,j)*gPB(e,a,j) for j in range(M))
@table(2, M, M)
def rgA(e: Nat, i: Nat, j: Nat) -> Real:
    return sum(rint(HBq(e,k,i), HBs(e,k,i), HBx(e,k,i), HBy(e,k,i), HBz(e,k,i),HBq(e,k,j), HBs(e,k,j), HBx(e,k,j), HBy(e,k,j), HBz(e,k,j),Jq(e,k), Js(e,k), Jx(e,k), Jy(e,k), Jz(e,k)) for k in range(NG))
@table(2, M, M)
def rgB(e: Nat, a: Nat, j: Nat) -> Real:
    return sum(CC(a,i)*rgA(e,i,j) for i in range(M))
@table(2, M, M)
def rg(e: Nat, a: Nat, b: Nat) -> Real:
    return sum(CC(b,j)*rgB(e,a,j) for j in range(M))
@table(2)
def rgg(e: Nat) -> Real:
    return sum(rint(HHq(e,k,l), HHs(e,k,l), HHx(e,k,l), HHy(e,k,l), HHz(e,k,l),HHq(e,k,l), HHs(e,k,l), HHx(e,k,l), HHy(e,k,l), HHz(e,k,l),JJq(e,k,l), JJs(e,k,l), JJx(e,k,l), JJy(e,k,l), JJz(e,k,l)) for k in range(NG) for l in range(NG))
@table(2, M, M)
def gSH(e: Nat, i: Nat, j: Nat) -> Real:
    return 0 if j<i else sum(mulq(GBq(e,k,i), GBs(e,k,i), GBx(e,k,i), GBy(e,k,i), GBz(e,k,i),GBq(e,l,j), GBs(e,l,j), GBx(e,l,j), GBy(e,l,j), GBz(e,l,j)) for k in range(NG) for l in range(NG))
@table(2, M, M)
def gSA(e: Nat, i: Nat, j: Nat) -> Real:
    return gSH(e,j,i) if j<i else gSH(e,i,j)
@table(2, M, M)
def gSB(e: Nat, a: Nat, j: Nat) -> Real:
    return sum(CC(a,i)*gSA(e,i,j) for i in range(M))
@table(2, M, M)
def gS(e: Nat, a: Nat, b: Nat) -> Real:
    return sum(CC(b,j)*gSB(e,a,j) for j in range(M))
@table(2, M, M)
def gCH(e: Nat, i: Nat, j: Nat) -> Real:
    return 0 if j<i else sum(cou(0,GBq(e,k,i), GBs(e,k,i), GBx(e,k,i), GBy(e,k,i), GBz(e,k,i),GBq(e,l,j), GBs(e,l,j), GBx(e,l,j), GBy(e,l,j), GBz(e,l,j)) for k in range(NG) for l in range(NG))
@table(2, M, M)
def gCA(e: Nat, i: Nat, j: Nat) -> Real:
    return gCH(e,j,i) if j<i else gCH(e,i,j)
@table(2, M, M)
def gCB(e: Nat, a: Nat, j: Nat) -> Real:
    return sum(CC(a,i)*gCA(e,i,j) for i in range(M))
@table(2, M, M)
def gC(e: Nat, a: Nat, b: Nat) -> Real:
    return sum(CC(b,j)*gCB(e,a,j) for j in range(M))
@table(2, M, M)
def gDA(e: Nat, i: Nat, j: Nat) -> Real:
    return sum(cou(0,Bq(i), Bs(i), Bx(i), By(i), Bz(i),GBq(e,k,j), GBs(e,k,j), GBx(e,k,j), GBy(e,k,j), GBz(e,k,j)) for k in range(NG))
@table(2, M, M)
def gDB(e: Nat, a: Nat, j: Nat) -> Real:
    return sum(CC(a,i)*gDA(e,i,j) for i in range(M))
@table(2, M, M)
def gD(e: Nat, a: Nat, b: Nat) -> Real:
    return sum(CC(b,j)*gDB(e,a,j) for j in range(M))
def gl(e: Nat, k: Nat) -> Real:
    return Hs(e,k)/(Hs(e,k)+Js(e,k))
@table(2)
def gT(e: Nat) -> Real:
    return sum(mulq(HEq(e,k), HEs(e,k), HEx(e,k), HEy(e,k), HEz(e,k),HEq(e,l), HEs(e,l), HEx(e,l), HEy(e,l), HEz(e,l))*phi0(gl(e,k)*Js(e,k)+gl(e,l)*Js(e,l)+(gl(e,k)-gl(e,l))**2*muls(HEq(e,k), HEs(e,k), HEx(e,k), HEy(e,k), HEz(e,k),HEq(e,l), HEs(e,l), HEx(e,l), HEy(e,l), HEz(e,l)),0) for k in range(NG) for l in range(NG))
@table(2)
def eta0(e: Nat) -> Real:
    return (gT(e)+sum(3*gC(e,b,b)-8*sum(gf(e,b,a)*gD(e,a,b) for a in range(M))+4*sum(gf(e,b,a)*gf(e,b,c)*PP(a,c) for a in range(M) for c in range(M)) for b in range(M)))/(2*pi)
@table(2)
def gout(e: Nat) -> Real:
    return sum(gS(e,b,b)-sum(gP(e,a,b)**2 for a in range(M)) for b in range(2))
def dNP() -> Nat: ...
NP = dNP()
def dNM() -> Nat: ...
NM = dNM()
def pa(i: Nat) -> Nat: ...
def pb(i: Nat) -> Nat: ...
def pid(i: Nat, j: Nat) -> Nat: ...
def ker(i: Nat) -> Nat: ...
NH = NP//2+1
assert all(pid(i,j)<NP and ((pa(pid(i,j))==i and pb(pid(i,j))==j) or (pa(pid(i,j))==j and pb(pid(i,j))==i)) for i in range(M) for j in range(M))
@table(NP)
def Qq(p: Nat) -> Real:
    return Pq(pa(p),pb(p))
@table(NP)
def Qs(p: Nat) -> Real:
    return Ps(pa(p),pb(p))
@table(NP)
def Qx(p: Nat) -> Real:
    return Px(pa(p),pb(p))
@table(NP)
def Qy(p: Nat) -> Real:
    return Py(pa(p),pb(p))
@table(NP)
def Qz(p: Nat) -> Real:
    return Pz(pa(p),pb(p))
def wrap(p: Nat) -> Nat:
    return p if p<NP else p-NP
def cou1(q: Real, s: Real, d: Real, f: Real) -> Real:
    return (s/2+d)*f+q*(s/sqrt(pi*s)*exp(-d/s))
def er0(p: Nat, q: Nat) -> Real:
    return cou(0,Qq(p), Qs(p), Qx(p), Qy(p), Qz(p),Qq(q), Qs(q), Qx(q), Qy(q), Qz(q))
def er1(p: Nat, q: Nat, f: Real) -> Real:
    return cou1(Qq(p)*Qq(q),Qs(p)+Qs(q),d2(Qx(p),Qy(p),Qz(p),Qx(q),Qy(q),Qz(q)),f)
@table(NP, NH)
def E0(p: Nat, k: Nat) -> Real:
    return er0(p,wrap(p+k))
@table(NP, NH)
def E1(p: Nat, k: Nat) -> Real:
    return er1(p,wrap(p+k),E0(p,k))
def Ea(w: Nat, p: Nat, k: Nat) -> Real:
    return E0(p,k) if w==0 else E1(p,k)
def Eb(w: Nat, p: Nat, q: Nat) -> Real:
    return Ea(w,p,q-p) if q-p<NH else Ea(w,q,NP+p-q)
def Ec(w: Nat, p: Nat, q: Nat) -> Real:
    return Eb(w,p,q) if p<=q else Eb(w,q,p)
@table(NM, M, M)
def UB(m: Nat, c: Nat, l: Nat) -> Real:
    return sum(CC(d,l)*UU(m,c,d) for d in range(M))
@table(NM, M, M)
def UA(m: Nat, j: Nat, l: Nat) -> Real:
    return sum(CC(c,j)*UB(m,c,l) for c in range(M))
def KRq(m: Nat, j: Nat, w: Nat, p: Nat, k: Nat) -> Real:
    return sum(UA(m,j,l)*Ec(w,p,pid(k,l)) for l in range(M))
@table(M, M, M, NM)
def KRp(j: Nat, i: Nat, k: Nat, m: Nat) -> Real:
    return KRq(m,j,ker(m),pid(i,j),k)
@table(M, M, NM)
def KR(i: Nat, k: Nat, m: Nat) -> Real:
    return sum(KRp(j,i,k,m) for j in range(M))
@table(NM, M, M)
def KKA(m: Nat, i: Nat, j: Nat) -> Real:
    return KR(i,j,m)
@table(NM, M, M)
def KKB(m: Nat, a: Nat, j: Nat) -> Real:
    return sum(CC(a,i)*KKA(m,i,j) for i in range(M))
@table(NM, M, M)
def KK(m: Nat, a: Nat, b: Nat) -> Real:
    return sum(CC(b,j)*KKB(m,a,j) for j in range(M))
@table(2, NP, M, 5)
def QT(w: Nat, p: Nat, k: Nat, o: Nat) -> Real:
    return sum(CC(o,l)*Ec(w,p,pid(k,l)) for l in range(M))
@table(2, 5, 5, M, M)
def JIA(w: Nat, o: Nat, u: Nat, i: Nat, j: Nat) -> Real:
    return sum(CC(o,k)*QT(w,pid(i,j),k,u) for k in range(M))
@table(2, 5, 5, M, M)
def JIB(w: Nat, o: Nat, u: Nat, a: Nat, j: Nat) -> Real:
    return sum(CC(a,i)*JIA(w,o,u,i,j) for i in range(M))
@table(2, 5, 5, M, M)
def JI(w: Nat, o: Nat, u: Nat, a: Nat, b: Nat) -> Real:
    return sum(CC(b,j)*JIB(w,o,u,a,j) for j in range(M))
@table(2, 5, 5, M, M)
def XIA(w: Nat, o: Nat, u: Nat, i: Nat, j: Nat) -> Real:
    return sum(CC(o,k)*QT(w,pid(i,k),j,u) for k in range(M))
@table(2, 5, 5, M, M)
def XIB(w: Nat, o: Nat, u: Nat, a: Nat, j: Nat) -> Real:
    return sum(CC(a,i)*XIA(w,o,u,i,j) for i in range(M))
@table(2, 5, 5, M, M)
def XI(w: Nat, o: Nat, u: Nat, a: Nat, b: Nat) -> Real:
    return sum(CC(b,j)*XIB(w,o,u,a,j) for j in range(M))
def I1(w: Nat, p: Nat, o: Nat, r: Nat, u: Nat) -> Real:
    return JI(w,o//2,u//2,p//2,r//2) if p%2==r%2 and o%2==u%2 else 0
def I2(w: Nat, p: Nat, o: Nat, r: Nat, u: Nat) -> Real:
    return XI(w,u//2,o//2,p//2,r//2) if p%2==u%2 and o%2==r%2 else 0
def VV(i: Nat, j: Nat, k: Nat) -> Real: ...
def hU(m: Nat, s: Nat, t: Nat, p: Nat, q: Nat) -> Real:
    return UU(m,p//2,q//2) if p%2==s and q%2==t else 0
def hK(m: Nat, s: Nat, t: Nat, p: Nat, q: Nat) -> Real:
    return KK(m,p//2,q//2) if p%2==s and q%2==t else 0
def hV(m: Nat, s: Nat, t: Nat, p: Nat, q: Nat) -> Real:
    return VV(m,p//2,q//2) if p%2==s and q%2==t else 0
def mkU(m: Nat, s: Nat, t: Nat, p: Nat, q: Nat) -> Real:
    return hU(m,s,t,p,q)-hU(m,s,t,q,p)
def mkK(m: Nat, s: Nat, t: Nat, p: Nat, q: Nat) -> Real:
    return hK(m,s,t,p,q)-hK(m,s,t,q,p)
def dNV() -> Nat: ...
NV = dNV()
def dNX() -> Nat: ...
NX = dNX()
def dkap0() -> Real: ...
kap0 = dkap0()
def ym(i: Nat, j: Nat) -> Nat: ...
def vm(i: Nat, j: Nat) -> Nat: ...
def Li(i: Nat, j: Nat, k: Nat) -> Nat: ...
def ti(i: Nat, j: Nat, k: Nat) -> Nat: ...
def Gi(i: Nat, j: Nat) -> Nat: ...
def ee(i: Nat, j: Nat) -> Real: ...
def Lx(i: Nat, j: Nat) -> Real: ...
def bit(b: Nat, i: Nat) -> Nat:
    return b//2**i%2
def two(b: Nat) -> Nat:
    return 1 if b==3 or b==12 else 0
def nk(b: Nat) -> Nat:
    return NV if b==7 or b==11 or b==13 or b==14 else two(b)
def yi(b: Nat) -> Nat:
    return 3 if b==7 or b==3 else 2 if b==11 else 1 if b==13 or b==12 else 0
def yn(b: Nat, k: Nat) -> Nat:
    return 2 if b==3 else 0 if b==12 else 4+2*k
def ge(b: Nat) -> Nat:
    return 1 if b==3 else 0
def sg(p: Nat, q: Nat) -> Real:
    return real(q%2)-real(p%2)
assert 0<kap0 and 0<tt(1) and NV+2<=M and NX+2<=M and 0<NX and all(ker(ym(b,k))==1 for b in range(16) for k in range(nk(b)))
def Lam(b: Nat, i: Nat, p: Nat, q: Nat) -> Real:
    return sy(Li(b,i,p%2),p//2,q//2) if p%2==q%2 else 0
def tm(b: Nat, i: Nat, p: Nat, q: Nat) -> Real:
    return sy(ti(b,i,p%2),p//2,q//2) if p%2==q%2 else 0
def GG(b: Nat, p: Nat, q: Nat) -> Real:
    return sy(Gi(b,p%2),p//2,q//2) if p%2==q%2 else 0
def yU(b: Nat, k: Nat, p: Nat, q: Nat) -> Real:
    return mkU(ym(b,k),0,yi(b)%2,p,q)
def yK(b: Nat, k: Nat, p: Nat, q: Nat) -> Real:
    return mkK(ym(b,k),0,yi(b)%2,p,q)
def yR(b: Nat, p: Nat, q: Nat) -> Real:
    return two(b)*(sg(p,q)*rg(ge(b),p//2,q//2))
def yH(b: Nat, k: Nat, p: Nat, q: Nat) -> Real:
    return yU(b,k,p,q)+two(b)*(sg(p,q)*gP(ge(b),p//2,q//2))
@table(4, N, 4, N)
def RA(i: Nat, p: Nat, j: Nat, q: Nat) -> Real:
    return I1(1,p,i,q,j)-I2(1,p,i,q,j)
@table(16, 4, 4, N, N)
def RL(b: Nat, i: Nat, j: Nat, m: Nat, p: Nat) -> Real:
    return 0 if bit(b,i)==1 or bit(b,j)==1 else sum(RA(i,p,j,q)*Lam(b,j,q,m) for q in range(N))
@table(16, NV, 4, N)
def lin(b: Nat, k: Nat, j: Nat, m: Nat) -> Real:
    return yH(b,k,m,j)*(1 if m<4 else 2)-2*sum((yK(b,k,p,j)+yR(b,p,j))*Lam(b,j,p,m) for p in range(N))
@table(16, NV, NV)
def RR(b: Nat, k: Nat, l: Nat) -> Real:
    return sum(yU(b,k,p,q)*(yK(b,l,p,q)/2+yR(b,p,q)) for p in range(N) for q in range(N))+two(b)*(rgg(ge(b))+2*gout(ge(b))/kap0)
def PM(b: Nat, i: Nat, n: Nat, j: Nat, m: Nat) -> Real:
    return (2*Lam(b,i,n,m)-tm(b,i,n,m) if i==j else 0)-sum(Lam(b,i,p,n)*RL(b,i,j,m,p) for p in range(N))+sum((lin(b,k,j,m)-sum((RR(b,k,l) if j==yi(b) and m==yn(b,l) else 0) for l in range(nk(b))) if i==yi(b) and n==yn(b,k) else 0) for k in range(nk(b)))
def dead(b: Nat, i: Nat, n: Nat) -> Nat:
    return 1 if bit(b,i)==1 or n==i or (n<4 and bit(b,n)==1) else 0
def PN(b: Nat, i: Nat, n: Nat, j: Nat, m: Nat) -> Real:
    return dl(i,j)*dl(n,m) if dead(b,i,n)==1 or dead(b,j,m)==1 else PM(b,i,n,j,m)+(100000000*(dl(i,j)*dl(n,m)+dl(n,j)*dl(i,m)) if n<4 else 0)
assert all(psd(4*N,lambda p,q: PN(b,p//N,p%N,q//N,q%N)) for b in range(15))
def tO(b: Nat, p: Nat, q: Nat) -> Real:
    return (sy(two(b),p//2,q//2) if p%2==q%2 else 0)+sum((tm(b-2**i,i,p,q) if bit(b,i)==1 else 0) for i in range(4))-dl(p,q)*ee(b,p if p<4 else 4)
def dO(b: Nat) -> Real:
    return c0(two(b))-sum((two(b-2**i)*kap0 if bit(b,i)==1 else 0) for i in range(4))-ee(b,4)
def SM(b: Nat, p: Nat, q: Nat) -> Real:
    return ((dl(p,q) if (p<4 and bit(b,p)==1) or (q<4 and bit(b,q)==1) else tO(b,p,q)) if q<N else (2*dl(p,q-N) if 4<=p else 0)) if p<N else (0 if q<N else GG(b,p-N,q-N))
assert all(0<dO(b) and psd(N+N,lambda p,q: SM(b,p,q)) for b in range(15))
assert all(Es<=ee(b,4)+sum((ee(b-2**i,i) if bit(b,i)==1 else ee(b,4)) for i in range(4)) for b in range(16))
def uu(b: Nat, p: Nat, q: Nat) -> Real:
    return two(b)*(hV(vm(b,1),0,1,p,q)-hV(vm(b,1),0,1,q,p))
@table(16, NV, N, N)
def y1(b: Nat, k: Nat, p: Nat, q: Nat) -> Real:
    return (yH(b,k,p,q)-uu(b,p,q))/2+hV(vm(b,k),0,yi(b)%2,p,q)+hV(vm(b,k),0,yi(b)%2,q,p) if 4<=p and 4<=q else 0
@table(16, NV, N, N)
def Gy(b: Nat, k: Nat, p: Nat, q: Nat) -> Real:
    return sum(GG(b,p,r)*y1(b,k,r,q) for r in range(N)) if k<nk(b) else 0
@table(16, NV, NV)
def Ga1(b: Nat, k: Nat, l: Nat) -> Real:
    return sum(y1(b,k,p,q)*Gy(b,l,p,q) for p in range(N) for q in range(N))
@table(16)
def un(b: Nat) -> Real:
    return sum(uu(b,p,q)**2 for p in range(N) for q in range(N))
def Ga0(b: Nat) -> Real:
    return Ga1(b,0,0)+eta0(ge(b))/(2*tt(1))
def Ga2(b: Nat, p: Nat, q: Nat) -> Real:
    return Ga0(b)*dl(p,q)-sum(y1(b,0,r,p)*Gy(b,0,r,q) for r in range(N))+un(b)/2*GG(b,p,q)+2*sum(Gy(b,0,p,r)*uu(b,r,q) for r in range(N))
def Gs1(k: Nat, l: Nat) -> Real:
    return Ga1(7,k,l)+Ga1(11,k,l)+Ga1(13,k,l)+Ga1(14,k,l)
@table(M-2, M-2)
def FM(i: Nat, j: Nat) -> Real:
    return tO(15,4+2*i,4+2*j)-Ga2(3,4+2*i,4+2*j)-Ga2(12,4+2*i,4+2*j)-(Gs1(i,j) if i<NV and j<NV else 0)-(Lx(i,j) if i<NX and j<NX else 0)
assert psd(M-2,lambda i,j: FM(i,j)) and Ga0(3)+un(3)/2/dO(3)+Ga0(12)+un(12)/2/dO(12)<=dO(15)
def dNU() -> Nat: ...
NU = dNU()
def um(i: Nat) -> Nat: ...
def us(i: Nat) -> Nat: ...
def ut(i: Nat) -> Nat: ...
def tk(i: Nat, j: Nat) -> Nat: ...
def tor(i: Nat, j: Nat, k: Nat) -> Nat: ...
assert all((ker(um(tk(v,t)))==0 and us(tk(v,t))<2 and ut(tk(v,t))<2) and us(tk(v,t))+ut(tk(v,t))+tor(v,t,0)%2+tor(v,t,1)%2+tor(v,t,2)%2==2 and all(tor(v,t,i)<10 for i in range(3)) for v in range(3) for t in range(6))
@table(NU, N, N)
def tu(k: Nat, p: Nat, q: Nat) -> Real:
    return mkU(um(k),us(k),ut(k),p,q)
@table(3, N, N)
def one(w: Nat, p: Nat, q: Nat) -> Real:
    return (dl(p//2,q//2)/20 if w==0 else Vv(p//2,q//2)/4 if w==1 else (Tk(p//2,q//2)-Vn(p//2,q//2))/4) if p%2==q%2 else 0
@table(3, NU, N, N)
def tKh(w: Nat, k: Nat, p: Nat, q: Nat) -> Real:
    return sum(one(w,p,r)*tu(k,q,r) for r in range(N))
def tK(w: Nat, k: Nat, p: Nat, q: Nat) -> Real:
    return tKh(w,k,q,p)-tKh(w,k,p,q)+(mkK(um(k),us(k),ut(k),p,q) if w==2 else 0)
@table(NU, NU, N, N)
def rhoH(k: Nat, l: Nat, p: Nat, r: Nat) -> Real:
    return 0 if l<k else sum(tu(k,p,q)*tu(l,r,q) for q in range(N))
def rho(k: Nat, l: Nat, p: Nat, r: Nat) -> Real:
    return rhoH(l,k,r,p) if l<k else rhoH(k,l,p,r)
def O1(w: Nat, p: Nat, o: Nat, r: Nat, a: Nat) -> Real:
    return (one(w,p,r) if o==a else 0)+(one(w,o,a) if p==r else 0)+(I1(0,p,o,r,a) if w==2 else 0)
@table(3, N, 10, N, 10)
def OA(w: Nat, p: Nat, o: Nat, r: Nat, a: Nat) -> Real:
    return O1(w,p,o,r,a)-((one(w,p,a) if o==r else 0)+(one(w,o,r) if p==a else 0)+(I2(0,p,o,r,a) if w==2 else 0))
def LL(w: Nat, l: Nat, p: Nat, o: Nat, a: Nat, x: Nat) -> Real:
    return sum(OA(w,p,o,r,a)*tu(l,r,x) for r in range(N))
def T2(w: Nat, k: Nat, l: Nat, x: Nat, y: Nat, z: Nat, a: Nat, b: Nat, c: Nat) -> Real:
    return (sum(tu(k,p,a)*tK(w,l,p,x) for p in range(N))-sum(OA(w,p,x,r,a)*rho(k,l,p,r) for p in range(N) for r in range(N)) if y==b and z==c else 0)+(sum(tu(k,p,b)*LL(w,l,p,x,a,y)-O1(w,p,x,a,b)*rho(k,l,p,y) for p in range(N)) if z==c else 0)-(sum(tu(k,p,b)*LL(w,l,p,x,a,z)-O1(w,p,x,a,b)*rho(k,l,p,z) for p in range(N)) if y==c else 0)+tu(l,y,z)*sum(O1(w,p,x,a,b)*tu(k,p,c) for p in range(N))
def T3(w: Nat, k: Nat, l: Nat, x: Nat, y: Nat, z: Nat, a: Nat, b: Nat, c: Nat) -> Real:
    return (tK(w,l,x,y)*tu(k,a,b)-2*sum(tu(k,p,b)*LL(w,l,x,y,a,p) for p in range(N))+O1(w,x,y,a,b)*sum(rho(k,l,p,p) for p in range(N)) if z==c else 0)-tu(k,b,c)*LL(w,l,x,y,a,z)-2*O1(w,x,y,a,b)*rho(k,l,c,z)
def T4(w: Nat, k: Nat, l: Nat, x: Nat, y: Nat, z: Nat, a: Nat, b: Nat, c: Nat) -> Real:
    return T3(w,k,l,x,y,z,a,b,c)-2*T2(w,k,l,x,y,z,a,b,c)
def T5(w: Nat, k: Nat, l: Nat, x: Nat, y: Nat, z: Nat, a: Nat, b: Nat, c: Nat) -> Real:
    return T4(w,k,l,x,y,z,a,b,c)-T4(w,k,l,x,y,z,a,c,b)+T4(w,k,l,x,y,z,b,c,a)-T4(w,k,l,x,y,z,b,a,c)+T4(w,k,l,x,y,z,c,a,b)-T4(w,k,l,x,y,z,c,b,a)
def e3(x: Nat, y: Nat, z: Nat, a: Nat, b: Nat, c: Nat) -> Real:
    return real(1) if x==a and y==b and z==c else 0
def det3(x: Nat, y: Nat, z: Nat, a: Nat, b: Nat, c: Nat) -> Real:
    return e3(x,y,z,a,b,c)-e3(x,y,z,a,c,b)+e3(x,y,z,b,c,a)-e3(x,y,z,b,a,c)+e3(x,y,z,c,a,b)-e3(x,y,z,c,b,a)
def wedge(k: Nat, a: Nat, b: Nat, c: Nat, p: Nat, q: Nat, x: Nat, y: Nat, z: Nat) -> Real:
    return tu(k,p,q)*det3(x,y,z,a,b,c)-tu(k,p,x)*det3(q,y,z,a,b,c)+tu(k,p,y)*det3(q,x,z,a,b,c)-tu(k,p,z)*det3(q,x,y,a,b,c)+tu(k,q,x)*det3(p,y,z,a,b,c)-tu(k,q,y)*det3(p,x,z,a,b,c)+tu(k,q,z)*det3(p,x,y,a,b,c)+tu(k,x,y)*det3(p,q,z,a,b,c)-tu(k,x,z)*det3(p,q,y,a,b,c)+tu(k,y,z)*det3(p,q,x,a,b,c)
def Psi(v: Nat, p: Nat, q: Nat, x: Nat, y: Nat, z: Nat) -> Real:
    return sum(wedge(tk(v,t),tor(v,t,0),tor(v,t,1),tor(v,t,2),p,q,x,y,z) for t in range(6))
@table(3, 6, 3, N, N)
def PsT(u: Nat, t: Nat, v: Nat, p: Nat, q: Nat) -> Real:
    return Psi(v,p,q,tor(u,t,0),tor(u,t,1),tor(u,t,2))
def T6(w: Nat, k: Nat, v: Nat, x: Nat, y: Nat, z: Nat) -> Real:
    return sum(T5(w,k,tk(v,s),x,y,z,tor(v,s,0),tor(v,s,1),tor(v,s,2)) for s in range(6))
@table(3, 3, 3)
def Bm(w: Nat, u: Nat, v: Nat) -> Real:
    return sum(sum(tK(w,tk(u,t),p,q)*PsT(u,t,v,p,q) for p in range(N) for q in range(N))+T6(w,tk(u,t),v,tor(u,t,0),tor(u,t,1),tor(u,t,2))+T6(w,tk(u,t),v,tor(u,t,1),tor(u,t,2),tor(u,t,0))+T6(w,tk(u,t),v,tor(u,t,2),tor(u,t,0),tor(u,t,1)) for t in range(6))/2
def dNR() -> Nat: ...
NR = dNR()
def dUb() -> Real: ...
Ub = dUb()
def dLb() -> Real: ...
Lb = dLb()
def Ji(i: Nat, j: Nat, k: Nat) -> Real: ...
def rlo(i: Nat, j: Nat) -> Real: ...
def rhi(i: Nat, j: Nat) -> Real: ...
def mm(i: Nat, j: Nat) -> Real: ...
def mU(i: Nat, j: Nat, k: Nat) -> Real: ...
def mL(i: Nat, j: Nat, k: Nat) -> Real: ...
def mC(i: Nat, j: Nat, k: Nat) -> Real: ...
def rch(i: Nat) -> Nat: ...
def rsd(i: Nat) -> Nat: ...
ND = NX+9
@table(NX, NX)
def Vq(i: Nat, j: Nat) -> Real:
    return Vv(2+i,2+j)-(V2(2+i,2+j)-sum(Vv(2+i,2+k)*Vv(2+j,2+k) for k in range(NX)))/eps
@table(3, NX, NX)
def Xm(w: Nat, i: Nat, j: Nat) -> Real:
    return dl(i,j) if w==0 else (Vq(i,j)+Vq(j,i))/2 if w==1 else lam*((Vq(i,j)+Vq(j,i))/2)+Es*dl(i,j)+(Lx(i,j)+Lx(j,i))/2
@table(3, 3)
def cf(w: Nat, k: Nat) -> Real:
    return dl(k,0) if w==0 else dl(k,1)-eps*dl(k,0) if w==1 else dl(k,2)+lam*dl(k,1)+(Es-lam*eps)*dl(k,0)
@table(3, NX)
def xp(a: Nat, i: Nat) -> Real:
    return Psi(a,4+2*i,0,1,2,3)
@table(3, 3, 3)
def Br(w: Nat, a: Nat, b: Nat) -> Real:
    return Bm(w,a,b)-sum(xp(a,i)*xp(b,j)*Xm(w,i,j) for i in range(NX) for j in range(NX))
@table(3, 3, 3)
def Nm(k: Nat, a: Nat, b: Nat) -> Real:
    return Br(0,a,b) if k==0 else Br(1,a,b)+eps*Br(0,a,b) if k==1 else Br(2,a,b)-lam*Br(1,a,b)-Es*Br(0,a,b)
@table(3, 3, 3)
def Gam(k: Nat, a: Nat, b: Nat) -> Real:
    return Ji(k,a,b)+Ji(k,b,a)-sum(Ji(k,c,a)*Ji(k,d,b)*Nm(k,c,d) for c in range(3) for d in range(3))
@table(3, ND, ND)
def QQ(w: Nat, f: Nat, g: Nat) -> Real:
    return (Xm(w,f,g) if g<NX else 0) if f<NX else (0 if g<NX else dl((f-NX)//3,(g-NX)//3)*cf(w,(f-NX)//3)*Gam((f-NX)//3,(f-NX)%3,(g-NX)%3))
@table(3, 3, ND)
def El(w: Nat, a: Nat, f: Nat) -> Real:
    return sum(xp(a,i)*Xm(w,i,f) for i in range(NX)) if f<NX else cf(w,(f-NX)//3)*dl((f-NX)%3,a)
def cA(E: Real, w: Nat) -> Real:
    return dl(w,2)-E*dl(w,0)
def cV(v: Real, w: Nat) -> Real:
    return dl(w,1)-v*dl(w,0)
def ZU(n: Nat, E: Real, v: Real, w: Nat, r: Nat, s: Nat) -> Real:
    return Ub/2*dl(w,0)+mm(n,0)*cA(E,w)+mm(n,1)*cV(v,w) if r+s==0 else mm(n,2)*cA(E,w)-cV(v,w) if r+s==1 else cA(E,w)-dl(w,0)/1000000
def ZL(n: Nat, E: Real, v: Real, w: Nat) -> Real:
    return mm(n,3)*cA(E,w)+mm(n,4)*cV(v,w)-Lb/2*dl(w,0)
def MU(n: Nat, E: Real, v: Real, r: Nat, f: Nat, s: Nat, g: Nat) -> Real:
    return sum(ZU(n,E,v,w,r,s)*QQ(w,f,g) for w in range(3))+(sum((El(2,a,f)-E*El(0,a,f))*mU(n,a,s*ND+g) for a in range(3)) if r==0 else dl(f,0)*mU(n,3,s*ND+g))
def ML(n: Nat, E: Real, v: Real, f: Nat, g: Nat) -> Real:
    return sum(ZL(n,E,v,w)*QQ(w,f,g) for w in range(3))+sum((El(2,a,f)-E*El(0,a,f))*mL(n,a,g)+2*(El(1,a,f)-v*El(0,a,f))*mC(n,a,g)-sum((Bm(2,a,b)-E*Bm(0,a,b))*mC(n,a,f)*mC(n,b,g) for b in range(3)) for a in range(3))
def rc(n: Nat, d: Nat, s: Nat) -> Real:
    return rlo(n,d) if s==0 else rhi(n,d)
assert 0<show(Bm(0,0,0)) and show(Bm(2,0,0))<=rhi(0,0)*Bm(0,0,0) and 0<NR and rlo(0,1)<=0 and 5<=rhi(0,1) and all(0<=cf(2,k)-rlo(0,0)*cf(0,k) for k in range(3)) and psd(NX,lambda i,j: Xm(2,i,j)-rlo(0,0)*Xm(0,i,j))
assert all(rch(n)==0 or (n<rch(n) and rch(n)+1<NR and rsd(n)<2 and rlo(rch(n)+1,rsd(n))<=rhi(rch(n),rsd(n)) and all(rlo(rch(n),d)<=rlo(n,d) and rhi(n,d)<=rhi(rch(n)+1,d) and (d==rsd(n) or (rhi(n,d)<=rhi(rch(n),d) and rlo(rch(n)+1,d)<=rlo(n,d))) for d in range(2))) for n in range(NR))
assert all(0<rch(n) or all(all(psd(2,lambda r,s: sum(ZU(n,rc(n,0,i),rc(n,1,j),w,r,s)*cf(w,k) for w in range(3))) and 0<=sum(ZL(n,rc(n,0,i),rc(n,1,j),w)*cf(w,k) for w in range(3)) for k in range(3)) and psd(2*ND,lambda p,q: MU(n,rc(n,0,i),rc(n,1,j),p//ND,p%ND,q//ND,q%ND)) and psd(ND,lambda f,g: ML(n,rc(n,0,i),rc(n,1,j),f,g)) for i in range(2) for j in range(2)) for n in range(NR))
assert 0.0476022<Lb and Ub<0.1419522
```

The certificate's arrays, by value or by size: dM = 132; dM1 = 260; dlam = 1.0; dEs = -35.66; C0: 260 × 260; pool: 88 × 132 × 132; UU: 30 × 132 × 132; VV: 20 × 132 × 132; tt = [0.0, 0.22]; dNG = 22; Jq: 2 × 22; gf: 2 × 132 × 132; dNP = 8778; dNM = 30; pa: 8778; pb: 8778; pid: 132 × 132; ker = [1, 1, 1, 1, 1, 1, 1, 1, 1, 1, 1, 1, 1, 1, 1, 1, 1, 1, 0, 0, 0, 0, 0, 0, 0, 0, 0, 0, 0, 0]; dNV = 4; dNX = 18; dkap0 = 1.5; ym: 16 × 4; vm: 16 × 4; Li: 16 × 4 × 2; ti: 16 × 4 × 2; Gi: 16 × 2; ee: 16 × 5; Lx: 18 × 18; dNU = 18; um = [18, 19, 24, 24, 25, 25, 20, 21, 26, 26, 27, 27, 22, 23, 28, 28, 29, 29]; us = [0, 0, 0, 0, 0, 0, 0, 0, 0, 0, 0, 0, 0, 0, 0, 0, 0, 0]; ut = [1, 1, 0, 1, 0, 1, 1, 1, 0, 1, 0, 1, 1, 1, 0, 1, 0, 1]; tk = [[0, 1, 2, 3, 4, 5], [6, 7, 8, 9, 10, 11], [12, 13, 14, 15, 16, 17]]; tor: 3 × 6 × 3; deps = 0.06; dNR = 111; dUb = 0.1419520677291223; dLb = 0.04760233751756392; Ji: 3 × 3 × 3; rlo: 111 × 2; rhi: 111 × 2; mm: 111 × 5; mU: 111 × 4 × 54; mL: 111 × 3 × 27; mC: 111 × 3 × 27; rch: 111; rsd: 111; Bq: 260; Bx: 260; By: 260; Bz: 260; gAn: 2 × 1824; gOf: 2 × 998349; gLn: 2 × 1824; gLs: 2 × 1824 × 322; dNGr = 1824; dKW = 1600; dNI = 873; deta = 5e-05; cb: 2 × 1600; cc: 2 × 1600 × 3; ilo: 2 × 3 × 873; ihi: 2 × 3 × 873; th = [0.34621999899999994, 0.4462199989999999]; cC = [0.05, 0.05]; c0 = [-1.6, -5.3]; nn = [998349, 370999]; iv: 2 × 998349 × 3; ch: 2 × 998349; sd: 2 × 998349; dNS = 14; ns = [14, 14, 7]; Aq: 3 × 14; pf: 2 × 1860 × 260; Lm: 2 × 260 × 260; rBs: 260; rAs: 3 × 14; rHs: 2 × 22; rJs: 2 × 22; rca: 2 × 1600.

The calls to `show` printed:

```text
[1.004753309805299184664016 +/- 4.47e-25]
[-36.02918165557484338627055 +/- 1.23e-16]
```

## Proof

Comments that start with `-->` or `/->` are Lean's own output: what is new in the first goal and its hypotheses before the next tactic, apart from very long entries. In them, … is a subterm that hasn't changed since that goal or hypothesis was last shown.

```lean
set_option maxHeartbeats 600000 set_option autoImplicit falsenoncomputable section
namespace Sol
open MeasureTheory Numerics Finset Filter Topology
section
-- Base
def Ng (s : ℝ) (x : Space) : ℝ := nrm s (‖x‖^2)
lemma nsq (x : Space) : ‖x‖^2 = x 0^2 + x 1^2 + x 2^2 := by
  simp [EuclideanSpace.norm_sq_eq, Fin.sum_univ_three]
lemma nrm_pos {s : ℝ} (h : 0 < s) (d : ℝ) : 0 < nrm s d := by unfold nrm; positivity
lemma Ng_pos {s : ℝ} (h : 0 < s) (x) : 0 < Ng s x := nrm_pos h _
@[fun_prop] lemma Ng_cont (s) : Continuous (Ng s) := by unfold Ng nrm; fun_prop
lemma Ng_comm (s) (x y : Space) : Ng s (x-y) = Ng s (y-x) := by simp [Ng, norm_sub_rev]
def n1 (s x : ℝ) : ℝ := Real.exp (-s⁻¹*x^2) / √(Real.pi*s)
lemma Ng_prod (s x) : Ng s x = ∏ d, n1 s (x d) := by
  simp only [Ng, nrm, n1, Fin.prod_univ_three, nsq, div_mul_div_comm, ← Real.exp_add]
  --> ⊢ Real.exp (-(x.ofLp 0 ^ 2 + x.ofLp 1 ^ 2 + x.ofLp 2 ^ 2) / s) / √(Real.pi * s) ^ 3 = Real.exp (-s⁻¹ * x.ofLp 0 ^ 2 + -s⁻¹ * x.ofLp 1 ^ 2 + -s⁻¹ * x.ofLp 2 ^ 2) / (√(Real.pi * s) * √(Real.pi * s) * √(Real.pi * s))
  congr 1
  --> ⊢ Real.exp (-(x.ofLp 0 ^ 2 + x.ofLp 1 ^ 2 + x.ofLp 2 ^ 2) / s) = Real.exp (-s⁻¹ * x.ofLp 0 ^ 2 + -s⁻¹ * x.ofLp 1 ^ 2 + -s⁻¹ * x.ofLp 2 ^ 2)
  · congr 1; /-> ⊢ … / s = … + -s⁻¹ * x.ofLp 2 ^ 2 -/ ring
  --> ⊢ √(Real.pi * s) ^ 3 = √(Real.pi * s) * √(Real.pi * s) * √(Real.pi * s)
  · ring
lemma int3 (f : Fin 3 → ℝ → ℝ) : ∫ x : Space, ∏ d, f d (x d) = ∏ d, ∫ t, f d t := …  -- left out, as it's much like another proof
lemma ible3 (f : Fin 3 → ℝ → ℝ) (h : ∀ d, Integrable (f d)) : Integrable fun x : Space => ∏ d, f d (x d) :=
  (PiLp.volume_preserving_ofLp (Fin 3)).integrable_comp_of_integrable (Integrable.fintype_prod h)
lemma n1_int {s : ℝ} (h : 0 < s) : ∫ x, n1 s x = 1 := by
  unfold n1; rw [integral_div, integral_gaussian, div_inv_eq_mul]; /-> ⊢ √(Real.pi * s) / √(Real.pi * s) = 1 -/ exact div_self (by positivity)
lemma n1_ible {s : ℝ} (h : 0 < s) (n : ℕ) : Integrable fun x => x^n * n1 s x := by
  have := (integrable_rpow_mul_exp_neg_mul_sq (inv_pos.2 h) (s := n) (by linarith [n.cast_nonneg (α := ℝ)])).div_const √(Real.pi*s)
  --> this : Integrable (fun x => x ^ ↑n * Real.exp (-s⁻¹ * x ^ 2) / √(Real.pi * s)) volume
  simpa [n1, mul_div_assoc] using this
lemma n1_der (s x : ℝ) : HasDerivAt (n1 s) (-2/s*x*n1 s x) x := by
  refine (((hasDerivAt_pow 2 x).const_mul (-s⁻¹)).exp.div_const √(Real.pi*s)).congr_deriv ?_
  simp [n1]; ring
lemma n1_mom {s : ℝ} (h : 0 < s) (a b : ℝ) : Integrable (fun x => (x+a)*(x+b)*n1 s x) ∧ ∫ x, (x+a)*(x+b)*n1 s x = s/2+a*b := by
  have i0 : Integrable (n1 s) := by simpa using n1_ible h 0
  have i2 : Integrable (fun x => (x+a)*(x+b)*n1 s x) :=
    (((n1_ible h 2).add ((n1_ible h 1).const_mul (a+b))).add (i0.const_mul (a*b))).congr (.of_forall fun x => by simp; /-> x : ℝ  ⊢ x ^ 2 * n1 s x + (a + b) * (x * n1 s x) + a * b * n1 s x = (x + a) * (x + b) * n1 s x -/ ring)
  refine ⟨i2, ?_⟩
  --> ⊢ ∫ (x : ℝ), (x + a) * (x + b) * n1 s x = s / 2 + a * b
  have := integral_eq_zero_of_hasDerivAt_of_integrable (f := fun x => -s/2*((x+(a+b))*n1 s x)) (f' := fun x => (x+a)*(x+b)*n1 s x - (s/2+a*b)*n1 s x)
    (fun x => ((((hasDerivAt_id' x).add_const (a+b)).mul (n1_der s x)).const_mul (-s/2)).congr_deriv (by field_simp; /-> x : ℝ  ⊢ -(n1 s x * (s + -(2 * x * (x + (a + b))))) = n1 s x * (2 * (x + a) * (x + b) - (s + 2 * a * b)) -/ ring))
    (i2.sub (i0.const_mul _)) ((((n1_ible h 1).add (i0.const_mul (a+b))).const_mul (-s/2)).congr (.of_forall fun x => by simp only [Pi.add_apply]; /-> x : ℝ  ⊢ -s / 2 * (x ^ 1 * n1 s x + (a + b) * n1 s x) = -s / 2 * ((x + (a + b)) * n1 s x) -/ ring))
  --> this : ∫ (x : ℝ), (x + a) * (x + b) * n1 s x - (s / 2 + a * b) * n1 s x = 0
  rw [integral_sub i2 (i0.const_mul _), integral_const_mul, n1_int h] at this; /-> this : (∫ (a_1 : ℝ), (a_1 + a) * (a_1 + b) * n1 s a_1) - (s / 2 + a * b) * 1 = 0 -/ linarith
/-- integrable with a given value -/
def HI {X : Type*} [MeasureSpace X] (f : X → ℝ) (v : ℝ) : Prop := Integrable f ∧ ∫ x, f x = v
section
variable {X : Type*} [MeasureSpace X] {f g : X → ℝ} {u v : ℝ}
lemma HI.of (h : Integrable f) : HI f (∫ x, f x) := ⟨h, rfl⟩
lemma HI.cg (h : HI f u) (e : ∀ x, f x = g x) (e' : u = v) : HI g v := by rwa [← funext e, ← e']
lemma HI.add (h : HI f u) (k : HI g v) : HI (fun x => f x + g x) (u+v) := ⟨h.1.add k.1, by rw [integral_add h.1 k.1, h.2, k.2]⟩
lemma HI.sub (h : HI f u) (k : HI g v) : HI (fun x => f x - g x) (u-v) := ⟨h.1.sub k.1, by rw [integral_sub h.1 k.1, h.2, k.2]⟩
lemma HI.mul (h : HI f u) (c : ℝ) : HI (fun x => c * f x) (c*u) := ⟨h.1.const_mul c, by rw [integral_const_mul, h.2]⟩
lemma HI.sum {ι} (s : Finset ι) {f : ι → X → ℝ} {u : ι → ℝ} (h : ∀ i ∈ s, HI (f i) (u i)) : HI (fun x => ∑ i ∈ s, f i x) (∑ i ∈ s, u i) := …  -- left out, as it's much like another proof
lemma HI.ae (h : HI f u) (k : HI g v) (e : ∀ᵐ x, f x ≤ g x) : u ≤ v := h.2 ▸ k.2 ▸ integral_mono_ae h.1 k.1 e
lemma HI.le (h : HI f u) (k : HI g v) (e : ∀ x, f x ≤ g x) : u ≤ v := h.ae k (.of_forall e)
lemma HI.eq (h : HI f u) (k : HI g v) (e : ∀ x, f x = g x) : u = v := by rw [← h.2, ← k.2, funext e]
lemma HI.nn (h : HI f u) (e : ∀ x, 0 ≤ f x) : 0 ≤ u := h.2 ▸ integral_nonneg e
end
lemma HI.shift {f : Space → ℝ} {u} (h : HI f u) (P : Space) : HI (fun x => f (x-P)) u :=
  ⟨h.1.comp_sub_right P, by rw [integral_sub_right_eq_self, h.2]⟩
lemma HI.p3 {f : Fin 3 → ℝ → ℝ} {u : Fin 3 → ℝ} (h : ∀ d, HI (f d) (u d)) : HI (fun x : Space => ∏ d, f d (x d)) (∏ d, u d) :=
  ⟨ible3 f fun d => (h d).1, by rw [int3]; exact prod_congr rfl fun d _ => (h d).2⟩
lemma n1_HI {s : ℝ} (h : 0 < s) : HI (n1 s) 1 := ⟨by simpa using n1_ible h 0, n1_int h⟩
lemma Ng_HI {s : ℝ} (h : 0 < s) (P : Space) : HI (fun x => Ng s (x-P)) 1 :=
  ((HI.p3 fun _ => n1_HI h).shift P).cg (fun x => (Ng_prod _ _).symm) (by simp)
lemma Ng_mom {s : ℝ} (h : 0 < s) (P : Space) (d : Fin 3) (a b : ℝ) : HI (fun x : Space => (x d-a)*(x d-b)*Ng s (x-P)) (s/2+(P d-a)*(P d-b)) := by
  have : ∀ e : Fin 3, HI (fun x => (if e = d then (x+(P d-a))*(x+(P d-b)) else 1)*n1 s x) (if e = d then s/2+(P d-a)*(P d-b) else 1) := by
    intro e; split_ifs
    --> e : Fin 3;  h✝ : e = d
    --> ⊢ HI (fun x => (x + (P.ofLp d - a)) * (x + (P.ofLp d - b)) * n1 s x) (s / 2 + (P.ofLp d - a) * (P.ofLp d - b))
    · exact n1_mom h _ _
    --> e : Fin 3;  h✝ : ¬e = d  ⊢ HI (fun x => 1 * n1 s x) 1
    · simpa using n1_HI h
  refine ((HI.p3 this).shift P).cg (fun x => ?_) (by simp)
  --> x : Space
  --> ⊢ ∏ d_1, (if d_1 = d then ((x - P).ofLp d_1 + (P.ofLp d - a)) * ((x - P).ofLp d_1 + (P.ofLp d - b)) else 1) * n1 s ((x - P).ofLp d_1) = …
  rw [prod_mul_distrib, Ng_prod]; /-> ⊢ (∏ x_1, if x_1 = d then ((x - P).ofLp x_1 + (P.ofLp d - a)) * ((x - P).ofLp x_1 + (P.ofLp d - b)) else 1) * ∏ x_1, n1 s ((x - P).ofLp x_1) = (x.ofLp d - a) * (x.ofLp d - b) * ∏ d, n1 s ((x - P).ofLp d) -/ simp
lemma Ng_mul {s t : ℝ} (hs : 0 < s) (ht : 0 < t) (l : ℝ) (P z y : Space) :
    Ng s (y-P) * Ng t (l•y-z) = Ng (l^2*s+t) (l•P-z) * Ng (s*t/(l^2*s+t)) (y-(l^2*s+t)⁻¹•(t•P+(l*s)•z)) := by
  have : 0 < l^2*s+t := by positivity
  simp only [Ng, nrm, div_mul_div_comm, ← Real.exp_add, ← mul_pow]
  --> ⊢ Real.exp (-‖y - P‖ ^ 2 / s + -‖l • y - z‖ ^ 2 / t) / (√(Real.pi * s) * √(Real.pi * t)) ^ 3 = Real.exp (-‖l • P - z‖ ^ 2 / (l ^ 2 * s + t) + -‖y - …‖ ^ 2 / (s * t / (l ^ 2 * s + t))) / (√(Real.pi * (l ^ 2 * s + t)) * √(Real.pi * (s * t / (l ^ 2 * s + t)))) ^ 3
  congr 2
  --> ⊢ -‖y - P‖ ^ 2 / s + -‖l • y - z‖ ^ 2 / t = -‖l • P - z‖ ^ 2 / (l ^ 2 * s + t) + …
  · simp only [nsq, PiLp.sub_apply, PiLp.smul_apply, PiLp.add_apply, smul_eq_mul]; field_simp; ring
  --> ⊢ √(Real.pi * s) * √(Real.pi * t) = √(Real.pi * (l ^ 2 * s + t)) * √(Real.pi * (s * t / (l ^ 2 * s + t)))
  · rw [← Real.sqrt_mul (by positivity), ← Real.sqrt_mul (by positivity)]; congr 1; /-> ⊢ Real.pi * s * (Real.pi * t) = Real.pi * (l ^ 2 * s + t) * (Real.pi * (s * t / (l ^ 2 * s + t))) -/ field_simp
lemma Ng_conv {s t : ℝ} (hs : 0 < s) (ht : 0 < t) (l : ℝ) (P z : Space) :
    HI (fun y => Ng s (y-P) * Ng t (l•y-z)) (Ng (l^2*s+t) (l•P-z)) :=
  ((Ng_HI (by positivity) _).mul _).cg (fun y => (Ng_mul hs ht l P z y).symm) (mul_one _)
lemma tonelli {X Y : Type*} [MeasurableSpace X] [MeasurableSpace Y] {μ : Measure X} {ν : Measure Y} [SFinite μ] [SFinite ν]
    (F : X → Y → ℝ) (g : X → ℝ) (hm : Measurable (Function.uncurry F))
    (h : ∀ᵐ x ∂μ, (∀ y, 0 ≤ F x y) ∧ Integrable (F x) ν ∧ ∫ y, F x y ∂ν = g x) (hg : Integrable g μ) :
    Integrable (Function.uncurry F) (μ.prod ν) ∧ ∫ y, ∫ x, F x y ∂μ ∂ν = ∫ x, g x ∂μ := by
  have : Integrable (Function.uncurry F) (μ.prod ν) := by
    rw [integrable_prod_iff hm.aestronglyMeasurable]
    --> ⊢ (∀ᵐ (x : X) ∂μ, Integrable (fun y => Function.uncurry F (x, y)) ν) ∧ Integrable (fun x => ∫ (y : Y), ‖Function.uncurry F (x, y)‖ ∂ν) μ
    refine ⟨h.mono fun x h => h.2.1, hg.congr (h.mono fun x h => ?_)⟩
    --> x : X;  h : (∀ (y : Y), 0 ≤ F x y) ∧ Integrable (F x) ν ∧ ∫ (y : Y), F x y ∂ν = g x
    --> ⊢ g x = (fun x => ∫ (y : Y), ‖Function.uncurry F (x, y)‖ ∂ν) x
    simp [abs_of_nonneg (h.1 _), h.2.2]
  exact ⟨this, by rw [← integral_integral_swap this]; /-> ⊢ ∫ (x : X), ∫ (y : Y), F x y ∂ν ∂μ = ∫ (x : X), g x ∂μ -/ exact integral_congr_ae (h.mono fun x h => h.2.2)⟩
lemma nrm_der {s : ℝ} (h : 0 < s) (d : ℝ) : HasDerivAt (nrm · d) (nrm s d*(d/s^2-3/(2*s))) s := by
  have hp : 0 < Real.pi*s := by positivity
  refine ((((hasDerivAt_const s (-d)).fun_div (hasDerivAt_id' s) h.ne').exp).fun_div ((((hasDerivAt_id' s).const_mul Real.pi).sqrt hp.ne').fun_pow 3) (by positivity)).congr_deriv ?_
  have e := Real.sq_sqrt hp.le
  have := Real.sqrt_pos.2 hp
  unfold nrm; generalize √(Real.pi*s) = r at *
  norm_num; field_simp; rw [e]; ring
lemma phi0_b {s : ℝ} (h : 0 < s) (d : ℝ) : phi0 s d = 2/√(Real.pi*s)*boys 0 (d/s) := by
  unfold phi0; split_ifs with c; swap; /-> c : ¬tiny < d  ⊢ 2 / √(Real.pi * s) * boys 0 (d / s) = 2 / √(Real.pi * s) * boys 0 (d / s) -/ rfl
  --> c : tiny < d  ⊢ erf √(d / s) / √d = 2 / √(Real.pi * s) * boys 0 (d / s)
  have hd : 0 < d := lt_trans (by norm_num [tiny]) c
  have := intervalIntegral.smul_integral_comp_mul_left (a := 0) (b := 1) (fun v => Real.exp (-v^2)) (√(d/s))
  --> this : √(d / s) • ∫ (x : ℝ) in 0..1, Real.exp (-(√(d / s) * x) ^ 2) = ∫ (x : ℝ) in √(d / s) * 0..√(d / s) * 1, Real.exp (-x ^ 2)
  simp only [mul_zero, mul_one, mul_pow, Real.sq_sqrt (div_pos hd h).le] at this
  --> this : √(d / s) • ∫ (x : ℝ) in 0..1, Real.exp (-(d / s * x ^ 2)) = ∫ (x : ℝ) in 0..√(d / s), Real.exp (-x ^ 2)
  rw [Numerics.erf, ← this, boys, Real.sqrt_mul Real.pi_pos.le, Real.sqrt_div hd.le]
  simp only [mul_zero, pow_zero, one_mul, neg_mul, smul_eq_mul]
  --> ⊢ 2 / √Real.pi * (√d / √s * …) / √d = 2 / (√Real.pi * √s) * ∫ (t : ℝ) in 0..1, Real.exp (-(d / s * t ^ 2))
  generalize (∫ t in (0:ℝ)..1, Real.exp (-(d/s*t^2))) = I
  --> I : ℝ  ⊢ 2 / √Real.pi * (√d / √s * I) / √d = 2 / (√Real.pi * √s) * I
  have := Real.sqrt_pos.2 hd
  --> this : 0 < √d
  field_simp
lemma phi0_eq {s : ℝ} (h : 0 < s) (d : ℝ) : phi0 s d = 2/√Real.pi * ∫ v in (0:ℝ)..(√s)⁻¹, Real.exp (-d*v^2) := by
  have := intervalIntegral.smul_integral_comp_mul_left (a := 0) (b := 1) (fun v => Real.exp (-d*v^2)) (√s)⁻¹
  --> this : (√s)⁻¹ • ∫ (x : ℝ) in 0..1, Real.exp (-d * ((√s)⁻¹ * x) ^ 2) = ∫ (x : ℝ) in (√s)⁻¹ * 0..(√s)⁻¹ * 1, Real.exp (-d * x ^ 2)
  simp only [mul_zero, mul_one] at this
  --> this : (√s)⁻¹ • ∫ (x : ℝ) in 0..1, Real.exp (-d * ((√s)⁻¹ * x) ^ 2) = ∫ (x : ℝ) in 0..(√s)⁻¹, Real.exp (-d * x ^ 2)
  rw [← this, phi0_b h, boys, Real.sqrt_mul Real.pi_pos.le, smul_eq_mul, ← mul_assoc]
  congr 1
  --> ⊢ 2 / (√Real.pi * √s) = 2 / √Real.pi * (√s)⁻¹
  · ring
  · congr 1; ext t; simp [mul_pow, Real.sq_sqrt h.le]; /-> t : ℝ  ⊢ d / s * t ^ 2 = d * (s⁻¹ * t ^ 2) -/ ring
lemma phi0_der {s : ℝ} (h : 0 < s) (d : ℝ) : HasDerivAt (phi0 · d) (-Real.pi*nrm s d) s := by
  have c : Continuous fun v => Real.exp (-d*v^2) := by fun_prop
  have := ((c.integral_hasStrictDerivAt 0 _).hasDerivAt.comp s ((Real.hasDerivAt_sqrt h.ne').fun_inv (by positivity))).const_mul (2/√Real.pi)
  --> this : HasDerivAt (fun y => 2 / √Real.pi * ((fun u => ∫ (x : ℝ) in 0..u, Real.exp (-d * x ^ 2)) ∘ fun i => (√i)⁻¹) y) (2 / √Real.pi * (Real.exp (-d * (√s)⁻¹ ^ 2) * (-(1 / (2 * √s)) / √s ^ 2))) s
  refine (this.congr_of_eventuallyEq ((lt_mem_nhds h).mono fun t ht => phi0_eq ht d)).congr_deriv ?_
  --> ⊢ 2 / √Real.pi * (Real.exp (-d * (√s)⁻¹ ^ 2) * (-(1 / (2 * √s)) / √s ^ 2)) = -Real.pi * nrm s d
  rw [nrm, inv_pow, Real.sqrt_mul Real.pi_pos.le, Real.sq_sqrt h.le, ← div_eq_mul_inv]
  --> ⊢ 2 / √Real.pi * (Real.exp (-d / s) * (-(1 / (2 * √s)) / s)) = -Real.pi * (Real.exp (-d / s) / (√Real.pi * √s) ^ 3)
  field_simp; /-> ⊢ -(√Real.pi ^ 2 * √s ^ 2) = -(s * Real.pi) -/ simp [Real.sq_sqrt h.le, Real.sq_sqrt Real.pi_pos.le, mul_comm]
lemma phi0_lim (d : ℝ) : Tendsto (phi0 · d) atTop (𝓝 0) := by
  have c : Continuous fun v => Real.exp (-d*v^2) := by fun_prop
  have := ((c.integral_hasStrictDerivAt 0 0).hasDerivAt.continuousAt.tendsto.comp (tendsto_inv_atTop_zero.comp Real.tendsto_sqrt_atTop)).const_mul (2/√Real.pi)
  --> this : Tendsto (fun x => 2 / √Real.pi * ((fun u => ∫ (x : ℝ) in 0..u, Real.exp (-d * x ^ 2)) ∘ (fun r => r⁻¹) ∘ fun x => √x) x) atTop (𝓝 (2 / √Real.pi * ∫ (x : ℝ) in 0..0, Real.exp (-d * x ^ 2)))
  simp only [intervalIntegral.integral_same, mul_zero] at this
  --> this : Tendsto … atTop (𝓝 0)
  exact this.congr' ((eventually_gt_atTop 0).mono fun t ht => (phi0_eq ht d).symm)
lemma snrm {s : ℝ} (h : 0 < s) (d : ℝ) : Real.pi*s*nrm s d = Real.exp (-d/s)/√(Real.pi*s) := by
  rw [nrm, pow_succ, Real.sq_sqrt (by positivity)]; /-> ⊢ Real.pi * s * (Real.exp (-d / s) / (Real.pi * s * √(Real.pi * s))) = Real.exp (-d / s) / √(Real.pi * s) -/ field_simp
lemma snrm_lim (d : ℝ) : Tendsto (fun s => Real.pi*s*nrm s d) atTop (𝓝 0) :=
  ((tendsto_const_nhds.div_atTop tendsto_id).rexp.div_atTop (Real.tendsto_sqrt_atTop.comp (tendsto_id.const_mul_atTop Real.pi_pos))).congr'
    ((eventually_gt_atTop 0).mono fun t ht => (snrm ht d).symm)
lemma nrm_lim (d : ℝ) : Tendsto (nrm · d) atTop (𝓝 0) :=
  ((snrm_lim d).div_atTop (tendsto_id.const_mul_atTop Real.pi_pos)).congr' ((eventually_gt_atTop 0).mono fun t ht => by simp only [id]; field_simp)
lemma inv_rep {x : Space} (h : x ≠ 0) : ∫ t in Set.Ioi 0, Real.pi * Ng t x = ‖x‖⁻¹ := by
  have hx := norm_pos_iff.2 h
  --> hx : 0 < ‖x‖
  rw [← integral_comp_rpow_Ioi _ (p := -2) (by norm_num), setIntegral_congr_fun (g := fun t => 2/√Real.pi*Real.exp (-‖x‖^2*t^2)) measurableSet_Ioi,
    integral_const_mul, integral_gaussian_Ioi, Real.sqrt_div Real.pi_pos.le, Real.sqrt_sq hx.le]
  --> ⊢ 2 / √Real.pi * (√Real.pi / ‖x‖ / 2) = ‖x‖⁻¹
  · field_simp
  --> ⊢ Set.EqOn (fun x_1 => (|(-2)| * x_1 ^ (-2 - 1)) • (Real.pi * Ng (x_1 ^ (-2)) x)) (fun t => 2 / √Real.pi * Real.exp (-‖x‖ ^ 2 * t ^ 2)) (Set.Ioi 0)
  · intro t (ht : 0 < t)
    --> t : ℝ;  ht : 0 < t
    --> ⊢ (fun x_1 => (|(-2)| * x_1 ^ (-2 - 1)) • (Real.pi * Ng (x_1 ^ (-2)) x)) t = (fun t => 2 / √Real.pi * Real.exp (-‖x‖ ^ 2 * t ^ 2)) t
    have e1 : t^(-2:ℝ) = (t⁻¹)^2 := by rw [Real.rpow_neg ht.le]; /-> ⊢ (t ^ 2)⁻¹ = t⁻¹ ^ 2 -/ simp
    have e2 : t^(-2-1:ℝ) = (t⁻¹)^2/t := by rw [Real.rpow_sub_one ht.ne', e1]
    simp only [e1, e2, Ng, nrm, Real.sqrt_mul Real.pi_pos.le, Real.sqrt_sq (inv_pos.2 ht).le]
    --> ⊢ (|(-2)| * (t⁻¹ ^ 2 / t)) • (Real.pi * (Real.exp (-‖x‖ ^ 2 / t⁻¹ ^ 2) / (√Real.pi * t⁻¹) ^ 3)) = …
    simp; field_simp; /-> ⊢ Real.pi = √Real.pi ^ 2 -/ simp [Real.sq_sqrt Real.pi_pos.le]
def kr (k : ℕ) (x : Space) : ℝ := if k = 0 then ‖x‖⁻¹ else ‖x‖
lemma kr_nn (k x) : 0 ≤ kr k x := by unfold kr; /-> ⊢ 0 ≤ if k = 0 then ‖x‖⁻¹ else ‖x‖ -/ positivity
@[fun_prop] lemma kr_meas (k) : Measurable (kr k) := by unfold kr; /-> ⊢ Measurable fun x => if k = 0 then ‖x‖⁻¹ else ‖x‖ -/ split_ifs <;> fun_prop
lemma kr_comm (k) (x y : Space) : kr k (x-y) = kr k (y-x) := by simp [kr, norm_sub_rev]
lemma heat_rep (f : Space → ℝ) (hf : Continuous f) (h0 : ∀ x, 0 ≤ f x) (A a : ℝ → ℝ) {s : ℝ} (hs : 0 < s)
    (hA : ∀ t, 0 < t → HasDerivAt A (-a t) t) (hl : Tendsto A atTop (𝓝 0))
    (h : ∀ t, 0 < t → HI (fun x => f x * (Real.pi*Ng t x)) (a (s+t))) : HI (fun x => f x * ‖x‖⁻¹) (A s) := by
  have d : ∀ t ∈ Set.Ici (0:ℝ), HasDerivAt (fun t => -A (s+t)) (a (s+t)) t := fun t (ht : 0 ≤ t) =>
    ((hA (s+t) (by positivity)).comp_const_add s t).fun_neg.congr_deriv (neg_neg _)
  have q : ∀ t, 0 < t → ∀ x, 0 ≤ f x * (Real.pi*Ng t x) := fun t ht x => by have := h0 x; have := Ng_pos ht x; /-> t : ℝ;  ht : 0 < t;  x : Space;  this✝ : 0 ≤ f x;  this : 0 < Ng t x  ⊢ 0 ≤ f x * (Real.pi * Ng t x) -/ positivity
  have p : ∀ t ∈ Set.Ioi (0:ℝ), 0 ≤ a (s+t) := fun t ht => (h t ht).nn (q t ht)
  have l : Tendsto (fun t => -A (s+t)) atTop (𝓝 (-0)) := (hl.comp (tendsto_atTop_add_const_left _ s tendsto_id)).neg
  obtain ⟨i, e⟩ := tonelli (μ := volume.restrict (Set.Ioi (0:ℝ))) (ν := volume) (fun t x => f x * (Real.pi*Ng t x)) _
    (by unfold Ng nrm Function.uncurry; fun_prop) ((ae_restrict_mem measurableSet_Ioi).mono fun t ht => ⟨q t ht, h t ht⟩) (integrableOn_Ioi_deriv_of_nonneg' d p l)
  --> i : Integrable (Function.uncurry fun t x => f x * (Real.pi * Ng t x)) ((volume.restrict (Set.Ioi 0)).prod volume)
  --> e : ∫ (y : Space), ∫ (x : ℝ) in Set.Ioi 0, f y * (Real.pi * Ng x y) = ∫ (x : ℝ) in Set.Ioi 0, a (s + x)
  have ae : (fun x => ∫ t in Set.Ioi 0, f x * (Real.pi*Ng t x)) =ᵐ[volume] fun x => f x * ‖x‖⁻¹ :=
    (volume.ae_ne (0:Space)).mono fun x hx => by simp only []; /-> x : Space;  hx : x ≠ 0  ⊢ ∫ (t : ℝ) in Set.Ioi 0, f x * (Real.pi * Ng t x) = f x * ‖x‖⁻¹ -/ rw [integral_const_mul, inv_rep hx]
  refine ⟨i.integral_prod_right.congr ae, ?_⟩
  --> ⊢ ∫ (x : Space), (fun x => f x * ‖x‖⁻¹) x = A s
  rw [← integral_congr_ae ae, e, integral_Ioi_of_hasDerivAt_of_nonneg' d p l]; /-> ⊢ -0 - -A (s + 0) = A s -/ simp
lemma Ng_kr (k : ℕ) {s : ℝ} (hs : 0 < s) (P : Space) : HI (fun x => Ng s (x-P) * kr k x) (phi k s (‖P‖^2)) := by
  unfold kr phi; split_ifs
  --> h✝ : k = 0  ⊢ HI (fun x => Ng s (x - P) * ‖x‖⁻¹) (phi0 s (‖P‖ ^ 2))
  · refine heat_rep _ (by fun_prop) (fun x => (Ng_pos hs _).le) (phi0 · (‖P‖^2)) (fun t => Real.pi*nrm t (‖P‖^2)) hs
      (fun t ht => (phi0_der ht _).congr_deriv (by ring)) (phi0_lim _) fun t ht => ?_
    --> t : ℝ;  ht : 0 < t
    --> ⊢ HI (fun x => Ng s (x - P) * (Real.pi * Ng t x)) (Real.pi * nrm (s + t) (‖P‖ ^ 2))
    exact ((Ng_conv hs ht 1 P 0).mul Real.pi).cg (fun x => by simp; ring) (by simp [Ng])
  --> h✝ : ¬k = 0  ⊢ HI (fun x => Ng s (x - P) * ‖x‖) (phi1 s (‖P‖ ^ 2) (phi0 s (‖P‖ ^ 2)))
  · refine (heat_rep (fun x => Ng s (x-P)*‖x‖^2) (by fun_prop) (fun x => mul_nonneg (Ng_pos hs _).le (sq_nonneg _))
      (fun t => (s/2+‖P‖^2)*phi0 t (‖P‖^2) + 2*s*(Real.pi*t*nrm t (‖P‖^2)) - Real.pi*s^2*nrm t (‖P‖^2))
      (fun t => Real.pi*nrm t (‖P‖^2)*(3/2*s*(t-s)/t+(t-s)^2*‖P‖^2/t^2)) hs (fun t ht => ?_) ?_ fun t ht => ?_).cg (fun x => ?_) ?_
    --> t : ℝ;  ht : 0 < t
    --> ⊢ HasDerivAt (fun t => (s / 2 + ‖P‖ ^ 2) * phi0 t (‖P‖ ^ 2) + 2 * s * (Real.pi * t * nrm t (‖P‖ ^ 2)) - Real.pi * s ^ 2 * nrm t (‖P‖ ^ 2)) (-(Real.pi * nrm t (‖P‖ ^ 2) * (3 / 2 * s * (t - s) / t + (t - s) ^ 2 * ‖P‖ ^ 2 / t ^ 2))) t
    · refine ((((phi0_der ht _).const_mul _).fun_add ((((hasDerivAt_id' t).const_mul _).fun_mul (nrm_der ht _)).const_mul _)).fun_sub ((nrm_der ht _).const_mul _)).congr_deriv ?_
      --> ⊢ (s / 2 + ‖P‖ ^ 2) * (-Real.pi * nrm t (‖P‖ ^ 2)) + 2 * s * (Real.pi * 1 * nrm t (‖P‖ ^ 2) + Real.pi * t * (nrm t (‖P‖ ^ 2) * (‖P‖ ^ 2 / t ^ 2 - 3 / (2 * t)))) - Real.pi * s ^ 2 * (nrm t (‖P‖ ^ 2) * (‖P‖ ^ 2 / t ^ 2 - 3 / (2 * t))) = -…
      field_simp; /-> ⊢ nrm t (‖P‖ ^ 2) * (t * (-((s + 2 * ‖P‖ ^ 2) * t) + s * 2 * (2 * t + (2 * ‖P‖ ^ 2 - t * 3))) - s ^ 2 * (2 * ‖P‖ ^ 2 - t * 3)) = -(nrm t (‖P‖ ^ 2) * (t - s) * (s * t * 3 + 2 * ‖P‖ ^ 2 * (t - s))) -/ ring
    --> ⊢ Tendsto (fun t => (s / 2 + ‖P‖ ^ 2) * phi0 t (‖P‖ ^ 2) + 2 * s * (Real.pi * t * nrm t (‖P‖ ^ 2)) - Real.pi * s ^ 2 * nrm t (‖P‖ ^ 2)) atTop (𝓝 0)
    · simpa using (((phi0_lim (‖P‖^2)).const_mul (s/2+‖P‖^2)).add ((snrm_lim (‖P‖^2)).const_mul (2*s))).sub ((nrm_lim (‖P‖^2)).const_mul (Real.pi*s^2))
    --> t : ℝ;  ht : 0 < t
    --> ⊢ HI (fun x => Ng s (x - P) * ‖x‖ ^ 2 * (Real.pi * Ng t x)) (Real.pi * nrm (s + t) (‖P‖ ^ 2) * (3 / 2 * s * (s + t - s) / (s + t) + (s + t - s) ^ 2 * ‖P‖ ^ 2 / (s + t) ^ 2))
    · refine ((HI.sum univ fun d _ => Ng_mom (s := s*t/(s+t)) (by positivity) ((s+t)⁻¹•t•P) d 0 0).mul (Real.pi*Ng (s+t) P)).cg (fun x => ?_) ?_
      --> x : Space
      --> ⊢ Real.pi * Ng (s + t) P * ∑ i, (x.ofLp i - 0) * (x.ofLp i - 0) * Ng (s * t / (s + t)) (x - (s + t)⁻¹ • t • P) = …
      · have := Ng_mul hs ht 1 P 0 x
        --> this : Ng s (x - P) * Ng t (1 • x - 0) = Ng (1 ^ 2 * s + t) (1 • P - 0) * Ng (s * t / (1 ^ 2 * s + t)) (x - (1 ^ 2 * s + t)⁻¹ • (t • P + (1 * s) • 0))
        simp at this
        --> this : Ng s (x - P) * Ng t x = Ng (s + t) P * Ng (s * t / (s + t)) (x - (s + t)⁻¹ • t • P)
        simp only [Fin.sum_univ_three, nsq]; /-> ⊢ Real.pi * Ng (s + t) P * ((x.ofLp 0 - 0) * (x.ofLp 0 - 0) * … + (x.ofLp 1 - 0) * (x.ofLp 1 - 0) * Ng (s * t / (s + t)) (x - (s + t)⁻¹ • t • P) + (x.ofLp 2 - 0) * (x.ofLp 2 - 0) * Ng (s * t / (s + t)) (x - (s + t)⁻¹ • t • P)) = Ng s (x - P) * (x.ofLp 0 ^ 2 + x.ofLp 1 ^ 2 + x.ofLp 2 ^ 2) * (Real.pi * Ng t x) -/ linear_combination (-Real.pi*(x 0^2+x 1^2+x 2^2))*this
      --> ⊢ Real.pi * Ng (s + t) P * ∑ i, (s * t / (s + t) / 2 + (((s + t)⁻¹ • t • P).ofLp i - 0) * (((s + t)⁻¹ • t • P).ofLp i - 0)) = Real.pi * nrm (s + t) (‖P‖ ^ 2) * …
      · unfold Ng; congr 1; simp only [Fin.sum_univ_three, nsq, PiLp.smul_apply, smul_eq_mul]; field_simp; /-> ⊢ s * t * (s + t) + 2 * (t * P.ofLp 0 - (s + t) * 0) ^ 2 + (s * t * (s + t) + 2 * (t * P.ofLp 1 - (s + t) * 0) ^ 2) + (s * t * (s + t) + 2 * (t * P.ofLp 2 - (s + t) * 0) ^ 2) = (s + t - s) * (s * (s + t) * 3 + 2 * (s + t - s) * (P.ofLp 0 ^ 2 + P.ofLp 1 ^ 2 + P.ofLp 2 ^ 2)) -/ ring
    --> x : Space  ⊢ Ng s (x - P) * ‖x‖ ^ 2 * ‖x‖⁻¹ = Ng s (x - P) * ‖x‖
    · by_cases h : ‖x‖ = 0
      --> h : ‖x‖ = 0
      · simp [h]
      --> h : ¬‖x‖ = 0
      · field_simp
    --> ⊢ (s / 2 + ‖P‖ ^ 2) * phi0 s (‖P‖ ^ 2) + 2 * s * (Real.pi * s * nrm s (‖P‖ ^ 2)) - Real.pi * s ^ 2 * nrm s (‖P‖ ^ 2) = phi1 s (‖P‖ ^ 2) (phi0 s (‖P‖ ^ 2))
    · unfold phi1; /-> ⊢ … = (s / 2 + ‖P‖ ^ 2) * phi0 s (‖P‖ ^ 2) + s / √(Real.pi * s) * Real.exp (-‖P‖ ^ 2 / s) -/ linear_combination s*snrm hs (‖P‖^2)
lemma Ng_kr' (k : ℕ) {s : ℝ} (hs : 0 < s) (P Q : Space) : HI (fun x => Ng s (x-P) * kr k (x-Q)) (phi k s (‖P-Q‖^2)) :=
  ((Ng_kr k hs (P-Q)).shift Q).cg (by simp) rfl
lemma smoothing (k : ℕ) {s t : ℝ} (hs : 0 < s) (ht : 0 < t) (l : ℝ) (P Q : Space) :
    HI (fun y => Ng s (y-P) * phi k t (‖l•y-Q‖^2)) (phi k (l^2*s+t) (‖l•P-Q‖^2)) := by
  have b := Ng_kr' k (s := l^2*s+t) (by positivity) (l•P) Q
  --> b : HI (fun x => Ng (l ^ 2 * s + t) (x - l • P) * kr k (x - Q)) (phi k (l ^ 2 * s + t) (‖l • P - Q‖ ^ 2))
  obtain ⟨i, e⟩ := tonelli (μ := volume) (ν := volume) (fun z y : Space => Ng s (y-P) * (Ng t (z-l•y) * kr k (z-Q))) _
    (by unfold Function.uncurry; fun_prop) (.of_forall fun z => ⟨fun y => mul_nonneg (Ng_pos hs _).le (mul_nonneg (Ng_pos ht _).le (kr_nn _ _)),
      ((Ng_conv hs ht l P z).mul (kr k (z-Q))).cg (fun y => by rw [Ng_comm t]; ring) (by rw [Ng_comm]; ring)⟩) b.1
  --> i : Integrable (Function.uncurry fun z y => Ng s (y - P) * (Ng t (z - l • y) * kr k (z - Q))) (volume.prod volume)
  --> e : ∫ (y : Space) (x : Space), Ng s (y - P) * (Ng t (x - l • y) * kr k (x - Q)) = ∫ (x : Space), Ng (l ^ 2 * s + t) (x - l • P) * kr k (x - Q)
  have j := i.integral_prod_right
  --> j : Integrable (fun y => ∫ (x : Space), Function.uncurry (fun z y => Ng s (y - P) * (Ng t (z - l • y) * kr k (z - Q))) (x, y)) volume
  simp only [Function.uncurry, integral_const_mul, (Ng_kr' k ht _ Q).2] at e j
  --> e : ∫ (y : Space), Ng s (y - P) * phi k t (‖l • y - Q‖ ^ 2) = …
  --> j : Integrable (fun y => Ng s (y - P) * phi k t (‖l • y - Q‖ ^ 2)) volume
  exact ⟨j, e.trans b.2⟩

end
section
-- Gauss
structure Gs where
  (q s x y z : ℝ)
  pos : 0 < s
def Gs.P (g : Gs) : Space := !₂[g.x, g.y, g.z]
def Gs.fn (g : Gs) (x : Space) : ℝ := g.q * Ng g.s (x-g.P)
def Gs.ap {α} (g : Gs) (f : ℝ → ℝ → ℝ → ℝ → ℝ → α) : α := f g.q g.s g.x g.y g.z
def Gs.mul (g h : Gs) : Gs := ⟨h.ap (g.ap mulq), h.ap (g.ap muls), h.ap (g.ap mulx), h.ap (g.ap muly), h.ap (g.ap mulz),
  by have := g.pos; have := h.pos; unfold Gs.ap muls; /-> this✝ : 0 < g.s;  this : 0 < h.s  ⊢ 0 < g.s * h.s / (g.s + h.s) -/ positivity⟩
lemma d2_eq (x y z u v w : ℝ) : d2 x y z u v w = ‖(!₂[x,y,z] - !₂[u,v,w] : Space)‖^2 := by rw [nsq]; simp [d2]; /-> ⊢ (x - u) * (x - u) + (y - v) * (y - v) + (z - w) * (z - w) = (x - u) ^ 2 + (y - v) ^ 2 + (z - w) ^ 2 -/ ring
lemma Gs.mul_P (g h : Gs) : (g.mul h).P = (g.s+h.s)⁻¹•(h.s•g.P+g.s•h.P) := by
  ext d; /-> d : Fin 3  ⊢ (g.mul h).P.ofLp d = ((g.s + h.s)⁻¹ • (h.s • g.P + g.s • h.P)).ofLp d -/ fin_cases d <;> simp [Gs.P, Gs.mul, Gs.ap, mulx, muly, mulz] <;> ring
lemma Gs.mul_q (g h : Gs) : (g.mul h).q = g.q*h.q*Ng (g.s+h.s) (g.P-h.P) := by
  simp only [Gs.mul, Gs.ap, mulq, d2_eq]; /-> ⊢ g.q * h.q * nrm (g.s + h.s) (‖!₂[g.x, g.y, g.z] - !₂[h.x, h.y, h.z]‖ ^ 2) = … -/ rfl
lemma Gs.mul_s (g h : Gs) : (g.mul h).s = g.s*h.s/(g.s+h.s) := rfl
lemma Gs.mul_fn (g h : Gs) (x) : (g.mul h).fn x = g.fn x * h.fn x := by
  have := Ng_mul g.pos h.pos 1 g.P h.P x
  --> this : Ng g.s (x - g.P) * Ng h.s (1 • x - h.P) = Ng (1 ^ 2 * g.s + h.s) (1 • g.P - h.P) * Ng (g.s * h.s / (1 ^ 2 * g.s + h.s)) (x - (1 ^ 2 * g.s + h.s)⁻¹ • (h.s • g.P + (1 * g.s) • h.P))
  simp only [one_smul, one_pow, one_mul] at this
  --> this : Ng g.s (x - g.P) * Ng h.s (x - h.P) = Ng (g.s + h.s) (g.P - h.P) * Ng (g.s * h.s / (g.s + h.s)) (x - (g.s + h.s)⁻¹ • (h.s • g.P + g.s • h.P))
  simp only [Gs.fn, Gs.mul_P, Gs.mul_q, Gs.mul_s]; /-> ⊢ g.q * h.q * Ng (g.s + h.s) (g.P - h.P) * Ng (g.s * h.s / (g.s + h.s)) (x - (g.s + h.s)⁻¹ • (h.s • g.P + g.s • h.P)) = g.q * Ng g.s (x - g.P) * (h.q * Ng h.s (x - h.P)) -/ linear_combination -(g.q*h.q)*this
lemma Gs.hi (g : Gs) : HI g.fn g.q := ((Ng_HI g.pos g.P).mul g.q).cg (fun _ => rfl) (mul_one _)
def DA : NonUnitalSubalgebra ℝ (Space → ℝ) := (Submodule.span ℝ (Set.range Gs.fn)).toNonUnitalSubalgebra fun f g hf hg => by
  --> ⊢ f * g ∈ Submodule.span ℝ (Set.range Gs.fn)
  have := Submodule.mul_mem_mul hf hg
  --> this : f * g ∈ Submodule.span ℝ (Set.range Gs.fn) * Submodule.span ℝ (Set.range Gs.fn)
  rw [Submodule.span_mul_span] at this
  --> this : f * g ∈ Submodule.span ℝ (Set.range Gs.fn * Set.range Gs.fn)
  refine Submodule.span_mono ?_ this
  --> ⊢ Set.range Gs.fn * Set.range Gs.fn ⊆ Set.range Gs.fn
  rintro _ ⟨_, ⟨a, rfl⟩, _, ⟨b, rfl⟩, rfl⟩; /-> a b : Gs  ⊢ (fun x1 x2 => x1 * x2) a.fn b.fn ∈ Set.range Gs.fn -/ exact ⟨a.mul b, funext (a.mul_fn b)⟩
def 𝒟 : Type := DA
instance : NonUnitalCommRing 𝒟 := inferInstanceAs (NonUnitalCommRing DA)
instance : Module ℝ 𝒟 := inferInstanceAs (Module ℝ DA)
instance : IsScalarTower ℝ 𝒟 𝒟 := inferInstanceAs (IsScalarTower ℝ DA DA)
instance : SMulCommClass ℝ 𝒟 𝒟 := inferInstanceAs (SMulCommClass ℝ DA DA)
@[coe] def 𝒟.fn (f : 𝒟) : Space → ℝ := Subtype.val f
instance : CoeFun 𝒟 fun _ => Space → ℝ := ⟨𝒟.fn⟩
@[ext] lemma 𝒟.ext {f g : 𝒟} (h : ∀ x, f x = g x) : f = g := Subtype.ext (funext h)
@[simp] lemma D_add (f g : 𝒟) (x) : (f+g) x = f x + g x := rfl
@[simp] lemma D_sub (f g : 𝒟) (x) : (f-g) x = f x - g x := rfl
@[simp] lemma D_mul (f g : 𝒟) (x) : (f*g) x = f x * g x := rfl
@[simp] lemma D_smul (c : ℝ) (g : 𝒟) (x) : (c•g) x = c * g x := rfl
@[simp] lemma D_zero (x) : (0:𝒟) x = 0 := rfl
@[simp] lemma D_sum {ι} (s : Finset ι) (f : ι → 𝒟) (x) : (∑ i ∈ s, f i) x = ∑ i ∈ s, f i x := by
  induction s using Finset.cons_induction <;> simp [*]
def Gs.d (g : Gs) : 𝒟 := ⟨g.fn, Submodule.subset_span ⟨g, rfl⟩⟩
@[simp] lemma Gs.d_ap (g : Gs) : (g.d : Space → ℝ) = g.fn := rfl
lemma Gs.mul_d (g h : Gs) : g.d * h.d = (g.mul h).d := by ext x; /-> x : Space  ⊢ ↑(g.d * h.d) x = ↑(g.mul h).d x -/ simp [Gs.mul_fn]
lemma 𝒟.rep (f : 𝒟) : ∃ (n : ℕ) (g : Fin n → Gs), f = ∑ i, (g i).d := by
  obtain ⟨n, c, g, h⟩ := Submodule.mem_span_set'.1 (show f.fn ∈ Submodule.span ℝ (Set.range Gs.fn) from Subtype.prop f)
  --> n : ℕ;  c : Fin n → ℝ;  g : Fin n → ↑(Set.range Gs.fn);  h : ∑ i, c i • ↑(g i) = ↑f
  choose G hG using fun i => (g i).2
  --> G : Fin n → Gs;  hG : ∀ (i : Fin n), (G i).fn = ↑(g i)
  refine ⟨n, fun i => {G i with q := c i * (G i).q}, ?_⟩
  --> ⊢ f = ∑ i, ((fun i => let __src := G i; { q := c i * (G i).q, s := __src.s, x := __src.x, y := __src.y, z := __src.z, pos := ⋯ }) i).d
  ext x; rw [← h]; /-> x : Space  ⊢ (∑ i, c i • ↑(g i)) x = ↑(∑ i, …) x -/ simp [← hG, Gs.fn, Gs.P, mul_assoc]
@[elab_as_elim] lemma 𝒟.ind {p : 𝒟 → Prop} (g : ∀ g : Gs, p g.d) (add : ∀ f g, p f → p g → p (f+g)) (f : 𝒟) : p f := by
  obtain ⟨n, G, rfl⟩ := f.rep
  --> n : ℕ;  G : Fin n → Gs  ⊢ p (∑ i, (G i).d)
  refine sum_induction _ p add ?_ fun i _ => g _
  --> ⊢ p 0
  convert g ⟨0,1,0,0,0,one_pos⟩; ext x; /-> x : Space  ⊢ ↑0 x = ↑{ q := 0, s := 1, x := 0, y := 0, z := 0, pos := ⋯ }.d x -/ simp [Gs.fn]
@[fun_prop] lemma 𝒟.smooth (f : 𝒟) {n} : ContDiff ℝ n f.fn := by
  induction f using 𝒟.ind with
  --> g : Gs  ⊢ ContDiff ℝ n ↑g.d
  | g g => exact contDiff_const.mul ((((contDiff_id.sub contDiff_const).norm_sq ℝ).neg.div_const _).exp.div_const _)
  --> g : 𝒟;  a : ContDiff ℝ n ↑f;  b : ContDiff ℝ n ↑g  ⊢ ContDiff ℝ n ↑(f + g)
  | add f g a b => exact a.add b
@[fun_prop] lemma 𝒟.cont (f : 𝒟) : Continuous f.fn := (f.smooth (n := 0)).continuous
lemma 𝒟.diff (f : 𝒟) : Differentiable ℝ f.fn := (f.smooth (n := 1)).differentiable one_ne_zero
@[fun_prop] lemma Gs.cont (g : Gs) : Continuous g.fn := g.d.cont
lemma 𝒟.bdd (f : 𝒟) : ∃ C, ∀ x, ‖f x‖ ≤ C := by
  induction f using 𝒟.ind with
  | g g =>
    --> g : Gs  ⊢ ∃ C, ∀ (x : Space), ‖↑g.d x‖ ≤ C
    refine ⟨‖g.q‖*nrm g.s 0, fun x => ?_⟩
    --> x : Space  ⊢ ‖↑g.d x‖ ≤ ‖g.q‖ * nrm g.s 0
    have := g.pos
    --> this : 0 < g.s
    rw [Gs.d_ap, Gs.fn, norm_mul, Real.norm_of_nonneg (Ng_pos g.pos _).le]; unfold Ng nrm; gcongr; /-> ⊢ 0 ≤ ‖x - g.P‖ ^ 2 -/ positivity
  | add f g a b =>
    --> g : 𝒟;  a : ∃ C, ∀ (x : Space), ‖↑f x‖ ≤ C;  b : ∃ C, ∀ (x : Space), ‖↑g x‖ ≤ C
    --> ⊢ ∃ C, ∀ (x : Space), ‖↑(f + g) x‖ ≤ C
    obtain ⟨A, a⟩ := a; obtain ⟨B, b⟩ := b
    --> A : ℝ;  a : ∀ (x : Space), ‖↑f x‖ ≤ A;  B : ℝ;  b : ∀ (x : Space), ‖↑g x‖ ≤ B
    exact ⟨A+B, fun x => norm_add_le_of_le (a x) (b x)⟩
def Adm (k : Space → ℝ) : Prop := ∀ f : 𝒟, Integrable fun x => f x * k x
lemma Adm.of {k : Space → ℝ} (h : ∀ g : Gs, Integrable fun x => g.fn x * k x) : Adm k := fun f => by
  --> ⊢ Integrable (fun x => ↑f x * k x) volume
  induction f using 𝒟.ind with
  --> g : Gs  ⊢ Integrable (fun x => ↑g.d x * k x) volume
  | g g => exact h g
  --> g : 𝒟;  a : Integrable (fun x => ↑f x * k x) volume;  b : Integrable (fun x => ↑g x * k x) volume
  --> ⊢ Integrable (fun x => ↑(f + g) x * k x) volume
  | add f g a b => simp only [D_add, add_mul]; /-> ⊢ Integrable (fun x => ↑f x * k x + ↑g x * k x) volume -/ exact a.add b
lemma adm1 : Adm fun _ => 1 := .of fun g => by simpa using g.hi.1
lemma 𝒟.ible (f : 𝒟) : Integrable f.fn := by simpa using adm1 f
lemma Gs.kr_hi (g : Gs) (k Q) : HI (fun x => g.fn x * kr k (x-Q)) (g.q*phi k g.s (‖g.P-Q‖^2)) :=
  ((Ng_kr' k g.pos g.P Q).mul g.q).cg (fun x => (mul_assoc _ _ _).symm) rfl
lemma admk (k Q) : Adm fun x => kr k (x-Q) := .of fun g => (g.kr_hi k Q).1
abbrev BF := 𝒟 →ₗ[ℝ] 𝒟 →ₗ[ℝ] ℝ
def mkB {V X : Type*} [AddCommGroup V] [Module ℝ V] [MeasureSpace X] (F : V → V → X → ℝ) (hi : ∀ f g, Integrable (F f g))
    (h : ∀ f g h (c : ℝ) x, F (f+g) h x = F f h x + F g h x ∧ F (c•f) g x = c * F f g x ∧ F f (g+h) x = F f g x + F f h x ∧ F f (c•g) x = c * F f g x) : V →ₗ[ℝ] V →ₗ[ℝ] ℝ :=
  LinearMap.mk₂ ℝ (fun f g => ∫ x, F f g x)
    (fun f g k => by simp only [(h f g k 0 _).1]; /-> ⊢ ∫ (x : X), F f k x + F g k x = (∫ (x : X), F f k x) + ∫ (x : X), F g k x -/ exact integral_add (hi _ _) (hi _ _))
    (fun c f g => by simp only [(h f g g c _).2.1]; /-> ⊢ ∫ (x : X), c * F f g x = c • ∫ (x : X), F f g x -/ exact integral_const_mul _ _)
    (fun f g k => by simp only [(h f g k 0 _).2.2.1]; /-> ⊢ ∫ (x : X), F f g x + F f k x = (∫ (x : X), F f g x) + ∫ (x : X), F f k x -/ exact integral_add (hi _ _) (hi _ _))
    (fun c f g => by simp only [(h f g g c _).2.2.2]; exact integral_const_mul _ _)
def Sb : BF := mkB (fun (f g : 𝒟) x => f x * g x) (fun f g => (f*g).ible) (by intros; simp only [D_add, D_smul]; /-> f✝ g✝ h✝ : 𝒟;  c✝ : ℝ;  x✝ : Space  ⊢ (↑f✝ x✝ + ↑g✝ x✝) * ↑h✝ x✝ = ↑f✝ x✝ * ↑h✝ x✝ + ↑g✝ x✝ * ↑h✝ x✝ ∧ c✝ * ↑f✝ x✝ * ↑g✝ x✝ = c✝ * (↑f✝ x✝ * ↑g✝ x✝) ∧ ↑f✝ x✝ * (↑g✝ x✝ + ↑h✝ x✝) = ↑f✝ x✝ * ↑g✝ x✝ + ↑f✝ x✝ * ↑h✝ x✝ ∧ ↑f✝ x✝ * (c✝ * ↑g✝ x✝) = c✝ * (↑f✝ x✝ * ↑g✝ x✝) -/ grind)
def Kb (k : ℕ) (Q : Space) : BF := mkB (fun (f g : 𝒟) x => f x * g x * kr k (x-Q)) (fun f g => admk k Q (f*g)) (by intros; simp only [D_add, D_smul]; /-> f✝ g✝ h✝ : 𝒟;  c✝ : ℝ  ⊢ (↑f✝ x✝ + ↑g✝ x✝) * ↑h✝ x✝ * kr k (x✝ - Q) = ↑f✝ x✝ * ↑h✝ x✝ * kr k (x✝ - Q) + ↑g✝ x✝ * ↑h✝ x✝ * kr k (x✝ - Q) ∧ c✝ * ↑f✝ x✝ * ↑g✝ x✝ * kr k (x✝ - Q) = c✝ * (↑f✝ x✝ * ↑g✝ x✝ * kr k (x✝ - Q)) ∧ ↑f✝ x✝ * (↑g✝ x✝ + ↑h✝ x✝) * kr k (x✝ - Q) = ↑f✝ x✝ * ↑g✝ x✝ * kr k (x✝ - Q) + ↑f✝ x✝ * ↑h✝ x✝ * kr k (x✝ - Q) ∧ ↑f✝ x✝ * (c✝ * ↑g✝ x✝) * kr k (x✝ - Q) = c✝ * (↑f✝ x✝ * ↑g✝ x✝ * kr k (x✝ - Q)) -/ grind)
lemma Sb_hi (f g : 𝒟) : HI (fun x => f x * g x) (Sb f g) := ⟨(f*g).ible, rfl⟩
lemma Kb_hi (k Q) (f g : 𝒟) : HI (fun x => f x * g x * kr k (x-Q)) (Kb k Q f g) := ⟨admk k Q (f*g), rfl⟩
lemma Sb_comm (f g) : Sb f g = Sb g f := (Sb_hi f g).eq (Sb_hi g f) fun x => mul_comm _ _
lemma Sb_cg {f g f' g' : 𝒟} (h : ∀ x, f x * g x = f' x * g' x) : Sb f g = Sb f' g' := (Sb_hi _ _).eq (Sb_hi _ _) h
lemma Kb_cg {k Q} {f g f' g' : 𝒟} (h : ∀ x, f x * g x = f' x * g' x) : Kb k Q f g = Kb k Q f' g' := (Kb_hi ..).eq (Kb_hi ..) fun x => by rw [h]
lemma Sb_nn (f) : 0 ≤ Sb f f := (Sb_hi f f).nn fun x => mul_self_nonneg _
lemma Sb_g (g h : Gs) : Sb g.d h.d = (g.mul h).q := ((g.mul h).hi.eq (Sb_hi g.d h.d) (g.mul_fn h)).symm
lemma Kb_g (k) (x y z : ℝ) (g h : Gs) : Kb k !₂[x,y,z] g.d h.d = h.ap (g.ap (pot2 k)) x y z := by
  rw [(Kb_hi ..).eq ((g.mul h).kr_hi k !₂[x,y,z]) (by simp [Gs.mul_fn]), Gs.P, ← d2_eq]; /-> ⊢ (g.mul h).q * phi k (g.mul h).s (d2 (g.mul h).x (g.mul h).y (g.mul h).z x y z) = h.ap (g.ap (pot2 k)) x y z -/ rfl
lemma Gs.cou_hi (k) (g h : Gs) : HI (fun p : Space × Space => g.fn p.1 * h.fn p.2 * kr k (p.1-p.2)) (g.q*h.q*phi k (g.s+h.s) (‖g.P-h.P‖^2)) := by
  have b := smoothing k g.pos h.pos 1 g.P h.P
  --> b : HI (fun y => Ng g.s (y - g.P) * phi k h.s (‖1 • y - h.P‖ ^ 2)) (phi k (1 ^ 2 * g.s + h.s) (‖1 • g.P - h.P‖ ^ 2))
  simp only [one_smul, one_pow, one_mul] at b
  --> b : HI (fun y => Ng g.s (y - g.P) * phi k h.s (‖y - h.P‖ ^ 2)) (phi k (g.s + h.s) (‖g.P - h.P‖ ^ 2))
  obtain ⟨i, e⟩ := tonelli (μ := volume) (ν := volume) (fun x y : Space => Ng g.s (x-g.P) * (Ng h.s (y-h.P) * kr k (y-x))) _
    (by unfold Function.uncurry; fun_prop) (.of_forall fun x => ⟨fun y => mul_nonneg (Ng_pos g.pos _).le (mul_nonneg (Ng_pos h.pos _).le (kr_nn _ _)),
      ((Ng_kr' k h.pos h.P x).mul _).cg (fun y => rfl) (by rw [norm_sub_rev])⟩) b.1
  --> i : Integrable (Function.uncurry fun x y => Ng g.s (x - g.P) * (Ng h.s (y - h.P) * kr k (y - x))) (volume.prod volume)
  --> e : ∫ (y : Space) (x : Space), Ng g.s (x - g.P) * (Ng h.s (y - h.P) * kr k (y - x)) = ∫ (x : Space), Ng g.s (x - g.P) * phi k h.s (‖x - h.P‖ ^ 2)
  exact (HI.mul (X := Space × Space) ⟨i, (integral_prod_symm _ i).trans (e.trans b.2)⟩ (g.q*h.q)).cg (fun p => by simp only [Function.uncurry, Gs.fn, kr_comm k p.1]; ring) rfl
lemma cou_ible (k) (f g : 𝒟) : Integrable fun p : Space × Space => f p.1 * g p.2 * kr k (p.1-p.2) := by
  induction f using 𝒟.ind with
  --> f : Gs  ⊢ Integrable (fun p => ↑f.d p.1 * ↑g p.2 * kr k (p.1 - p.2)) volume
  | g f => induction g using 𝒟.ind with
    --> g : Gs  ⊢ Integrable (fun p => ↑f.d p.1 * ↑g.d p.2 * kr k (p.1 - p.2)) volume
    | g g => exact (f.cou_hi k g).1
    --> f : 𝒟;  a : Integrable (fun p => ↑f✝.d p.1 * ↑f p.2 * kr k (p.1 - p.2)) volume
    --> b : Integrable (fun p => ↑f✝.d p.1 * ↑g p.2 * kr k (p.1 - p.2)) volume
    --> ⊢ Integrable (fun p => ↑f✝.d p.1 * ↑(f + g) p.2 * kr k (p.1 - p.2)) volume
    | add f g a b => simp only [D_add, add_mul, mul_add]; /-> ⊢ Integrable (fun p => ↑f✝.d p.1 * ↑f p.2 * kr k (p.1 - p.2) + ↑f✝.d p.1 * ↑g p.2 * kr k (p.1 - p.2)) volume -/ exact a.add b
  --> a : Integrable (fun p => ↑f p.1 * ↑g✝ p.2 * kr k (p.1 - p.2)) volume
  --> b : Integrable (fun p => ↑g p.1 * ↑g✝ p.2 * kr k (p.1 - p.2)) volume
  --> ⊢ Integrable (fun p => ↑(f + g) p.1 * ↑g✝ p.2 * kr k (p.1 - p.2)) volume
  | add f g a b => simp only [D_add, add_mul]; /-> ⊢ Integrable (fun p => ↑f p.1 * ↑g✝ p.2 * kr k (p.1 - p.2) + ↑g p.1 * ↑g✝ p.2 * kr k (p.1 - p.2)) volume -/ exact a.add b
def Cb (k : ℕ) : BF := mkB _ (cou_ible k) (by intros; simp only [D_add, D_smul]; /-> f✝ g✝ h✝ : 𝒟;  c✝ : ℝ;  x✝ : Space × Space  ⊢ (long) -/ grind)
lemma Cb_hi (k) (f g : 𝒟) : HI (fun p : Space × Space => f p.1 * g p.2 * kr k (p.1-p.2)) (Cb k f g) := ⟨cou_ible k f g, rfl⟩
lemma Cb_g' (k) (g h : Gs) : Cb k g.d h.d = g.q*h.q*phi k (g.s+h.s) (‖g.P-h.P‖^2) := (g.cou_hi k h).2
lemma Cb_g (k) (g h : Gs) : Cb k g.d h.d = h.ap (g.ap (cou k)) := by rw [Cb_g', Gs.P, Gs.P, ← d2_eq]; /-> ⊢ g.q * h.q * phi k (g.s + h.s) (d2 g.x g.y g.z h.x h.y h.z) = h.ap (g.ap (cou k)) -/ rfl
lemma BF.symm_of (B : BF) (h : ∀ g h : Gs, B g.d h.d = B h.d g.d) (f g) : B f g = B g f := by
  induction f using 𝒟.ind with
  --> f : Gs  ⊢ (B f.d) g = (B g) f.d
  | g f => induction g using 𝒟.ind with
    --> g : Gs  ⊢ (B f.d) g.d = (B g.d) f.d
    | g g => exact h _ _
    --> f : 𝒟;  a : (B f✝.d) f = (B f) f✝.d;  b : (B f✝.d) g = (B g) f✝.d
    --> ⊢ (B f✝.d) (f + g) = (B (f + g)) f✝.d
    | add f g a b => simp [a, b]
  --> a : (B f) g✝ = (B g✝) f;  b : (B g) g✝ = (B g✝) g  ⊢ (B (f + g)) g✝ = (B g✝) (f + g)
  | add f g a b => simp [a, b]
lemma Cb_comm (k f g) : Cb k f g = Cb k g f := BF.symm_of _ (fun g h => by rw [Cb_g', Cb_g', norm_sub_rev, add_comm, mul_comm g.q]) _ _
def ev (d : Fin 3) : Space := EuclideanSpace.single d 1
def pd (d : Fin 3) (f : 𝒟) (x : Space) : ℝ := fderiv ℝ f.fn x (ev d)
@[fun_prop] lemma pd_cont (d f) : Continuous (pd d f) := ((f.smooth (n := 1)).continuous_fderiv one_ne_zero).clm_apply continuous_const
lemma pd_add (d f g x) : pd d (f+g) x = pd d f x + pd d g x := congrArg (· (ev d)) (fderiv_add (f.diff x) (g.diff x))
lemma pd_smul (d) (c : ℝ) (f x) : pd d (c•f) x = c * pd d f x := congrArg (· (ev d)) (fderiv_const_smul (f.diff x) c)
lemma pd_sum {ι} (s : Finset ι) (f : ι → 𝒟) (d x) : pd d (∑ i ∈ s, f i) x = ∑ i ∈ s, pd d (f i) x :=
  map_sum (AddMonoidHom.mk' (pd d · x) fun f g => pd_add d f g x) f s
lemma pd_g (d) (g : Gs) (x) : pd d g.d x = -2/g.s*(x d-g.P d)*g.fn x := by
  have a := ((((hasDerivAt_id' (‖x-g.P‖^2)).fun_neg.div_const g.s).exp.div_const (√(Real.pi*g.s)^3)).const_mul g.q)
  --> a : HasDerivAt (fun y => g.q * (Real.exp (-y / g.s) / √(Real.pi * g.s) ^ 3)) (g.q * (Real.exp (-‖x - g.P‖ ^ 2 / g.s) * (-1 / g.s) / √(Real.pi * g.s) ^ 3)) (‖x - g.P‖ ^ 2)
  have : HasFDerivAt g.fn _ x := (a.comp_hasFDerivAt x ((hasFDerivAt_id x).sub_const g.P).norm_sq :)
  --> this : HasFDerivAt g.fn ((g.q * (Real.exp (-‖x - g.P‖ ^ 2 / g.s) * (-1 / g.s) / √(Real.pi * g.s) ^ 3)) • 2 • (innerSL ℝ) (id x - g.P) ∘SL ContinuousLinearMap.id ℝ Space) x
  rw [pd, Gs.d_ap, this.fderiv]; simp [ev, EuclideanSpace.inner_single_right, Gs.fn, Ng, nrm]; /-> ⊢ g.q * (Real.exp (-‖x - g.P‖ ^ 2 / g.s) * (-1 / g.s) / √(Real.pi * g.s) ^ 3) * (2 * (x.ofLp d - g.P.ofLp d)) = -2 / g.s * (x.ofLp d - g.P.ofLp d) * (g.q * (Real.exp (-‖x - g.P‖ ^ 2 / g.s) / √(Real.pi * g.s) ^ 3)) -/ ring
lemma pd_hi (d) (g h : Gs) : HI (fun x => pd d g.d x * pd d h.d x) (4/(g.s*h.s)*(g.mul h).q*((g.mul h).s/2+((g.mul h).P d-g.P d)*((g.mul h).P d-h.P d))) := by
  refine ((Ng_mom (g.mul h).pos _ d _ _).mul _).cg (fun x => ?_) rfl
  --> x : Space
  --> ⊢ 4 / (g.s * h.s) * (g.mul h).q * ((x.ofLp d - g.P.ofLp d) * (x.ofLp d - h.P.ofLp d) * Ng (g.mul h).s (x - (g.mul h).P)) = pd d g.d x * pd d h.d x
  have := g.mul_fn h x
  --> this : (g.mul h).fn x = g.fn x * h.fn x
  rw [Gs.fn] at this
  --> this : (g.mul h).q * Ng (g.mul h).s (x - (g.mul h).P) = g.fn x * h.fn x
  rw [pd_g, pd_g]; /-> ⊢ … = -2 / g.s * (x.ofLp d - g.P.ofLp d) * g.fn x * (-2 / h.s * (x.ofLp d - h.P.ofLp d) * h.fn x) -/ linear_combination 4/(g.s*h.s)*(x d-g.P d)*(x d-h.P d)*this
lemma pd_ible (d f g) : Integrable fun x => pd d f x * pd d g x := by
  induction f using 𝒟.ind with
  --> f : Gs  ⊢ Integrable (fun x => pd d f.d x * pd d g x) volume
  | g f => induction g using 𝒟.ind with
    --> g : Gs  ⊢ Integrable (fun x => pd d f.d x * pd d g.d x) volume
    | g g => exact (pd_hi d f g).1
    --> f : 𝒟;  a : Integrable (fun x => pd d f✝.d x * pd d f x) volume
    --> b : Integrable (fun x => pd d f✝.d x * pd d g x) volume
    --> ⊢ Integrable (fun x => pd d f✝.d x * pd d (f + g) x) volume
    | add f g a b => simp only [pd_add, mul_add]; /-> ⊢ Integrable (fun x => pd d f✝.d x * pd d f x + pd d f✝.d x * pd d g x) volume -/ exact a.add b
  --> a : Integrable (fun x => pd d f x * pd d g✝ x) volume
  --> b : Integrable (fun x => pd d g x * pd d g✝ x) volume
  --> ⊢ Integrable (fun x => pd d (f + g) x * pd d g✝ x) volume
  | add f g a b => simp only [pd_add, add_mul]; /-> ⊢ Integrable (fun x => pd d f x * pd d g✝ x + pd d g x * pd d g✝ x) volume -/ exact a.add b
def Tb : BF := mkB (fun f g x => 1/2*∑ d, pd d f x * pd d g x) (fun f g => (integrable_finset_sum _ fun d _ => pd_ible d f g).const_mul _)
  (by intros; simp only [pd_add, pd_smul, Fin.sum_univ_three]; /-> f✝ g✝ h✝ : 𝒟;  c✝ : ℝ;  x✝ : Space  ⊢ (long) -/ grind)
lemma Tb_hi (f g) : HI (fun x => 1/2*∑ d, pd d f x * pd d g x) (Tb f g) := ⟨(integrable_finset_sum _ fun d _ => pd_ible d f g).const_mul _, rfl⟩
lemma Tb_comm (f g) : Tb f g = Tb g f := (Tb_hi f g).eq (Tb_hi g f) fun x => by simp [mul_comm]
lemma Tb_nn (f) : 0 ≤ Tb f f := (Tb_hi f f).nn fun x => by simp only [← sq]; /-> ⊢ 0 ≤ 1 / 2 * ∑ x_1, pd x_1 f x ^ 2 -/ positivity
lemma Tb_g (g h : Gs) : Tb g.d h.d = h.ap (g.ap kin) := by
  rw [(Tb_hi _ _).eq ((HI.sum univ fun d _ => pd_hi d g h).mul (1/2)) fun _ => rfl]
  --> ⊢ 1 / 2 * ∑ i, 4 / (g.s * h.s) * (g.mul h).q * ((g.mul h).s / 2 + ((g.mul h).P.ofLp i - g.P.ofLp i) * ((g.mul h).P.ofLp i - h.P.ofLp i)) = h.ap (g.ap kin)
  have := g.pos; have := h.pos
  --> this✝ : 0 < g.s;  this : 0 < h.s
  simp [Fin.sum_univ_three, Gs.P, Gs.mul, Gs.ap, kin, muls, mulx, muly, mulz, d2]; field_simp; ring
lemma 𝒟.l2 (f : 𝒟) : MemLp f.fn 2 := (memLp_two_iff_integrable_sq f.cont.aestronglyMeasurable).2 (by simpa only [sq] using (Sb_hi f f).1)
lemma pd_l2 (d f) : MemLp (pd d f) 2 := (memLp_two_iff_integrable_sq (pd_cont d f).aestronglyMeasurable).2 (by simpa only [sq] using pd_ible d f f)

end
section
-- Span
section
variable {E : Type*} [NormedAddCommGroup E] [NormedSpace ℝ E] [FiniteDimensional ℝ E] [MeasureSpace E] [BorelSpace E] [(volume : Measure E).IsAddHaarMeasure]
lemma ibp0 (f g : E → ℝ) (v : E) (h : ∀ x, HasDerivAt (fun t : ℝ => f (x+t•v)) (g x) 0) (hf : Integrable f) (hg : Integrable g) : HI g 0 := …  -- left out, as it's much like another proof
lemma hardy_eps (L : E →L[ℝ] Space) (Q : Space) (v : Fin 3 → E) (hv : ∀ d, L (v d) = ev d) (f : E → ℝ) (hf : Differentiable ℝ f)
    (h2 : MemLp f 2) (hd : ∀ d, MemLp (fun x => fderiv ℝ f x (v d)) 2) {e : ℝ} (he : 0 < e) :
    Integrable (fun x => ‖L x-Q‖^2/(‖L x-Q‖^2+e)^2 * f x^2) ∧ ∫ x, ‖L x-Q‖^2/(‖L x-Q‖^2+e)^2 * f x^2 ≤ ∑ d, 4*∫ x, fderiv ℝ f x (v d)^2 := by
  have i0 {g : E → ℝ} (h : Integrable g) : Integrable fun x => 1/(‖L x-Q‖^2+e) * g x :=
    h.bdd_mul (c := 1/e) (Measurable.aestronglyMeasurable (by fun_prop)) (.of_forall fun x => by
      --> g : E → ℝ;  h : Integrable g volume;  x : E  ⊢ ‖1 / (‖L x - Q‖ ^ 2 + e)‖ ≤ 1 / e
      rw [Real.norm_of_nonneg (by positivity)]; gcongr; /-> ⊢ e ≤ ‖L x - Q‖ ^ 2 + e -/ simp)
  have i1 (d) {g : E → ℝ} (h : Integrable g) : Integrable fun x => (L x-Q) d/(‖L x-Q‖^2+e) * g x :=
    h.bdd_mul (c := 1+1/e) (Measurable.aestronglyMeasurable (by fun_prop)) (.of_forall fun x => by
      --> d : Fin 3;  g : E → ℝ;  h : Integrable g volume;  x : E
      --> ⊢ ‖(L x - Q).ofLp d / (‖L x - Q‖ ^ 2 + e)‖ ≤ 1 + 1 / e
      generalize L x-Q = z
      --> z : Space  ⊢ ‖z.ofLp d / (‖z‖ ^ 2 + e)‖ ≤ 1 + 1 / e
      rw [norm_div, Real.norm_of_nonneg (r := _+e) (by positivity), div_le_iff₀ (by positivity)]
      --> ⊢ ‖z.ofLp d‖ ≤ (1 + 1 / e) * (‖z‖ ^ 2 + e)
      have := PiLp.norm_apply_le z d
      --> this : ‖z.ofLp d‖ ≤ ‖z‖
      have : 1/e*e = 1 := by field_simp
      have : 0 ≤ 1/e*‖z‖^2 := by positivity
      nlinarith [sq_nonneg (‖z‖-1)])
  have I := h2.integrable_sq
  --> I : Integrable (fun x => f x ^ 2) volume
  have k (d) := ibp0 _ _ (v d) (fun x => by
    --> d : Fin 3;  x : E
    --> ⊢ HasDerivAt (fun t => (L (x + t • v d) - Q).ofLp d / (‖L (x + t • v d) - Q‖ ^ 2 + e) * f (x + t • v d) ^ 2) ((((fun x => 1 / (‖L x - Q‖ ^ 2 + e) * f x ^ 2) - fun x => 2 * ((L x - Q).ofLp d / (‖L x - Q‖ ^ 2 + e) * ((L x - Q).ofLp d / (‖L x - Q‖ ^ 2 + e) * f x ^ 2))) + fun x => 2 * ((L x - Q).ofLp d / (‖L x - Q‖ ^ 2 + e) * (f * fun x => (fderiv ℝ f x) (v d)) x)) x) 0
    have a : HasDerivAt (fun t : ℝ => L x-Q+t•ev d) _ 0 := ((hasDerivAt_id' (0:ℝ)).smul_const (ev d)).const_add (L x-Q)
    --> a : HasDerivAt (fun t => L x - Q + t • ev d) (1 • ev d) 0
    have b : HasDerivAt (fun t : ℝ => f (x+t•v d)) _ 0 := (hf x).hasFDerivAt.hasLineDerivAt (v d)
    --> b : HasDerivAt (fun t => f (x + t • v d)) ((fderiv ℝ f x) (v d)) 0
    have c := (((hasDerivAt_id' (0:ℝ)).const_add ((L x-Q) d)).fun_div (a.norm_sq.add_const e) (by positivity)).fun_mul (b.fun_pow 2)
    --> c : HasDerivAt (fun i => ((L x - Q).ofLp d + i) / (‖L x - Q + i • ev d‖ ^ 2 + e) * f (x + i • v d) ^ 2) ((1 * (‖L x - Q + 0 • ev d‖ ^ 2 + e) - ((L x - Q).ofLp d + 0) * (2 * inner ℝ (L x - Q + 0 • ev d) (1 • ev d))) / (‖L x - Q + 0 • ev d‖ ^ 2 + e) ^ 2 * f (x + 0 • v d) ^ 2 + ((L x - Q).ofLp d + 0) / (‖L x - Q + 0 • ev d‖ ^ 2 + e) * (↑2 * f (x + 0 • v d) ^ (2 - 1) * (fderiv ℝ f x) (v d))) 0
    refine (c.congr_deriv ?_).congr_of_eventuallyEq (.of_forall fun t => ?_)
    --> ⊢ (1 * (‖L x - Q + 0 • ev d‖ ^ 2 + e) - ((L x - Q).ofLp d + 0) * (2 * inner ℝ (L x - Q + 0 • ev d) (1 • ev d))) / (‖L x - Q + 0 • ev d‖ ^ 2 + e) ^ 2 * f (x + 0 • v d) ^ 2 + ((L x - Q).ofLp d + 0) / (‖L x - Q + 0 • ev d‖ ^ 2 + e) * (↑2 * f (x + 0 • v d) ^ (2 - 1) * (fderiv ℝ f x) (v d)) = … x
    · simp [ev, EuclideanSpace.inner_single_right]; field_simp
    --> t : ℝ
    --> ⊢ … t = (fun i => ((L x - Q).ofLp d + i) / (‖L x - Q + i • ev d‖ ^ 2 + e) * f (x + i • v d) ^ 2) t
    · simp only [map_add, map_smul, hv, add_sub_right_comm]; /-> ⊢ (L x - Q + t • ev d).ofLp d / (‖L x - Q + t • ev d‖ ^ 2 + e) * f (x + t • v d) ^ 2 = ((L x - Q).ofLp d + t) / (‖L x - Q + t • ev d‖ ^ 2 + e) * f (x + t • v d) ^ 2 -/ simp [ev])
    (i1 d I) (((i0 I).sub ((i1 d (i1 d I)).const_mul 2)).add ((i1 d (h2.integrable_mul (hd d))).const_mul 2))
  --> k : ∀ (d : Fin 3), HI (((fun x => 1 / (‖L x - Q‖ ^ 2 + e) * f x ^ 2) - fun x => 2 * ((L x - Q).ofLp d / (‖L x - Q‖ ^ 2 + e) * ((L x - Q).ofLp d / (‖L x - Q‖ ^ 2 + e) * f x ^ 2))) + fun x => 2 * ((L x - Q).ofLp d / (‖L x - Q‖ ^ 2 + e) * (f * fun x => (fderiv ℝ f x) (v d)) x)) 0
  have J : Integrable (fun x => ‖L x-Q‖^2/(‖L x-Q‖^2+e)^2 * f x^2) := by
    refine (integrable_finset_sum univ fun d _ => i1 d (i1 d I)).congr (.of_forall fun x => ?_)
    --> x : E
    --> ⊢ (fun a => ∑ i, (L a - Q).ofLp i / (‖L a - Q‖ ^ 2 + e) * ((L a - Q).ofLp i / (‖L a - Q‖ ^ 2 + e) * f a ^ 2)) x = … x
    beta_reduce; generalize ‖L x-Q‖^2+e = D; rw [nsq, Fin.sum_univ_three]; /-> D : ℝ  ⊢ (L x - Q).ofLp 0 / D * ((L x - Q).ofLp 0 / D * f x ^ 2) + (L x - Q).ofLp 1 / D * ((L x - Q).ofLp 1 / D * f x ^ 2) + (L x - Q).ofLp 2 / D * ((L x - Q).ofLp 2 / D * f x ^ 2) = ((L x - Q).ofLp 0 ^ 2 + (L x - Q).ofLp 1 ^ 2 + (L x - Q).ofLp 2 ^ 2) / D ^ 2 * f x ^ 2 -/ ring
  refine ⟨J, ?_⟩
  --> ⊢ ∫ (x : E), ‖L x - Q‖ ^ 2 / (‖L x - Q‖ ^ 2 + e) ^ 2 * f x ^ 2 ≤ ∑ d, 4 * ∫ (x : E), (fderiv ℝ f x) (v d) ^ 2
  refine ((HI.of J).le (HI.sum univ fun d _ => ((HI.of (hd d).integrable_sq).mul 4).add ((k d).mul 2)) fun x => ?_).trans (by simp)
  --> x : E
  --> ⊢ … ≤ ∑ i, (4 * (fderiv ℝ f x) (v i) ^ 2 + 2 * (((fun x => 1 / (‖L x - Q‖ ^ 2 + e) * f x ^ 2) - fun x => 2 * ((L x - Q).ofLp i / (‖L x - Q‖ ^ 2 + e) * ((L x - Q).ofLp i / (‖L x - Q‖ ^ 2 + e) * f x ^ 2))) + fun x => 2 * ((L x - Q).ofLp i / (‖L x - Q‖ ^ 2 + e) * (f * fun x => (fderiv ℝ f x) (v i)) x)) x)
  simp only [Pi.add_apply, Pi.sub_apply, Pi.mul_apply, Fin.sum_univ_three]
  generalize L x-Q = z
  --> z : Space  ⊢ (long)
  have : ‖z‖^2/(‖z‖^2+e)^2 * f x^2 ≤ 1/(‖z‖^2+e) * f x^2 := by gcongr ?_ * _; field_simp; /-> ⊢ ‖z‖ ^ 2 ≤ ‖z‖ ^ 2 + e -/ linarith
  generalize ‖z‖^2+e = D at *
  --> D : ℝ;  this : ‖z‖ ^ 2 / D ^ 2 * f x ^ 2 ≤ 1 / D * f x ^ 2  ⊢ (long)
  rw [nsq] at *
  --> this : (z.ofLp 0 ^ 2 + z.ofLp 1 ^ 2 + z.ofLp 2 ^ 2) / D ^ 2 * f x ^ 2 ≤ 1 / D * f x ^ 2  ⊢ (long)
  have s (d) := sq_nonneg (2*fderiv ℝ f x (v d)+z d/D*f x)
  --> s : ∀ (d : Fin 3), 0 ≤ (2 * (fderiv ℝ f x) (v d) + z.ofLp d / D * f x) ^ 2  ⊢ (long)
  linear_combination 6*this+s 0+s 1+s 2
lemma hardy (L : E →L[ℝ] Space) (Q : Space) (v : Fin 3 → E) (hv : ∀ d, L (v d) = ev d) (f : E → ℝ) (hf : Differentiable ℝ f)
    (h2 : MemLp f 2) (hd : ∀ d, MemLp (fun x => fderiv ℝ f x (v d)) 2) :
    Integrable (fun x => (‖L x-Q‖^2)⁻¹ * f x^2) ∧ ∫ x, (‖L x-Q‖^2)⁻¹ * f x^2 ≤ ∑ d, 4*∫ x, fderiv ℝ f x (v d)^2 := by
  have H (n : ℕ) := hardy_eps L Q v hv f hf h2 hd (e := 1/(n+1)) (by positivity)
  --> H : ∀ (n : ℕ), Integrable (fun x => ‖L x - Q‖ ^ 2 / (‖L x - Q‖ ^ 2 + 1 / (↑n + 1)) ^ 2 * f x ^ 2) volume ∧ ∫ (x : E), ‖L x - Q‖ ^ 2 / (‖L x - Q‖ ^ 2 + 1 / (↑n + 1)) ^ 2 * f x ^ 2 ≤ ∑ d, 4 * ∫ (x : E), (fderiv ℝ f x) (v d) ^ 2
  have c := hf.continuous
  --> c : Continuous[PseudoMetricSpace.toUniformSpace.toTopologicalSpace, _] f
  have T (x) : Tendsto (fun n : ℕ => ‖L x-Q‖^2/(‖L x-Q‖^2+1/(n+1))^2 * f x^2) atTop (𝓝 ((‖L x-Q‖^2)⁻¹ * f x^2)) := by
    generalize ‖L x-Q‖^2 = r
    --> r : ℝ  ⊢ Tendsto (fun n => r / (r + 1 / (↑n + 1)) ^ 2 * f x ^ 2) atTop (𝓝 (r⁻¹ * f x ^ 2))
    by_cases h : r = 0
    --> h : r = 0
    · simp [h]
    --> h : ¬r = 0
    refine .mul_const _ ?_
    --> ⊢ Tendsto (fun n => r / (r + 1 / (↑n + 1)) ^ 2) atTop (𝓝 r⁻¹)
    rw [show r⁻¹ = r/(r+0)^2 by grind]
    --> ⊢ Tendsto (fun n => r / (r + 1 / (↑n + 1)) ^ 2) atTop (𝓝 (r / (r + 0) ^ 2))
    exact tendsto_const_nhds.div ((tendsto_one_div_add_atTop_nhds_zero_nat.const_add r).pow 2) (by simpa)
  have B : ∫⁻ x, .ofReal ((‖L x-Q‖^2)⁻¹ * f x^2) ≤ .ofReal (∑ d, 4*∫ x, fderiv ℝ f x (v d)^2) := by
    simp_rw [← fun x => (ENNReal.tendsto_ofReal (T x)).liminf_eq]
    --> ⊢ ∫⁻ (x : E), liminf (fun a => ENNReal.ofReal (‖L x - Q‖ ^ 2 / (‖L x - Q‖ ^ 2 + 1 / (↑a + 1)) ^ 2 * f x ^ 2)) atTop ≤ …
    refine (lintegral_liminf_le (by fun_prop)).trans (liminf_le_of_frequently_le' (.of_forall fun n => ?_))
    --> n : ℕ
    --> ⊢ ∫⁻ (a : E), ENNReal.ofReal (‖L a - Q‖ ^ 2 / (‖L a - Q‖ ^ 2 + 1 / (↑n + 1)) ^ 2 * f a ^ 2) ≤ …
    rw [← ofReal_integral_eq_lintegral_ofReal (H n).1 (.of_forall fun x => by simp only [Pi.zero_apply]; /-> x : E  ⊢ 0 ≤ ‖L x - Q‖ ^ 2 / (‖L x - Q‖ ^ 2 + 1 / (↑n + 1)) ^ 2 * f x ^ 2 -/ positivity)]
    --> ⊢ ENNReal.ofReal (∫ (x : E), ‖L x - Q‖ ^ 2 / (‖L x - Q‖ ^ 2 + 1 / (↑n + 1)) ^ 2 * f x ^ 2) ≤ …
    exact ENNReal.ofReal_le_ofReal (H n).2
  have p : 0 ≤ᵐ[volume] fun x => (‖L x-Q‖^2)⁻¹ * f x^2 := .of_forall fun x => by simp only [Pi.zero_apply]; /-> x : E  ⊢ 0 ≤ (‖L x - Q‖ ^ 2)⁻¹ * f x ^ 2 -/ positivity
  have I : Integrable (fun x => (‖L x-Q‖^2)⁻¹ * f x^2) := ⟨Measurable.aestronglyMeasurable (by fun_prop), (hasFiniteIntegral_iff_ofReal p).2 (B.trans_lt ENNReal.ofReal_lt_top)⟩
  rw [← ofReal_integral_eq_lintegral_ofReal I p, ENNReal.ofReal_le_ofReal_iff (by positivity)] at B
  --> B : ∫ (x : E), (‖L x - Q‖ ^ 2)⁻¹ * f x ^ 2 ≤ ∑ d, 4 * ∫ (x : E), (fderiv ℝ f x) (v d) ^ 2
  exact ⟨I, B⟩
end
lemma hardy1 (Q : Space) (f : 𝒟) : ∃ u, HI (fun x => (‖x-Q‖^2)⁻¹ * f x^2) u ∧ u ≤ 8*Tb f f := by
  have := hardy (.id ℝ Space) Q ev (fun _ => rfl) f.fn f.diff f.l2 (pd_l2 · f)
  --> this : Integrable (fun x => (‖(ContinuousLinearMap.id ℝ Space) x - Q‖ ^ 2)⁻¹ * ↑f x ^ 2) volume ∧ ∫ (x : Space), (‖(ContinuousLinearMap.id ℝ Space) x - Q‖ ^ 2)⁻¹ * ↑f x ^ 2 ≤ ∑ d, 4 * ∫ (x : Space), (fderiv ℝ (↑f) x) (ev d) ^ 2
  refine ⟨_, .of this.1, this.2.trans ?_⟩
  --> ⊢ ∑ d, 4 * ∫ (x : Space), (fderiv ℝ (↑f) x) (ev d) ^ 2 ≤ 8 * (Tb f) f
  refine (HI.sum univ fun d _ => (HI.of (pd_l2 d f).integrable_sq).mul 4).le ((Tb_hi f f).mul 8) fun x => ?_
  --> x : Space  ⊢ ∑ i, 4 * pd i f x ^ 2 ≤ 8 * (1 / 2 * ∑ d, pd d f x * pd d f x)
  simp only [Fin.sum_univ_three]; /-> ⊢ 4 * pd 0 f x ^ 2 + 4 * pd 1 f x ^ 2 + 4 * pd 2 f x ^ 2 ≤ 8 * (1 / 2 * (pd 0 f x * pd 0 f x + pd 1 f x * pd 1 f x + pd 2 f x * pd 2 f x)) -/ linarith
lemma second_nn (m m' : ℝ → ℝ) (c : ℝ) (h0 : m 0 = 0) (h1 : m' 0 = 0) (hd : ∀ h ≥ 0, HasDerivAt m (m' h) h) (h2 : HasDerivAt m' c 0) (hp : ∀ h > 0, 0 ≤ m h) : 0 ≤ c := by
  have := HasDerivAt.lhopital_zero_nhdsGT (a := 0) (f := m) (f' := m') (g := fun x => x^2/2) (g' := fun x => x) (l := 𝓝 c)
    (eventually_nhdsWithin_of_forall fun x hx => hd x (le_of_lt hx)) (.of_forall fun x => by simpa using (hasDerivAt_pow 2 x).div_const 2)
    (eventually_nhdsWithin_of_forall fun x hx => ne_of_gt hx) (by simpa [h0] using (hd 0 le_rfl).continuousAt.tendsto.mono_left nhdsWithin_le_nhds)
    ((Continuous.tendsto' (by fun_prop) 0 0 (by simp)).mono_left nhdsWithin_le_nhds) (by simpa [h1, inv_mul_eq_div] using h2.tendsto_slope_zero_right)
  --> this : Tendsto (fun x => m x / (x ^ 2 / 2)) (𝓝[>] 0) (𝓝 c)
  exact ge_of_tendsto this (eventually_nhdsWithin_of_forall fun x hx => div_nonneg (hp x hx) (by positivity))
def hK2 {n m} (F : ℝ → ℝ → ℝ) (a : Fin n → Gs) (b : Fin m → Gs) (t : ℝ) : ℝ := ∑ j, ∑ i, (a i).q*(b j).q*F ((a i).s+(b j).s+t) (‖(a i).P-(b j).P‖^2)
lemma hK2_der {n m} {F F' : ℝ → ℝ → ℝ} (c : ℝ) (h : ∀ s > 0, ∀ d, HasDerivAt (F · d) (c*F' s d) s) (a : Fin n → Gs) (b : Fin m → Gs) {u : ℝ → ℝ} {u' t} (hu : HasDerivAt u u' t) (ht : 0 ≤ u t) :
    HasDerivAt (fun t => hK2 F a b (u t)) (c*u'*hK2 F' a b (u t)) t := by
  simp only [hK2, mul_sum]
  --> ⊢ HasDerivAt (fun t => ∑ j, ∑ i, (a i).q * (b j).q * F ((a i).s + (b j).s + u t) (‖(a i).P - (b j).P‖ ^ 2)) (∑ x, ∑ i, c * u' * ((a i).q * (b x).q * F' ((a i).s + (b x).s + u t) (‖(a i).P - (b x).P‖ ^ 2))) t
  refine .fun_sum fun j _ => .fun_sum fun i _ => ?_
  --> j : Fin m;  x✝¹ : j ∈ univ;  i : Fin n;  x✝ : i ∈ univ
  --> ⊢ HasDerivAt (fun t => …) (c * u' * ((a i).q * (b j).q * F' ((a i).s + (b j).s + u t) (‖(a i).P - (b j).P‖ ^ 2))) t
  exact (((h _ (by linarith [(a i).pos, (b j).pos]) _).comp t (hu.const_add ((a i).s+(b j).s))).const_mul _).congr_deriv (by ring)
lemma hK2_lim {n m} {F : ℝ → ℝ → ℝ} (h : ∀ d, Tendsto (F · d) atTop (𝓝 0)) (a : Fin n → Gs) (b : Fin m → Gs) : Tendsto (hK2 F a b) atTop (𝓝 0) := by
  have : Tendsto (hK2 F a b) atTop _ := tendsto_finset_sum _ fun j _ => tendsto_finset_sum _ fun i _ => ((h _).comp (tendsto_atTop_add_const_left _ _ tendsto_id)).const_mul _
  --> this : Tendsto (hK2 F a b) atTop (𝓝 (∑ c, ∑ c_1, (a c_1).q * (b c).q * 0))
  simpa using this
lemma cdual (r g : 𝒟) : 2*Sb r g ≤ Tb g g + Cb 0 r r/(2*Real.pi) := by
  obtain ⟨n, a, rfl⟩ := r.rep
  --> n : ℕ;  a : Fin n → Gs
  --> ⊢ 2 * (Sb (∑ i, (a i).d)) g ≤ (Tb g) g + ((Cb 0) (∑ i, (a i).d)) (∑ i, (a i).d) / (2 * Real.pi)
  obtain ⟨m, b, rfl⟩ := g.rep
  --> m : ℕ;  b : Fin m → Gs
  --> ⊢ 2 * (Sb (∑ i, (a i).d)) (∑ i, (b i).d) ≤ (Tb (∑ i, (b i).d)) (∑ i, (b i).d) + …
  let T (s d : ℝ) := nrm s d*(3/s-2*d/s^2)
  have d1 : ∀ s > 0, ∀ d, HasDerivAt (nrm · d) (-1/2*T s d) s := fun s h d => (nrm_der h d).congr_deriv (by simp only [T]; /-> s : ℝ;  h : s > 0;  d : ℝ  ⊢ nrm s d * (d / s ^ 2 - 3 / (2 * s)) = -1 / 2 * (nrm s d * (3 / s - 2 * d / s ^ 2)) -/ ring)
  obtain ⟨U, d2⟩ : ∃ U : ℝ → ℝ → ℝ, ∀ s > 0, ∀ d, HasDerivAt (T · d) (1*U s d) s := ⟨fun s d => deriv (T · d) s, fun s h d => by
    --> s : ℝ;  h : s > 0;  d : ℝ
    --> ⊢ HasDerivAt (fun x => T x d) (1 * (fun s d => deriv (fun x => T x d) s) s d) s
    rw [one_mul]; /-> ⊢ HasDerivAt (fun x => T x d) ((fun s d => deriv (fun x => T x d) s) s d) s -/ exact ((d1 s h d).differentiableAt.fun_mul (by fun_prop (disch := positivity))).hasDerivAt⟩
  let sh {n} (a : Fin n → Gs) (t : ℝ) (h : 0 < t) : 𝒟 := ∑ i, Gs.d {a i with s := (a i).s+t, pos := add_pos (a i).pos h}
  have S {n m} (a : Fin n → Gs) (b : Fin m → Gs) (t h u k) : Sb (sh a t h) (sh b u k) = hK2 nrm a b (t+u) := by
    simp only [sh, map_sum, LinearMap.sum_apply, Sb_g, Gs.mul_q, hK2, Ng, Gs.P, add_add_add_comm _ t]
  have key (t : ℝ) (ht : 0 < t) : 0 ≤ 2*hK2 nrm a a t - 4*hK2 T a b t - 4*hK2 U b b t := by
    have i (h : ℝ) := hasDerivAt_id' h
    --> i : ∀ (h : ℝ), HasDerivAt (fun x => x) 1 h
    have l1 (h) := (i h).const_add t
    --> l1 : ∀ (h : ℝ), HasDerivAt (fun x => t + x) 1 h
    have l2 (h) := ((i h).const_mul 2).const_add t
    --> l2 : ∀ (h : ℝ), HasDerivAt (fun x => t + 2 * x) (2 * 1) h
    refine second_nn (fun h => h*h*hK2 nrm a a t+4*(h*(hK2 nrm a b (t+h)-hK2 nrm a b t)+hK2 nrm b b (t+2*h)-2*hK2 nrm b b (t+h)+hK2 nrm b b t))
      (fun h => 2*h*(hK2 nrm a a t-hK2 T a b (t+h))+4*(hK2 nrm a b (t+h)-hK2 nrm a b t-hK2 T b b (t+2*h)+hK2 T b b (t+h))) _ (by simp; ring) (by simp) (fun h hh => ?_) ?_ fun h hh => ?_
    --> h : ℝ;  hh : h ≥ 0
    --> ⊢ HasDerivAt (fun h => h * h * hK2 nrm a a t + 4 * (h * (hK2 nrm a b (t + h) - hK2 nrm a b t) + hK2 nrm b b (t + 2 * h) - 2 * hK2 nrm b b (t + h) + hK2 nrm b b t)) (2 * h * (hK2 nrm a a t - hK2 T a b (t + h)) + 4 * (hK2 nrm a b (t + h) - hK2 nrm a b t - hK2 T b b (t + 2 * h) + hK2 T b b (t + h))) h
    · exact ((((i h).fun_mul (i h)).mul_const _).fun_add ((((((i h).fun_mul ((hK2_der _ d1 a b (l1 h) (by positivity)).sub_const _)).fun_add (hK2_der _ d1 b b (l2 h) (by positivity))).fun_sub ((hK2_der _ d1 b b (l1 h) (by positivity)).const_mul 2)).add_const _).const_mul 4)).congr_deriv (by ring)
    --> ⊢ HasDerivAt (fun h => 2 * h * (hK2 nrm a a t - hK2 T a b (t + h)) + 4 * (hK2 nrm a b (t + h) - hK2 nrm a b t - hK2 T b b (t + 2 * h) + hK2 T b b (t + h))) (2 * hK2 nrm a a t - 4 * hK2 T a b t - 4 * hK2 U b b t) 0
    · exact ((((i 0).const_mul 2).fun_mul ((hK2_der _ d2 a b (l1 0) (by positivity)).const_sub _)).fun_add (((((hK2_der _ d1 a b (l1 0) (by positivity)).sub_const _).fun_sub (hK2_der _ d2 b b (l2 0) (by positivity))).fun_add (hK2_der _ d2 b b (l1 0) (by positivity))).const_mul 4)).congr_deriv (by simp; /-> ⊢ 2 * (hK2 nrm a a t - hK2 T a b t) + 4 * (-1 / 2 * hK2 T a b t - 2 * hK2 U b b t + hK2 U b b t) = 2 * hK2 nrm a a t - 4 * hK2 T a b t - 4 * hK2 U b b t -/ ring)
    --> h : ℝ;  hh : h > 0
    --> ⊢ 0 ≤ h * h * hK2 nrm a a t + 4 * (h * (hK2 nrm a b (t + h) - hK2 nrm a b t) + hK2 nrm b b (t + 2 * h) - 2 * hK2 nrm b b (t + h) + hK2 nrm b b t)
    · have p : 0 < t/2 := by positivity
      have := Sb_nn (h•sh a _ p+(2:ℝ)•(sh b _ (add_pos p hh)-sh b _ p))
      --> this : 0 ≤ (Sb (h • sh a (t / 2) p + 2 • (sh b (t / 2 + h) ⋯ - sh b (t / 2) p))) (h • sh a (t / 2) p + 2 • (sh b (t / 2 + h) ⋯ - sh b (t / 2) p))
      simp only [map_add, map_sub, map_smul, LinearMap.add_apply, LinearMap.sub_apply, LinearMap.smul_apply, smul_eq_mul] at this
      rw [Sb_comm (sh b _ _) (sh a _ p), Sb_comm (sh b _ _) (sh a _ p)] at this
      rw [S, S, S, S, S, S, S] at this
      --> this : 0 ≤ h * (h * hK2 nrm a a (t / 2 + t / 2) + 2 * (hK2 nrm a b (t / 2 + (t / 2 + h)) - hK2 nrm a b (t / 2 + t / 2))) + 2 * (h * hK2 nrm a b (t / 2 + (t / 2 + h)) + 2 * (hK2 nrm b b (t / 2 + h + (t / 2 + h)) - hK2 nrm b b (t / 2 + (t / 2 + h))) - (h * hK2 nrm a b (t / 2 + t / 2) + 2 * (hK2 nrm b b (t / 2 + h + t / 2) - hK2 nrm b b (t / 2 + t / 2))))
      exact this.trans_eq (by ring_nf)
      --> this : 0 ≤ h * (h * hK2 nrm a a (t / 2 + t / 2) + 2 * (hK2 nrm a b (t / 2 + (t / 2 + h)) - hK2 nrm a b (t / 2 + t / 2))) + 2 * (h * hK2 nrm a b (t / 2 + (t / 2 + h)) + 2 * (hK2 nrm b b (t / 2 + h + (t / 2 + h)) - hK2 nrm b b (t / 2 + (t / 2 + h))) - (h * hK2 nrm a b (t / 2 + t / 2) + 2 * (hK2 nrm b b (t / 2 + h + t / 2) - (Sb (sh b (t / 2) p)) (sh b (t / 2) p))))
      --> ⊢ 0 < t / 2
      all_goals positivity
  have D (t : ℝ) (ht : 0 ≤ t) := ((hK2_der _ d2 b b (hasDerivAt_id' t) ht).fun_add ((hK2_der _ (fun s h d => phi0_der h d) a a (hasDerivAt_id' t) ht).div_const (2*Real.pi))).fun_sub ((hK2_der _ d1 a b (hasDerivAt_id' t) ht).const_mul 2)
  --> D : ∀ (t : ℝ), 0 ≤ t → HasDerivAt (fun i => hK2 T b b i + hK2 phi0 a a i / (2 * Real.pi) - 2 * hK2 nrm a b i) (1 * 1 * hK2 U b b t + -Real.pi * 1 * hK2 nrm a a t / (2 * Real.pi) - 2 * (-1 / 2 * 1 * hK2 T a b t)) t
  have A := antitoneOn_of_hasDerivWithinAt_nonpos (convex_Ici 0) (fun t h => (D t h).continuousAt.continuousWithinAt) (fun t h => (D t (interior_subset h)).hasDerivWithinAt) fun t h => by
    --> t : ℝ;  h : t ∈ interior (Set.Ici 0)
    --> ⊢ 1 * 1 * hK2 U b b t + -Real.pi * 1 * hK2 nrm a a t / (2 * Real.pi) - 2 * (-1 / 2 * 1 * hK2 T a b t) ≤ 0
    have := key t (by simpa using h)
    --> this : 0 ≤ 2 * hK2 nrm a a t - 4 * hK2 T a b t - 4 * hK2 U b b t
    rw [show -Real.pi*1*hK2 nrm a a t/(2*Real.pi) = -hK2 nrm a a t/2 by field_simp]; /-> ⊢ 1 * 1 * hK2 U b b t + -hK2 nrm a a t / 2 - 2 * (-1 / 2 * 1 * hK2 T a b t) ≤ 0 -/ linarith
  --> A : AntitoneOn (fun i => hK2 T b b i + hK2 phi0 a a i / (2 * Real.pi) - 2 * hK2 nrm a b i) (Set.Ici 0)
  have L := ((hK2_lim (F := T) (fun d => by
    --> d : ℝ  ⊢ Tendsto (fun x => T x d) atTop (𝓝 0)
    simpa using (nrm_lim d).mul (((tendsto_const_nhds (x := (3:ℝ))).div_atTop tendsto_id).sub ((tendsto_const_nhds (x := 2*d)).div_atTop (tendsto_pow_atTop two_ne_zero)))) b b).add ((hK2_lim phi0_lim a a).div_const (2*Real.pi))).sub ((hK2_lim nrm_lim a b).const_mul 2)
  --> L : Tendsto (fun x => hK2 T b b x + hK2 phi0 a a x / (2 * Real.pi) - 2 * hK2 nrm a b x) atTop (𝓝 (0 + 0 / (2 * Real.pi) - 2 * 0))
  have := le_of_tendsto L ((eventually_ge_atTop 0).mono fun t h => A (le_refl (0:ℝ)) h h)
  --> this : 0 + 0 / (2 * Real.pi) - 2 * 0 ≤ (fun i => hK2 T b b i + hK2 phi0 a a i / (2 * Real.pi) - 2 * hK2 nrm a b i) 0
  simp only [zero_div, add_zero, mul_zero, sub_zero, sub_nonneg, hK2, show ∀ s d, T (s+0) d = T s d from fun s d => by rw [add_zero]] at this
  --> this : 2 * ∑ x, ∑ x_1, (a x_1).q * (b x).q * nrm ((a x_1).s + (b x).s) (‖(a x_1).P - (b x).P‖ ^ 2) ≤ ∑ x, ∑ x_1, (b x_1).q * (b x).q * T ((b x_1).s + (b x).s) (‖(b x_1).P - (b x).P‖ ^ 2) + (∑ x, ∑ x_1, (a x_1).q * (a x).q * phi0 ((a x_1).s + (a x).s) (‖(a x_1).P - (a x).P‖ ^ 2)) / (2 * Real.pi)
  have e (g h : Gs) : Tb g.d h.d = g.q*h.q*T (g.s+h.s) (‖g.P-h.P‖^2) := by
    simp only [Tb_g, Gs.ap, kin, mulq, d2_eq, T, Gs.P]; /-> ⊢ g.q * h.q * nrm (g.s + h.s) (‖!₂[g.x, g.y, g.z] - !₂[h.x, h.y, h.z]‖ ^ 2) * (3 / (g.s + h.s) - 2 * ‖!₂[g.x, g.y, g.z] - !₂[h.x, h.y, h.z]‖ ^ 2 / (g.s + h.s) ^ 2) = g.q * h.q * (nrm (g.s + h.s) (‖!₂[g.x, g.y, g.z] - !₂[h.x, h.y, h.z]‖ ^ 2) * (3 / (g.s + h.s) - 2 * ‖!₂[g.x, g.y, g.z] - !₂[h.x, h.y, h.z]‖ ^ 2 / (g.s + h.s) ^ 2)) -/ ring
  simpa only [add_zero, map_sum, LinearMap.sum_apply, Sb_g, Gs.mul_q, Cb_g', e, Ng, phi, if_true] using this

end
section
-- Span
lemma n1_pos' {s : ℝ} (h : 0 < s) (x) : 0 < n1 s x := by unfold n1; /-> ⊢ 0 < Real.exp (-s⁻¹ * x ^ 2) / √(Real.pi * s) -/ positivity
@[fun_prop] lemma n1_cont' (s) : Continuous (n1 s) := by unfold n1; /-> ⊢ Continuous fun x => Real.exp (-s⁻¹ * x ^ 2) / √(Real.pi * s) -/ fun_prop
lemma poinR {s : ℝ} (hs : 0 < s) (g g' : ℝ → ℝ) (hg : ∀ x, HasDerivAt g (g' x) x) (hc : Continuous g') {R : ℝ} (hR : 0 < R) :
    (∫ x in -R..R, n1 s x*(g x*g x)) - (∫ x in -R..R, n1 s x*g x)^2/(∫ x in -R..R, n1 s x) ≤ s/2*∫ x in -R..R, n1 s x*(g' x*g' x) := by
  have gc : Continuous g := Differentiable.continuous fun x => (hg x).differentiableAt
  have W : 0 < ∫ x in -R..R, n1 s x := intervalIntegral.intervalIntegral_pos_of_pos ((n1_cont' s).intervalIntegrable _ _) (n1_pos' hs) (by linarith)
  obtain ⟨c, e⟩ : ∃ c, (∫ x in -R..R, n1 s x*g x) = c*∫ x in -R..R, n1 s x := ⟨_, (div_mul_cancel₀ _ W.ne').symm⟩
  have P (f : ℝ → ℝ) (h : Continuous f) (x) : HasDerivAt (fun x => ∫ t in -R..x, f t) (f x) x := (h.integral_hasStrictDerivAt _ _).hasDerivAt
  have p0 := P (n1 s) (by fun_prop)
  --> p0 : ∀ (x : ℝ), HasDerivAt (fun x => ∫ (t : ℝ) in -R..x, n1 s t) (n1 s x) x
  have p1 := P (fun x => n1 s x*g x) (by fun_prop)
  --> p1 : ∀ (x : ℝ), HasDerivAt (fun x => ∫ (t : ℝ) in -R..x, n1 s t * g t) (n1 s x * g x) x
  have p2 := P (fun x => n1 s x*(g x*g x)) (by fun_prop)
  --> p2 : ∀ (x : ℝ), HasDerivAt (fun x => ∫ (t : ℝ) in -R..x, n1 s t * (g t * g t)) (n1 s x * (g x * g x)) x
  have p3 := P (fun x => n1 s x*(g' x*g' x)) (by fun_prop)
  --> p3 : ∀ (x : ℝ), HasDerivAt (fun x => ∫ (t : ℝ) in -R..x, n1 s t * (g' t * g' t)) (n1 s x * (g' x * g' x)) x
  obtain ⟨u, hu, u0, u1⟩ : ∃ u : ℝ → ℝ, (∀ x, HasDerivAt u (n1 s x*g x-c*n1 s x) x) ∧ u (-R) = 0 ∧ u R = 0 :=
    ⟨_, fun x => (p1 x).fun_sub ((p0 x).const_mul c), by simp, by simp [e]⟩
  have D (x) := ((((((p3 x).const_mul (s/2)).fun_sub (p2 x)).fun_add ((p1 x).const_mul (2*c))).fun_sub ((p0 x).const_mul (c^2))).fun_add
    (((hu x).fun_mul ((hg x).sub_const c)).const_mul 2)).fun_add ((((hasDerivAt_id' x).fun_mul ((hu x).fun_mul (hu x))).fun_div (n1_der s x) (n1_pos' hs x).ne').const_mul (2/s))
  have := monotone_of_hasDerivAt_nonneg D (fun x => by
    --> x : ℝ
    --> ⊢ 0 x ≤ (fun x => s / 2 * (n1 s x * (g' x * g' x)) - n1 s x * (g x * g x) + 2 * c * (n1 s x * g x) - c ^ 2 * n1 s x + 2 * ((n1 s x * g x - c * n1 s x) * (g x - c) + u x * g' x) + 2 / s * (((1 * (u x * u x) + x * ((n1 s x * g x - c * n1 s x) * u x + u x * (n1 s x * g x - c * n1 s x))) * n1 s x - x * (u x * u x) * (-2 / s * x * n1 s x)) / n1 s x ^ 2)) x
    have w := n1_pos' hs x
    --> w : 0 < n1 s x
    have : 0 ≤ s/2*n1 s x*(g' x+2/s*u x/n1 s x)^2+n1 s x*(g x-c+2/s*x*u x/n1 s x)^2 := by positivity
    refine this.trans_eq ?_
    --> ⊢ s / 2 * n1 s x * (g' x + 2 / s * u x / n1 s x) ^ 2 + n1 s x * (g x - c + 2 / s * x * u x / n1 s x) ^ 2 = …
    beta_reduce; field_simp; ring) (show -R ≤ R by linarith)
  simp [u0, u1, e] at this
  --> this : c ^ 2 * ∫ (t : ℝ) in -R..R, n1 s t ≤ ((s / 2 * ∫ (t : ℝ) in -R..R, n1 s t * (g' t * g' t)) - ∫ (t : ℝ) in -R..R, n1 s t * (g t * g t)) + 2 * c * (c * ∫ (t : ℝ) in -R..R, n1 s t)
  rw [e, show ∀ w : ℝ, (c*w)^2/w = c^2*w by grind]; /-> ⊢ … - c ^ 2 * ∫ (x : ℝ) in -R..R, n1 s x ≤ … -/ linarith
abbrev BC := BoundedContinuousFunction ℝ ℝ
lemma bc_ible {s : ℝ} (hs : 0 < s) (g : BC) : Integrable fun x => n1 s x*g x :=
  (n1_HI hs).1.mul_bdd g.continuous.aestronglyMeasurable (.of_forall g.norm_coe_le_norm)
def Ew {s : ℝ} (hs : 0 < s) : BC →ₗ[ℝ] ℝ where
  toFun g := ∫ x, n1 s x*g x
  map_add' f g := by simpa [mul_add] using integral_add (bc_ible hs f) (bc_ible hs g)
  map_smul' c g := by simp [mul_left_comm _ c, integral_const_mul]
lemma Ew_hi {s : ℝ} (hs : 0 < s) (g : BC) : HI (fun x => n1 s x*g x) (Ew hs g) := .of (bc_ible hs g)
lemma poin1 {s : ℝ} (hs : 0 < s) (g g' : BC) (hg : ∀ x, HasDerivAt g (g' x) x) : Ew hs (g*g) - Ew hs g^2 ≤ s/2*Ew hs (g'*g') := by
  have T {f : ℝ → ℝ} {u} (h : HI f u) : Tendsto (fun R => ∫ x in -R..R, f x) atTop (𝓝 u) := h.2 ▸ intervalIntegral_tendsto_integral h.1 tendsto_neg_atTop_atBot tendsto_id
  have := le_of_tendsto_of_tendsto ((T (Ew_hi hs (g*g))).sub (((T (Ew_hi hs g)).pow 2).div (T (n1_HI hs)) one_ne_zero)) ((T (Ew_hi hs (g'*g'))).const_mul (s/2))
    ((eventually_gt_atTop 0).mono fun R h => poinR hs g g' hg g'.continuous h)
  --> this : (Ew hs) (g * g) - (Ew hs) g ^ 2 / 1 ≤ s / 2 * (Ew hs) (g' * g')
  rwa [div_one] at this
lemma var1 {s : ℝ} (hs : 0 < s) (g : BC) : Ew hs g^2 ≤ Ew hs (g*g) := by
  have := (((Ew_hi hs (g*g)).sub ((Ew_hi hs g).mul (2*Ew hs g))).add ((n1_HI hs).mul (Ew hs g^2))).nn fun x => by
    --> x : ℝ  ⊢ 0 ≤ n1 s x * (g * g) x - 2 * (Ew hs) g * (n1 s x * g x) + (Ew hs) g ^ 2 * n1 s x
    have := mul_nonneg (n1_pos' hs x).le (sq_nonneg (g x-Ew hs g))
    --> this : 0 ≤ n1 s x * (g x - (Ew hs) g) ^ 2
    simp only [BoundedContinuousFunction.mul_apply]; /-> ⊢ 0 ≤ n1 s x * (g x * g x) - 2 * (Ew hs) g * (n1 s x * g x) + (Ew hs) g ^ 2 * n1 s x -/ linarith
  --> this : 0 ≤ (Ew hs) (g * g) - 2 * (Ew hs) g * (Ew hs) g + (Ew hs) g ^ 2 * 1
  linarith
lemma n1_bc {s : ℝ} (hs : 0 < s) (p : ℝ) : ∃ g g' : BC, (∀ x, g x = n1 s (x-p)) ∧ (∀ x, g' x = -2/s*(x-p)*n1 s (x-p)) := by
  have b (x : ℝ) : n1 s x*(s⁻¹*x^2+1) ≤ 1/√(Real.pi*s) := by
    refine (mul_le_mul_of_nonneg_left (Real.add_one_le_exp _) (n1_pos' hs x).le).trans ?_
    --> ⊢ n1 s x * Real.exp (s⁻¹ * x ^ 2) ≤ 1 / √(Real.pi * s)
    rw [n1, div_mul_eq_mul_div, ← Real.exp_add]; /-> ⊢ Real.exp (-s⁻¹ * x ^ 2 + s⁻¹ * x ^ 2) / √(Real.pi * s) ≤ 1 / √(Real.pi * s) -/ simp
  have z (x : ℝ) : 0 ≤ s⁻¹*x^2 := by positivity
  refine ⟨.ofNormedAddCommGroup (fun x => n1 s (x-p)) (by fun_prop) (1/√(Real.pi*s)) fun x => ?_,
    (-2/s) • .ofNormedAddCommGroup (fun x => (x-p)*n1 s (x-p)) (by fun_prop) ((1+s)*(1/√(Real.pi*s))) fun x => ?_, fun _ => rfl, fun x => (mul_assoc _ _ _).symm⟩
  --> x : ℝ  ⊢ ‖n1 s (x - p)‖ ≤ 1 / √(Real.pi * s)
  all_goals generalize x-p = y; have w := n1_pos' hs y
  --> y : ℝ;  w : 0 < n1 s y  ⊢ ‖n1 s y‖ ≤ 1 / √(Real.pi * s)
  · rw [Real.norm_of_nonneg w.le]; /-> ⊢ n1 s y ≤ 1 / √(Real.pi * s) -/ nlinarith [b y, z y]
  --> y : ℝ;  w : 0 < n1 s y  ⊢ ‖y * n1 s y‖ ≤ (1 + s) * (1 / √(Real.pi * s))
  · rw [norm_mul, Real.norm_of_nonneg w.le]
    --> ⊢ ‖y‖ * n1 s y ≤ (1 + s) * (1 / √(Real.pi * s))
    have : ‖y‖ ≤ (1+s)*(s⁻¹*y^2+1) := by
      have : s*(s⁻¹*y^2) = ‖y‖^2 := by simp [hs.ne']
      nlinarith [z y, sq_nonneg (‖y‖-1)]
    grw [← b y, this]; /-> ⊢ (1 + s) * (s⁻¹ * y ^ 2 + 1) * n1 s y ≤ (1 + s) * (n1 s y * (s⁻¹ * y ^ 2 + 1)) -/ linarith
lemma psd_of {n} (A : Fin n → Fin n → ℝ) (s : ∀ i j, A j i = A i j) (h : ∀ c : Fin n → ℝ, 0 ≤ ∑ i, ∑ j, c i*c j*A i j) : (Matrix.of A).PosSemidef := by
  refine .of_dotProduct_mulVec_nonneg (by ext i j; exact s i j) fun c => (h c).trans_eq ?_
  --> c : Fin n → ℝ  ⊢ ∑ i, ∑ j, c i * c j * A i j = star c ⬝ᵥ (Matrix.of A).mulVec c
  simp only [dotProduct, Matrix.mulVec, mul_sum]; congr! 2; simp; /-> x✝¹ : Fin n;  a✝¹ : x✝¹ ∈ univ;  x✝ : Fin n;  a✝ : x✝ ∈ univ  ⊢ c x✝¹ * c x✝ * A x✝¹ x✝ = c x✝¹ * (A x✝¹ x✝ * c x✝) -/ ring
lemma poin3 (W : Gs) (hq : W.q = 1) (f : 𝒟) : ∃ u, HI (fun x => W.fn x*(1/2*∑ d, pd d f x*pd d f x)) u ∧ Sb (W.d*f) f - Sb W.d f^2 ≤ W.s*u := by
  obtain ⟨n, a, hf⟩ := f.rep
  --> n : ℕ;  a : Fin n → Gs;  hf : f = ∑ i, (a i).d
  choose g g' e e' using fun d i => n1_bc (a i).pos ((a i).P d-W.P d)
  --> g g' : Fin 3 → Fin n → BC
  --> e : ∀ (d : Fin 3) (i : Fin n) (x : ℝ), (g d i) x = n1 (a i).s (x - ((a i).P.ofLp d - W.P.ofLp d))
  --> e' : ∀ (d : Fin 3) (i : Fin n) (x : ℝ), (g' d i) x = -2 / (a i).s * (x - ((a i).P.ofLp d - W.P.ofLp d)) * n1 (a i).s (x - ((a i).P.ofLp d - W.P.ofLp d))
  let E := Ew W.pos
  have q2 (c : Fin n → ℝ) (g : Fin n → BC) : E ((∑ i, c i•g i)*∑ i, c i•g i) = ∑ i, ∑ j, c i*c j*E (g i*g j) := by
    simp only [sum_mul_sum, map_sum, smul_mul_smul_comm, map_smul, smul_eq_mul]
  have q1 (c : Fin n → ℝ) (g : Fin n → BC) : E (∑ i, c i•g i)^2 = ∑ i, ∑ j, c i*c j*(E (g i)*E (g j)) := by
    simp only [sq, sum_mul_sum, map_sum, map_smul, smul_eq_mul]; congr! 2; /-> x✝¹ : Fin n;  a✝¹ : x✝¹ ∈ univ;  x✝ : Fin n;  a✝ : x✝ ∈ univ  ⊢ c x✝¹ * E (g x✝¹) * (c x✝ * E (g x✝)) = c x✝¹ * c x✝ * (E (g x✝¹) * E (g x✝)) -/ ring
  have pM (d) := psd_of (fun i j => E (g d i)*E (g d j)) (fun _ _ => mul_comm _ _) fun c => q1 c _ ▸ sq_nonneg _
  --> pM : ∀ (d : Fin 3), (Matrix.of fun i j => E (g d i) * E (g d j)).PosSemidef
  have pU (d) := psd_of (fun i j => E (g d i*g d j)-E (g d i)*E (g d j)) (by simp [mul_comm]) fun c => by
    --> d : Fin 3;  c : Fin n → ℝ  ⊢ 0 ≤ ∑ i, ∑ j, c i * c j * (E (g d i * g d j) - E (g d i) * E (g d j))
    simp only [mul_sub, sum_sub_distrib, ← q1, ← q2, sub_nonneg]; /-> ⊢ E (∑ i, c i • g d i) ^ 2 ≤ E ((∑ i, c i • g d i) * ∑ i, c i • g d i) -/ exact var1 _ _
  --> pU : ∀ (d : Fin 3), (Matrix.of fun i j => E (g d i * g d j) - E (g d i) * E (g d j)).PosSemidef
  have pR (d) := psd_of (fun i j => W.s/2*E (g' d i*g' d j)-(E (g d i*g d j)-E (g d i)*E (g d j))) (by simp [mul_comm]) fun c => by
    --> d : Fin 3;  c : Fin n → ℝ
    --> ⊢ 0 ≤ ∑ i, ∑ j, c i * c j * (W.s / 2 * E (g' d i * g' d j) - (E (g d i * g d j) - E (g d i) * E (g d j)))
    simp only [mul_sub, sum_sub_distrib, ← q1, ← q2, sub_nonneg, mul_left_comm (c _*c _) (W.s/2), ← mul_sum _ _ (W.s/2)]
    --> ⊢ E ((∑ i, c i • g d i) * ∑ i, c i • g d i) - E (∑ i, c i • g d i) ^ 2 ≤ W.s / 2 * E ((∑ i, c i • g' d i) * ∑ i, c i • g' d i)
    refine poin1 _ _ _ fun x => ?_
    --> x : ℝ  ⊢ HasDerivAt (⇑(∑ i, c i • g d i)) ((∑ i, c i • g' d i) x) x
    simp only [BoundedContinuousFunction.coe_sum, Finset.sum_apply]
    --> ⊢ HasDerivAt (∑ i, ⇑(c i • g d i)) (∑ c_1, (c c_1 • g' d c_1) x) x
    refine .sum fun i _ => ?_
    --> i : Fin n;  x✝ : i ∈ univ  ⊢ HasDerivAt (⇑(c i • g d i)) ((c i • g' d i) x) x
    simp only [BoundedContinuousFunction.coe_smul, e, e']
    --> ⊢ HasDerivAt (fun x => c i • n1 (a i).s (x - ((a i).P.ofLp d - W.P.ofLp d))) (c i • (-2 / (a i).s * (x - ((a i).P.ofLp d - W.P.ofLp d)) * n1 (a i).s (x - ((a i).P.ofLp d - W.P.ofLp d)))) x
    exact ((n1_der _ _).comp_sub_const _ _).const_mul _
  --> pR : ∀ (d : Fin 3), (Matrix.of fun i j => W.s / 2 * E (g' d i * g' d j) - (E (g d i * g d j) - E (g d i) * E (g d j))).PosSemidef
  have pA (d) := (pM d).add (pU d)
  --> pA : ∀ (d : Fin 3), ((Matrix.of fun i j => E (g d i) * E (g d j)) + Matrix.of fun i j => E (g d i * g d j) - E (g d i) * E (g d j)).PosSemidef
  have P := (((((((pR 0).hadamard (pA 1)).hadamard (pA 2)).add (((pA 0).hadamard (pR 1)).hadamard (pA 2))).add (((pA 0).hadamard (pA 1)).hadamard (pR 2))).add
    (((pU 0).hadamard (pU 1)).hadamard (pA 2))).add ((((pU 0).hadamard (pA 1)).add ((pM 0).hadamard (pU 1))).hadamard (pU 2))).dotProduct_mulVec_nonneg fun i => (a i).q
  have I (h : Fin 3 → BC) := (HI.p3 fun d => Ew_hi W.pos (h d)).shift W.P
  --> I : ∀ (h : Fin 3 → BC), HI (fun x => ∏ d, n1 W.s ((x - W.P).ofLp d) * (h d) ((x - W.P).ofLp d)) (∏ d, (Ew ⋯) (h d))
  have fx (x) : f x = ∑ i, (a i).fn x := by simp [hf]
  have h1 := (Sb_hi W.d f).eq (HI.sum univ fun i _ => (I (g · i)).mul (a i).q) fun x => by
    --> x : Space
    --> ⊢ ↑W.d x * ↑f x = ∑ i, (a i).q * ∏ d, n1 W.s ((x - W.P).ofLp d) * (g d i) ((x - W.P).ofLp d)
    rw [fx, mul_sum]; congr! 1; simp [Gs.fn, Ng_prod, Fin.prod_univ_three, e, hq]; /-> x✝ : Fin n;  a✝ : x✝ ∈ univ  ⊢ (long) -/ ring
  --> h1 : (Sb W.d) f = ∑ i, (a i).q * ∏ d, (Ew ⋯) (g d i)
  have h2 := (Sb_hi (W.d*f) f).eq (HI.sum univ fun i _ => HI.sum univ fun j _ => (I fun d => g d i*g d j).mul ((a i).q*(a j).q)) fun x => by
    --> x : Space
    --> ⊢ ↑(W.d * f) x * ↑f x = ∑ i, ∑ i_1, (a i).q * (a i_1).q * ∏ d, n1 W.s ((x - W.P).ofLp d) * (g d i * g d i_1) ((x - W.P).ofLp d)
    rw [D_mul, mul_assoc, fx, sum_mul_sum]; simp only [mul_sum]; congr! 2; simp [Gs.fn, Ng_prod, Fin.prod_univ_three, e, hq]; /-> x✝¹ : Fin n;  a✝¹ : x✝¹ ∈ univ;  x✝ : Fin n;  a✝ : x✝ ∈ univ  ⊢ (long) -/ ring
  --> h2 : (Sb (W.d * f)) f = ∑ i, ∑ i_1, (a i).q * (a i_1).q * ∏ d, (Ew ⋯) (g d i * g d i_1)
  refine ⟨_, (HI.sum univ fun i _ => HI.sum univ fun j _ => HI.sum univ fun k _ => (I fun d => if d = k then g' d i*g' d j else g d i*g d j).mul ((a i).q*(a j).q/2)).cg (fun x => ?_) rfl, ?_⟩
  --> x : Space
  --> ⊢ ∑ i, ∑ i_1, ∑ i_2, (a i).q * (a i_1).q / 2 * ∏ d, n1 W.s ((x - W.P).ofLp d) * (if d = i_2 then g' d i * g' d i_1 else g d i * g d i_1) ((x - W.P).ofLp d) = …
  · simp only [hf, pd_sum, sum_mul_sum, Fin.sum_univ_three, ← sum_add_distrib]; simp only [mul_sum]; congr! 2
    --> x✝¹ : Fin n;  a✝¹ : x✝¹ ∈ univ;  x✝ : Fin n;  a✝ : x✝ ∈ univ  ⊢ (long)
    simp [pd_g, Gs.fn, Ng_prod, Fin.prod_univ_three, e, e', hq]; ring
  --> ⊢ (Sb (W.d * f)) f - (Sb W.d) f ^ 2 ≤ W.s * ∑ i, ∑ i_1, ∑ i_2, (a i).q * (a i_1).q / 2 * ∏ d, (Ew ⋯) (if d = i_2 then g' d i * g' d i_1 else g d i * g d i_1)
  rw [h1, h2, ← sub_nonneg, sq, sum_mul_sum]; refine P.trans_eq ?_
  simp only [dotProduct, Matrix.mulVec, mul_sum, ← sum_sub_distrib]; congr! 2
  --> x✝¹ : Fin n;  a✝¹ : x✝¹ ∈ univ;  x✝ : Fin n;  a✝ : x✝ ∈ univ  ⊢ (long)
  simp [Fin.prod_univ_three, Fin.sum_univ_three, E]; ring

end
section
-- Span
lemma tinyp (x) : 0 < max tiny x := lt_max_of_lt_left (by norm_num [tiny])
def gB (i : ℕ) : Gs := ⟨Bq i, Bs i, Bx i, By i, Bz i, tinyp _⟩
def gV : Gs := ⟨Vpq 0, Vps 0, Vpx 0, Vpy 0, Vpz 0, by norm_num [Vps]⟩
lemma ca_pos (e k) : 0 < ca e k := tinyp _
def gW (e k : ℕ) : Gs := ⟨Wq e k, Ws e k, Wx e k, Wy e k, Wz e k, one_div_pos.2 (tinyp _)⟩
def Rn (n : ℕ) : Space := !₂[Rx n, Ry n, 0]
lemma gV_fn (x) : gV.fn x = Real.exp (-1.2*‖x-Rn 2‖^2) := by
  change Vpq 0*nrm (Vps 0) (‖x-Rn 2‖^2) = _
  --> ⊢ Vpq 0 * nrm (Vps 0) (‖x - Rn 2‖ ^ 2) = Real.exp (-1.2 * ‖x - Rn 2‖ ^ 2)
  rw [Vpq, Vps, nrm, mul_div_cancel₀ _ (by positivity)]; congr 1; /-> ⊢ -‖x - Rn 2‖ ^ 2 / (5 / 6) = -1.2 * ‖x - Rn 2‖ ^ 2 -/ ring
def Nb : BF := ∑ n ∈ range 3, Zn n • Kb 0 (Rn n)
def Vb : BF := Sb ∘ₗ LinearMap.mulLeft ℝ gV.d
lemma Nb_ap (f g) : Nb f g = ∑ n ∈ range 3, Zn n * Kb 0 (Rn n) f g := by simp [Nb]
lemma Vb_ap (f g) : Vb f g = Sb (gV.d*f) g := rfl
lemma Nb_comm (f g) : Nb f g = Nb g f := by simp only [Nb_ap]; congr! 2; /-> x✝ : ℕ;  a✝ : x✝ ∈ range 3  ⊢ ((Kb 0 (Rn x✝)) f) g = ((Kb 0 (Rn x✝)) g) f -/ exact Kb_cg fun _ => mul_comm _ _
lemma Vb_comm (f g) : Vb f g = Vb g f := Sb_cg fun x => by simp; /-> ⊢ gV.fn x * ↑f x * ↑g x = gV.fn x * ↑g x * ↑f x -/ ring
lemma Zn_nn (n) : 0 ≤ Zn n := by unfold Zn; /-> ⊢ 0 ≤ if n < 2 then 4 else 1 -/ split_ifs <;> norm_num
macro "bil" l:(Lean.Parser.Tactic.location)? : tactic => `(tactic| simp only [map_add, map_sub, map_smul, map_sum, map_neg, LinearMap.neg_apply, LinearMap.sum_apply, LinearMap.add_apply, LinearMap.sub_apply, LinearMap.smul_apply, smul_eq_mul] $[$l]?)
def mo (a : ℕ) : 𝒟 := ∑ i ∈ range M1, CC a i • (gB i).d
lemma mo_M (F : Facts) {a} (h : a < M) : mo a = ∑ i ∈ range M, CC a i • (gB i).d := by
  refine (sum_subset (range_mono F.1.2.1) fun i hi hn => ?_).symm
  --> i : ℕ;  hi : i ∈ range M1;  hn : i ∉ range M  ⊢ CC a i • (gB i).d = 0
  rw [(F.2.1.2 a h i (mem_range.1 hi)).resolve_left (by simpa using hn), zero_smul]
lemma mo_bf (B : BF) (a b) : B (mo a) (mo b) = ∑ j ∈ range M1, CC b j * ∑ i ∈ range M1, CC a i * B (gB i).d (gB j).d := by unfold mo; /-> ⊢ (B (∑ i ∈ range M1, CC a i • (gB i).d)) (∑ i ∈ range M1, CC b i • (gB i).d) = … -/ bil
lemma mo_bfM (F : Facts) (B : BF) {a b} (ha : a < M) (hb : b < M) : B (mo a) (mo b) = ∑ j ∈ range M, CC b j * ∑ i ∈ range M, CC a i * B (gB i).d (gB j).d := by
  rw [mo_M F ha, mo_M F hb]; /-> ⊢ (B (∑ i ∈ range M, CC a i • (gB i).d)) (∑ i ∈ range M, CC b i • (gB i).d) = … -/ bil
def ON (n : ℕ) (φ : ℕ → 𝒟) : Prop := ∀ a < n, ∀ b < n, Sb (φ a) (φ b) = if a = b then 1 else 0
lemma mo_on (F : Facts) : ON M1 mo := by
  let v (k a) : 𝒟 := ∑ i ∈ range M1, Cm k a i • (gB i).d
  have vs (k a) : v (k+1) a = v k a - (Gm k a k/Gm k k k) • v k k := by
    simp only [v, smul_sum, ← sum_sub_distrib]; congr! 1; rw [Cm]; /-> a✝ : x✝ ∈ range M1  ⊢ (if k + 1 = 0 then C0 a x✝ else Cm (k + 1 - 1) a x✝ - Gm (k + 1 - 1) a (k + 1 - 1) / Gm (k + 1 - 1) (k + 1 - 1) (k + 1 - 1) * Cm (k + 1 - 1) (k + 1 - 1) x✝) • (gB x✝).d = Cm k a x✝ • (gB x✝).d - (Gm k a k / Gm k k k) • Cm k k x✝ • (gB x✝).d -/ simp [sub_smul, mul_smul]
  have m (a) : mo a = (√(Gm a a a))⁻¹ • v a a := by simp only [mo, v, CC, smul_sum, smul_smul, inv_mul_eq_div]
  have G (k) : ∀ a b, Gm k a b = Sb (v k a) (v k b) := by
    induction k with
    --> ⊢ ∀ (a b : ℕ), Gm 0 a b = (Sb (v 0 a)) (v 0 b)
    | zero => intro a b; simp only [v]; bil; rw [Gm]; unfold Cm; simp only [if_true, Sb_g]; /-> a b : ℕ  ⊢ S0 a b = ∑ x ∈ range M1, C0 b x * ∑ x_1 ∈ range M1, C0 a x_1 * ((gB x_1).mul (gB x)).q -/ rfl
    --> ih : ∀ (a b : ℕ), Gm k a b = (Sb (v k a)) (v k b)
    --> ⊢ ∀ (a b : ℕ), Gm (k + 1) a b = (Sb (v (k + 1) a)) (v (k + 1) b)
    | succ k ih => intro a b; rw [Gm, vs, vs]; bil; simp [ih, Sb_comm (v k b) (v k k)]; /-> a b : ℕ  ⊢ (Sb (v k a)) (v k b) - (Sb (v k a)) (v k k) / (Sb (v k k)) (v k k) * (Sb (v k k)) (v k b) = (Sb (v k a)) (v k b) - (Sb (v k a)) (v k k) / (Sb (v k k)) (v k k) * (Sb (v k k)) (v k b) - (Sb (v k k)) (v k b) / (Sb (v k k)) (v k k) * ((Sb (v k a)) (v k k) - (Sb (v k a)) (v k k) / (Sb (v k k)) (v k k) * (Sb (v k k)) (v k k)) -/ grind
  clear_value v
  have O (a) (ha : a < M1) (k) (h : a < k) : ∀ b, Sb (v k b) (v a a) = 0 := by
    induction k, h using Nat.le_induction with
    --> ⊢ ∀ (b : ℕ), (Sb (v a.succ b)) (v a a) = 0
    | base => intro b; rw [vs]; bil; /-> b : ℕ  ⊢ (Sb (v a b)) (v a a) - Gm a b a / Gm a a a * (Sb (v a a)) (v a a) = 0 -/ simp [← G, (F.2.1.1 a ha).ne']
    --> hmn✝ : a.succ ≤ k;  ih : ∀ (b : ℕ), (Sb (v k b)) (v a a) = 0
    --> ⊢ ∀ (b : ℕ), (Sb (v (k + 1) b)) (v a a) = 0
    | succ k _ ih => intro b; rw [vs]; bil; /-> b : ℕ  ⊢ (Sb (v k b)) (v a a) - Gm k b k / Gm k k k * (Sb (v k k)) (v a a) = 0 -/ simp [ih]
  intro a ha b hb
  --> a : ℕ;  ha : a < M1;  b : ℕ;  hb : b < M1  ⊢ (Sb (mo a)) (mo b) = if a = b then 1 else 0
  rw [m, m]; bil
  --> ⊢ (√(Gm b b b))⁻¹ * ((√(Gm a a a))⁻¹ * (Sb (v a a)) (v b b)) = if a = b then 1 else 0
  rcases lt_trichotomy a b with h | rfl | h
  --> h : a < b
  · rw [Sb_comm, O a ha b h]; /-> ⊢ (√(Gm b b b))⁻¹ * ((√(Gm a a a))⁻¹ * 0) = if a = b then 1 else 0 -/ simp [h.ne]
  --> hb : a < M1  ⊢ (√(Gm a a a))⁻¹ * ((√(Gm a a a))⁻¹ * (Sb (v a a)) (v a a)) = if a = a then 1 else 0
  · have := F.2.1.1 a ha
    --> this : 0 < Gm a a a
    rw [← G, if_pos rfl]; field_simp; /-> ⊢ Gm a a a = √(Gm a a a) ^ 2 -/ rw [Real.sq_sqrt this.le]
  --> h : b < a
  · rw [O b hb a h]; simp [h.ne']
lemma Tk_eq (a b) : Tk a b = Tb (mo a) (mo b) := by rw [mo_bf]; simp only [Tb_g]; /-> ⊢ Tk a b = ∑ x ∈ range M1, CC b x * ∑ x_1 ∈ range M1, CC a x_1 * (gB x).ap ((gB x_1).ap kin) -/ rfl
lemma Vn_eq (a b) : Vn a b = Nb (mo a) (mo b) := by rw [mo_bf]; simp only [Nb_ap, Rn, Kb_g]; /-> ⊢ Vn a b = ∑ x ∈ range M1, CC b x * ∑ x_1 ∈ range M1, CC a x_1 * ∑ x_2 ∈ range 3, Zn x_2 * (gB x).ap ((gB x_1).ap (pot2 0)) (Rx x_2) (Ry x_2) 0 -/ rfl
lemma Vv_eq (a b) : Vv a b = Vb (mo a) (mo b) := by
  have this (f g : 𝒟) : Vb f g = Sb gV.d (f*g) := Sb_cg fun x => by simp; /-> f g : 𝒟;  x : Space  ⊢ gV.fn x * ↑f x * ↑g x = gV.fn x * (↑f x * ↑g x) -/ ring
  rw [mo_bf]; simp only [this, Gs.mul_d, Sb_g]; /-> ⊢ Vv a b = ∑ x ∈ range M1, CC b x * ∑ x_1 ∈ range M1, CC a x_1 * (gV.mul ((gB x_1).mul (gB x))).q -/ rfl
lemma V2_eq (a b) : V2 a b = Sb (gV.d*mo a) (gV.d*mo b) := by
  refine .trans ?_ (mo_bf (Vb.compl₂ (LinearMap.mulLeft ℝ gV.d)) a b).symm
  --> ⊢ V2 a b = ∑ j ∈ range M1, CC b j * ∑ i ∈ range M1, CC a i * ((LinearMap.compl₂ Vb (LinearMap.mulLeft ℝ gV.d)) (gB i).d) (gB j).d
  simp only [LinearMap.compl₂_apply, LinearMap.mulLeft_apply, Vb_ap, Gs.mul_d, Sb_g]; /-> ⊢ V2 a b = ∑ x ∈ range M1, CC b x * ∑ x_1 ∈ range M1, CC a x_1 * ((gV.mul (gB x_1)).mul (gV.mul (gB x))).q -/ rfl
lemma PP_eq (a b) : PP a b = Cb 0 (mo a) (mo b) := by rw [mo_bf]; simp only [Cb_g]; /-> ⊢ PP a b = ∑ x ∈ range M1, CC b x * ∑ x_1 ∈ range M1, CC a x_1 * (gB x).ap ((gB x_1).ap (cou 0)) -/ rfl
lemma tree_leaf {lo hi : ℕ → ℕ → ℝ} {ch sd : ℕ → ℕ} {nn D : ℕ}
    (H : ∀ n < nn, ch n = 0 ∨ n < ch n ∧ ch n+1 < nn ∧ sd n < D ∧ lo (ch n+1) (sd n) ≤ hi (ch n) (sd n) ∧ ∀ d < D, lo (ch n) d ≤ lo n d ∧ hi n d ≤ hi (ch n+1) d ∧ (d = sd n ∨ hi n d ≤ hi (ch n) d ∧ lo (ch n+1) d ≤ lo n d))
    (x : ℕ → ℝ) (n) (hn : n < nn) (hx : ∀ d < D, lo n d ≤ x d ∧ x d ≤ hi n d) : ∃ n < nn, ch n = 0 ∧ ∀ d < D, lo n d ≤ x d ∧ x d ≤ hi n d := by
  rcases H n hn with h | ⟨a, b, -, c, e⟩
  --> h : ch n = 0
  · exact ⟨n, hn, h, hx⟩
  --> a : n < ch n;  b : ch n + 1 < nn;  c : lo (ch n + 1) (sd n) ≤ hi (ch n) (sd n)
  --> e : ∀ d < D, lo (ch n) d ≤ lo n d ∧ hi n d ≤ hi (ch n + 1) d ∧ (d = sd n ∨ hi n d ≤ hi (ch n) d ∧ lo (ch n + 1) d ≤ lo n d)
  by_cases h : x (sd n) ≤ hi (ch n) (sd n)
  --> h : x (sd n) ≤ hi (ch n) (sd n)
  · exact tree_leaf H x (ch n) (by omega) fun d hd => by have := e d hd; have := hx d hd; clear H e hx; /-> d : ℕ;  hd : d < D;  this✝ : lo (ch n) d ≤ lo n d ∧ hi n d ≤ hi (ch n + 1) d ∧ (d = sd n ∨ hi n d ≤ hi (ch n) d ∧ lo (ch n + 1) d ≤ lo n d);  this : lo n d ≤ x d ∧ x d ≤ hi n d  ⊢ lo (ch n) d ≤ x d ∧ x d ≤ hi (ch n) d -/ grind
  --> h : ¬x (sd n) ≤ hi (ch n) (sd n)
  · exact tree_leaf H x (ch n+1) b fun d hd => by have := e d hd; have := hx d hd; clear H e hx; /-> d : ℕ;  hd : d < D;  this✝ : lo (ch n) d ≤ lo n d ∧ hi n d ≤ hi (ch n + 1) d ∧ (d = sd n ∨ hi n d ≤ hi (ch n) d ∧ lo (ch n + 1) d ≤ lo n d);  this : lo n d ≤ x d ∧ x d ≤ hi n d  ⊢ lo (ch n + 1) d ≤ x d ∧ x d ≤ hi (ch n + 1) d -/ grind
termination_by nn-n

end
section
-- Ineq Poin Orb
lemma box1 {l h x : ℝ} (hx : l ≤ x ∧ x ≤ h) : ∃ w : ℕ → ℝ, (∀ r, 0 ≤ w r) ∧ ∑ r ∈ range 2, w r = 1 ∧ ∀ a > 0, ∀ c,
    Real.exp (-a*(x-c)^2) ≤ ∑ r ∈ range 2, w r*up1 a ((l+h)/2-c) ((r-1/2)*(h-l)) ∧ 0 ≤ ∑ r ∈ range 2, w r*lo1 a ((l+h)/2-c) ((r-1/2)*(h-l)) ∧
    ∑ r ∈ range 2, w r*lo1 a ((l+h)/2-c) ((r-1/2)*(h-l)) ≤ Real.exp (-a*(x-c)^2) := by
  obtain ⟨p, q, hp, hq, s, e⟩ := Icc_subset_segment (𝕜 := ℝ) hx
  --> p q : ℝ;  hp : 0 ≤ p;  hq : 0 ≤ q;  s : p + q = 1;  e : p • l + q • h = x
  refine ⟨fun r => if r = 0 then p else q, by grind, by simpa [sum_range_succ], fun a ha c => ?_⟩
  --> a : ℝ;  ha : a > 0;  c : ℝ
  --> ⊢ Real.exp (-a * (x - c) ^ 2) ≤ ∑ r ∈ range 2, (fun r => if r = 0 then p else q) r * … ∧ 0 ≤ ∑ r ∈ range 2, (fun r => if r = 0 then p else q) r * … ∧ ∑ r ∈ range 2, (fun r => if r = 0 then p else q) r * … ≤ Real.exp (-a * (x - c) ^ 2)
  simp only [sum_range_succ, sum_range_zero, zero_add, if_true, one_ne_zero, if_false]
  --> ⊢ Real.exp (-a * (x - c) ^ 2) ≤ p * up1 a ((l + h) / 2 - c) ((↑0 - 1 / 2) * (h - l)) + q * up1 a ((l + h) / 2 - c) ((↑1 - 1 / 2) * (h - l)) ∧ 0 ≤ p * lo1 a ((l + h) / 2 - c) ((↑0 - 1 / 2) * (h - l)) + q * lo1 a ((l + h) / 2 - c) ((↑1 - 1 / 2) * (h - l)) ∧ p * lo1 a ((l + h) / 2 - c) ((↑0 - 1 / 2) * (h - l)) + q * lo1 a ((l + h) / 2 - c) ((↑1 - 1 / 2) * (h - l)) ≤ Real.exp (-a * (x - c) ^ 2)
  rw [show (((0:ℕ):ℝ)-1/2)*(h-l) = -((h-l)/2) by push_cast; ring, show (((1:ℕ):ℝ)-1/2)*(h-l) = (h-l)/2 by push_cast; /-> ⊢ (1 - 1 / 2) * (h - l) = (h - l) / 2 -/ ring,
    show x-c = (l+h)/2-c+(q-p)*((h-l)/2) by simp only [smul_eq_mul] at e; /-> e : p * l + q * h = x -/ grind]
  --> ⊢ Real.exp (-a * ((l + h) / 2 - c + (q - p) * ((h - l) / 2)) ^ 2) ≤ p * up1 a ((l + h) / 2 - c) (-((h - l) / 2)) + q * up1 a ((l + h) / 2 - c) ((h - l) / 2) ∧ 0 ≤ p * lo1 a ((l + h) / 2 - c) (-((h - l) / 2)) + q * lo1 a ((l + h) / 2 - c) ((h - l) / 2) ∧ p * lo1 a ((l + h) / 2 - c) (-((h - l) / 2)) + q * lo1 a ((l + h) / 2 - c) ((h - l) / 2) ≤ Real.exp (-a * ((l + h) / 2 - c + (q - p) * ((h - l) / 2)) ^ 2)
  generalize (l+h)/2-c = m; generalize (h-l)/2 = H
  --> m H : ℝ
  --> ⊢ Real.exp (-a * (m + (q - p) * H) ^ 2) ≤ p * up1 a m (-H) + q * up1 a m H ∧ 0 ≤ p * lo1 a m (-H) + q * lo1 a m H ∧ p * lo1 a m (-H) + q * lo1 a m H ≤ Real.exp (-a * (m + (q - p) * H) ^ 2)
  constructor
  --> ⊢ Real.exp (-a * (m + (q - p) * H) ^ 2) ≤ p * up1 a m (-H) + q * up1 a m H
  · refine le_trans ?_ (convexOn_exp.2 trivial trivial hp hq s)
    --> ⊢ … ≤ Real.exp (p • (-a * m * m - 2 * a * m * -H) + q • (-a * m * m - 2 * a * m * H))
    simp only [smul_eq_mul, Real.exp_le_exp]
    --> ⊢ -a * (m + (q - p) * H) ^ 2 ≤ p * (-a * m * m - 2 * a * m * -H) + q * (-a * m * m - 2 * a * m * H)
    linear_combination mul_nonneg ha.le (sq_nonneg ((q-p)*H))+a*m*m*s
  --> ⊢ 0 ≤ p * lo1 a m (-H) + q * lo1 a m H ∧ p * lo1 a m (-H) + q * lo1 a m H ≤ Real.exp (-a * (m + (q - p) * H) ^ 2)
  simp only [lo1, mul_neg, abs_neg, neg_mul, neg_neg]
  split_ifs with k
  swap; /-> k : ¬|2 * a * m * H| < 1  ⊢ 0 ≤ p * 0 + q * 0 ∧ p * 0 + q * 0 ≤ Real.exp (-(a * (m + (q - p) * H) ^ 2)) -/ simp [Real.exp_nonneg]
  --> k : |2 * a * m * H| < 1
  --> ⊢ 0 ≤ p * (Real.exp (-(a * m * m) - a * H * H) * (1 - -(2 * a * m * H))) + q * (Real.exp (-(a * m * m) - a * H * H) * (1 - 2 * a * m * H)) ∧ p * (Real.exp (-(a * m * m) - a * H * H) * (1 - -(2 * a * m * H))) + q * (Real.exp (-(a * m * m) - a * H * H) * (1 - 2 * a * m * H)) ≤ Real.exp (-(a * (m + (q - p) * H) ^ 2))
  obtain ⟨k1, k2⟩ := abs_lt.1 k
  --> k1 : -1 < 2 * a * m * H;  k2 : 2 * a * m * H < 1
  constructor
  --> ⊢ 0 ≤ p * (Real.exp (-(a * m * m) - a * H * H) * (1 - -(2 * a * m * H))) + q * (Real.exp (-(a * m * m) - a * H * H) * (1 - 2 * a * m * H))
  · have : 0 ≤ 1- -(2*a*m*H) := by linarith
    have : 0 ≤ 1-2*a*m*H := by linarith
    positivity
  --> ⊢ p * (Real.exp (-(a * m * m) - a * H * H) * (1 - -(2 * a * m * H))) + q * (Real.exp (-(a * m * m) - a * H * H) * (1 - 2 * a * m * H)) ≤ Real.exp (-(a * (m + (q - p) * H) ^ 2))
  calc _ = Real.exp (-(a*m*m)-a*H*H)*(-2*a*m*H*(q-p)+1) := by grind
    _ ≤ _ := by
      grw [Real.add_one_le_exp, ← Real.exp_add, Real.exp_le_exp]
      --> ⊢ -(a * m * m) - a * H * H + -2 * a * m * H * (q - p) ≤ -(a * (m + (q - p) * H) ^ 2)
      have : 0 ≤ a*H^2*p*q := by positivity
      obtain rfl : p = 1-q := by linarith
      --> ⊢ -(a * m * m) - a * H * H + -2 * a * m * H * (q - (1 - q)) ≤ -(a * (m + (q - (1 - q)) * H) ^ 2)
      linarith
lemma avg3 (u v w : ℕ → ℝ) (b : ℕ → ℝ) (f g h : ℕ → ℕ → ℝ) (K) :
    ∑ k ∈ range K, b k*((∑ r ∈ range 2, u r*f r k)*(∑ r ∈ range 2, v r*g r k)*∑ r ∈ range 2, w r*h r k) =
    ∑ r ∈ range 2, u r*∑ s ∈ range 2, v s*∑ t ∈ range 2, w t*∑ k ∈ range K, b k*(f r k*g s k*h t k) := by
  simp only [sum_range_succ, sum_range_zero, zero_add, mul_sum, ← sum_add_distrib]; congr! 1; /-> a✝ : x✝ ∈ range K  ⊢ (long) -/ ring
lemma avg_le {w f : ℕ → ℝ} {c} (p : ∀ r, 0 ≤ w r) (s : ∑ r ∈ range 2, w r = 1) (h : ∀ r < 2, f r ≤ c) : ∑ r ∈ range 2, w r*f r ≤ c :=
  (sum_le_sum fun r hr => mul_le_mul_of_nonneg_left (h r (mem_range.1 hr)) (p r)).trans (by rw [← sum_mul, s, one_mul])
lemma avg_ge {w f : ℕ → ℝ} {c} (p : ∀ r, 0 ≤ w r) (s : ∑ r ∈ range 2, w r = 1) (h : ∀ r < 2, c ≤ f r) : c ≤ ∑ r ∈ range 2, w r*f r :=
  le_trans (by rw [← sum_mul, s, one_mul]) (sum_le_sum fun r hr => mul_le_mul_of_nonneg_left (h r (mem_range.1 hr)) (p r))
lemma sub_list {K m} {l : ℕ → ℕ} (h : ∀ j < m, l j < K ∧ ∀ i < j, l i < l j) (f : ℕ → ℝ) (p : ∀ k ∈ range K, 0 ≤ f k) : ∑ j ∈ range m, f (l j) ≤ ∑ k ∈ range K, f k := by
  rw [← sum_image (g := l)]
  --> ⊢ ∑ x ∈ image l (range m), f x ≤ ∑ k ∈ range K, f k
  · exact sum_le_sum_of_subset_of_nonneg (image_subset_iff.2 fun j hj => mem_range.2 (h j (mem_range.1 hj)).1) fun k hk _ => p k hk
  --> ⊢ Set.InjOn l ↑(range m)
  intro i hi j hj e
  --> i : ℕ;  hi : i ∈ ↑(range m);  j : ℕ;  hj : j ∈ ↑(range m);  e : l i = l j  ⊢ i = j
  have a := (h i (by simpa using hi)).2 j; have b := (h j (by simpa using hj)).2 i; /-> a : j < i → l j < l i;  b : i < j → l i < l j -/ omega
lemma cover_pt (F : Facts) {e} (he : e < 2) (x : Space) : ∑ k ∈ range KW, cb e k*Real.exp (-ca e k*‖x-(gW e k).P‖^2) ≤ share e ∧
    (1+cC e)*∑ j ∈ range 3, Zn j/√(max (‖x-Rn j‖^2) ((4*eta)^2))+lam*Real.exp (-1.2*‖x-Rn 2‖^2)+c0 e ≤ ∑ k ∈ range KW, cab e k*Real.exp (-ca e k*‖x-(gW e k).P‖^2) := by
  obtain ⟨⟨-, -, hl, -⟩, -, ⟨et, A⟩, T, ⟨hGL, L⟩, -⟩ := F
  --> hl : 0 ≤ lam;  et : 0 < eta
  --> A : ∀ e < 2, 0 < th e ∧ 0 ≤ tt e ∧ 0 < cC e ∧ 0 < nn e ∧ (∀ d < 3, lo e 0 d ≤ -64 ∧ 64 ≤ hi e 0 d) ∧ (∀ k < KW, 0 < ca e k ∧ 0 < cb e k ∧ ∀ d < 3, |cc e k d| ≤ 16) ∧ ∑ k ∈ range KW, cb e k * Real.exp (-ca e k * 2304) ≤ share e ∧ (1 + cC e) * (9 / 48) + lam * Real.exp (-1.2 * 2304) + c0 e ≤ 0
  --> T : ∀ e < 2, ∀ n < nn e, ch e n = 0 ∨ n < ch e n ∧ ch e n + 1 < nn e ∧ sd e n < 3 ∧ lo e (ch e n + 1) (sd e n) ≤ hi e (ch e n) (sd e n) ∧ ∀ d < 3, lo e (ch e n) d ≤ lo e n d ∧ hi e n d ≤ hi e (ch e n + 1) d ∧ (d = sd e n ∨ hi e n d ≤ hi e (ch e n) d ∧ lo e (ch e n + 1) d ≤ lo e n d)
  --> hGL : ∀ e < 2, ∀ g < NGr, ∀ j < gLn e g, gLs e g j < KW ∧ ∀ i < j, gLs e g i < gLs e g j
  --> L : ∀ e < 2, ∀ n < nn e, 0 < ch e n ∨ gOf e n < NGr ∧ (∀ d < 3, lo e (gAn e (gOf e n)) d ≤ lo e n d ∧ hi e n d ≤ hi e (gAn e (gOf e n)) d) ∧ ∀ r < 2, ∀ s < 2, ∀ t < 2, upSum e (gOf e n) (iv e n 0) (iv e n 1) (iv e n 2) r s t ≤ gRs e (gOf e n) ∧ need e n ≤ loSum e (gOf e n) (iv e n 0) (iv e n 1) (iv e n 2) r s t
  obtain ⟨-, -, hC, n0, root, hk, o1, o2⟩ := A e he
  --> hC : 0 < cC e;  n0 : 0 < nn e;  root : ∀ d < 3, lo e 0 d ≤ -64 ∧ 64 ≤ hi e 0 d
  --> hk : ∀ k < KW, 0 < ca e k ∧ 0 < cb e k ∧ ∀ d < 3, |cc e k d| ≤ 16
  --> o1 : ∑ k ∈ range KW, cb e k * Real.exp (-ca e k * 2304) ≤ share e
  --> o2 : (1 + cC e) * (9 / 48) + lam * Real.exp (-1.2 * 2304) + c0 e ≤ 0
  have bp (k) (h : k ∈ range KW) : 0 ≤ cb e k := (hk k (mem_range.1 h)).2.1.le
  have ap (k) (h : k ∈ range KW) : 0 ≤ cab e k := mul_nonneg (bp k h) (ca_pos e k).le
  by_cases hx : ∀ d, |x d| ≤ 64
  --> hx : ∀ (d : Fin 3), |x.ofLp d| ≤ 64
  · obtain ⟨n, hn, c, B⟩ := tree_leaf (T e he) (fun d => x (Fin.ofNat 3 d)) 0 n0 fun d hd => by
      --> d : ℕ;  hd : d < 3  ⊢ lo e 0 d ≤ x.ofLp (Fin.ofNat 3 d) ∧ x.ofLp (Fin.ofNat 3 d) ≤ hi e 0 d
      have := abs_le.1 (hx (Fin.ofNat 3 d)); have := root d hd; /-> this✝ : -64 ≤ x.ofLp (Fin.ofNat 3 d) ∧ x.ofLp (Fin.ofNat 3 d) ≤ 64;  this : lo e 0 d ≤ -64 ∧ 64 ≤ hi e 0 d -/ constructor <;> linarith
    --> n : ℕ;  hn : n < nn e;  c : ch e n = 0
    --> B : ∀ d < 3, lo e n d ≤ x.ofLp (Fin.ofNat 3 d) ∧ x.ofLp (Fin.ofNat 3 d) ≤ hi e n d
    have B0 : lo e n 0 ≤ x 0 ∧ x 0 ≤ hi e n 0 := B 0 (by omega)
    have B1 : lo e n 1 ≤ x 1 ∧ x 1 ≤ hi e n 1 := B 1 (by omega)
    have B2 : lo e n 2 ≤ x 2 ∧ x 2 ≤ hi e n 2 := B 2 (by omega)
    obtain ⟨u, u0, u1, U⟩ := box1 B0
    --> u : ℕ → ℝ;  u0 : ∀ (r : ℕ), 0 ≤ u r;  u1 : ∑ r ∈ range 2, u r = 1
    --> U : ∀ a > 0, ∀ (c : ℝ), Real.exp (-a * (x.ofLp 0 - c) ^ 2) ≤ ∑ r ∈ range 2, u r * up1 a ((lo e n 0 + hi e n 0) / 2 - c) ((↑r - 1 / 2) * (hi e n 0 - lo e n 0)) ∧ 0 ≤ ∑ r ∈ range 2, u r * lo1 a ((lo e n 0 + hi e n 0) / 2 - c) ((↑r - 1 / 2) * (hi e n 0 - lo e n 0)) ∧ ∑ r ∈ range 2, u r * lo1 a ((lo e n 0 + hi e n 0) / 2 - c) ((↑r - 1 / 2) * (hi e n 0 - lo e n 0)) ≤ Real.exp (-a * (x.ofLp 0 - c) ^ 2)
    obtain ⟨v, v0, v1, V⟩ := box1 B1
    --> v : ℕ → ℝ;  v0 : ∀ (r : ℕ), 0 ≤ v r;  v1 : ∑ r ∈ range 2, v r = 1
    --> V : ∀ a > 0, ∀ (c : ℝ), Real.exp (-a * (x.ofLp 1 - c) ^ 2) ≤ ∑ r ∈ range 2, v r * up1 a ((lo e n 1 + hi e n 1) / 2 - c) ((↑r - 1 / 2) * (hi e n 1 - lo e n 1)) ∧ 0 ≤ ∑ r ∈ range 2, v r * lo1 a ((lo e n 1 + hi e n 1) / 2 - c) ((↑r - 1 / 2) * (hi e n 1 - lo e n 1)) ∧ ∑ r ∈ range 2, v r * lo1 a ((lo e n 1 + hi e n 1) / 2 - c) ((↑r - 1 / 2) * (hi e n 1 - lo e n 1)) ≤ Real.exp (-a * (x.ofLp 1 - c) ^ 2)
    obtain ⟨w, w0, w1, W⟩ := box1 B2
    --> w : ℕ → ℝ;  w0 : ∀ (r : ℕ), 0 ≤ w r;  w1 : ∑ r ∈ range 2, w r = 1
    --> W : ∀ a > 0, ∀ (c : ℝ), Real.exp (-a * (x.ofLp 2 - c) ^ 2) ≤ ∑ r ∈ range 2, w r * up1 a ((lo e n 2 + hi e n 2) / 2 - c) ((↑r - 1 / 2) * (hi e n 2 - lo e n 2)) ∧ 0 ≤ ∑ r ∈ range 2, w r * lo1 a ((lo e n 2 + hi e n 2) / 2 - c) ((↑r - 1 / 2) * (hi e n 2 - lo e n 2)) ∧ ∑ r ∈ range 2, w r * lo1 a ((lo e n 2 + hi e n 2) / 2 - c) ((↑r - 1 / 2) * (hi e n 2 - lo e n 2)) ≤ Real.exp (-a * (x.ofLp 2 - c) ^ 2)
    obtain ⟨hg, GB, L⟩ := (L e he n hn).resolve_left (by omega)
    --> hg : gOf e n < NGr
    --> GB : ∀ d < 3, lo e (gAn e (gOf e n)) d ≤ lo e n d ∧ hi e n d ≤ hi e (gAn e (gOf e n)) d
    --> L : ∀ r < 2, ∀ s < 2, ∀ t < 2, upSum e (gOf e n) (iv e n 0) (iv e n 1) (iv e n 2) r s t ≤ gRs e (gOf e n) ∧ need e n ≤ loSum e (gOf e n) (iv e n 0) (iv e n 1) (iv e n 2) r s t
    replace hGL := hGL e he _ hg
    --> hGL : ∀ j < gLn e (gOf e n), gLs e (gOf e n) j < KW ∧ ∀ i < j, gLs e (gOf e n) i < gLs e (gOf e n) j
    have gm (j) (h : j ∈ range (gLn e (gOf e n))) := mem_range.2 (hGL j (mem_range.1 h)).1
    --> gm : ∀ j ∈ range (gLn e (gOf e n)), gLs e (gOf e n) j ∈ range KW
    replace U k := U _ (ca_pos e k) (cc e k 0)
    --> U : ∀ (k : ℕ), Real.exp (-ca e k * (x.ofLp 0 - cc e k 0) ^ 2) ≤ ∑ r ∈ range 2, u r * up1 (ca e k) ((lo e n 0 + hi e n 0) / 2 - cc e k 0) … ∧ 0 ≤ ∑ r ∈ range 2, u r * lo1 (ca e k) ((lo e n 0 + hi e n 0) / 2 - cc e k 0) … ∧ ∑ r ∈ range 2, u r * lo1 (ca e k) ((lo e n 0 + hi e n 0) / 2 - cc e k 0) … ≤ Real.exp (-ca e k * (x.ofLp 0 - cc e k 0) ^ 2)
    replace V k := V _ (ca_pos e k) (cc e k 1)
    --> V : ∀ (k : ℕ), Real.exp (-ca e k * (x.ofLp 1 - cc e k 1) ^ 2) ≤ ∑ r ∈ range 2, v r * up1 (ca e k) ((lo e n 1 + hi e n 1) / 2 - cc e k 1) … ∧ 0 ≤ ∑ r ∈ range 2, v r * lo1 (ca e k) ((lo e n 1 + hi e n 1) / 2 - cc e k 1) … ∧ ∑ r ∈ range 2, v r * lo1 (ca e k) ((lo e n 1 + hi e n 1) / 2 - cc e k 1) … ≤ Real.exp (-ca e k * (x.ofLp 1 - cc e k 1) ^ 2)
    replace W k := W _ (ca_pos e k) (cc e k 2)
    --> W : ∀ (k : ℕ), Real.exp (-ca e k * (x.ofLp 2 - cc e k 2) ^ 2) ≤ ∑ r ∈ range 2, w r * up1 (ca e k) ((lo e n 2 + hi e n 2) / 2 - cc e k 2) … ∧ 0 ≤ ∑ r ∈ range 2, w r * lo1 (ca e k) ((lo e n 2 + hi e n 2) / 2 - cc e k 2) … ∧ ∑ r ∈ range 2, w r * lo1 (ca e k) ((lo e n 2 + hi e n 2) / 2 - cc e k 2) … ≤ Real.exp (-ca e k * (x.ofLp 2 - cc e k 2) ^ 2)
    have E (k) : Real.exp (-ca e k*‖x-(gW e k).P‖^2) = Real.exp (-ca e k*(x 0-cc e k 0)^2)*Real.exp (-ca e k*(x 1-cc e k 1)^2)*Real.exp (-ca e k*(x 2-cc e k 2)^2) := by
      rw [nsq, mul_add, mul_add, Real.exp_add, Real.exp_add]; /-> ⊢ Real.exp (-ca e k * (x - (gW e k).P).ofLp 0 ^ 2) * Real.exp (-ca e k * (x - (gW e k).P).ofLp 1 ^ 2) * Real.exp (-ca e k * (x - (gW e k).P).ofLp 2 ^ 2) = … -/ rfl
    have m3 {a b c d e f : ℝ} (_ : 0 ≤ a) (_ : 0 ≤ b) (_ : 0 ≤ c) (_ : a ≤ d) (_ : b ≤ e) (_ : c ≤ f) : a*b*c ≤ d*e*f := by
      have : 0 ≤ d := by linarith
      have : 0 ≤ e := by linarith
      gcongr
    constructor
    --> ⊢ ∑ k ∈ range KW, cb e k * Real.exp (-ca e k * ‖x - (gW e k).P‖ ^ 2) ≤ share e
    · have g {d} (hd : d < 3) {x : ℝ} (hx : lo e n d ≤ x ∧ x ≤ hi e n d) (c) : gap1 (lo e (gAn e (gOf e n)) d) (hi e (gAn e (gOf e n)) d) c^2 ≤ (x-c)^2 := by
        have := GB d hd; rw [sq_le_sq, gap1]; clear * - hx this; /-> this : lo e (gAn e (gOf e n)) d ≤ lo e n d ∧ hi e n d ≤ hi e (gAn e (gOf e n)) d  ⊢ |max 0 (max (lo e (gAn e (gOf e n)) d - c) (c - hi e (gAn e (gOf e n)) d))| ≤ |x - c| -/ grind
      have s := sub_list hGL (fun k => gFb e (gOf e n) k-cb e k*Real.exp (-ca e k*‖x-(gW e k).P‖^2)) fun k h => sub_nonneg.2 <|
        mul_le_mul_of_nonneg_left (Real.exp_le_exp.2 (mul_le_mul_of_nonpos_left (by
          --> k : ℕ;  h : k ∈ range KW
          --> ⊢ gap1 (lo e (gAn e (gOf e n)) 0) (hi e (gAn e (gOf e n)) 0) (cc e k 0) ^ 2 + gap1 (lo e (gAn e (gOf e n)) 1) (hi e (gAn e (gOf e n)) 1) (cc e k 1) ^ 2 + gap1 (lo e (gAn e (gOf e n)) 2) (hi e (gAn e (gOf e n)) 2) (cc e k 2) ^ 2 ≤ ‖x - (gW e k).P‖ ^ 2
          rw [nsq]; exact add_le_add (add_le_add (g (by omega) B0 _) (g (by omega) B1 _)) (g (by omega) B2 _)) (neg_nonpos.2 (ca_pos e k).le))) (bp k h)
      --> s : ∑ j ∈ range (gLn e (gOf e n)), (gFb e (gOf e n) (gLs e (gOf e n) j) - cb e (gLs e (gOf e n) j) * Real.exp (-ca e (gLs e (gOf e n) j) * ‖x - (gW e (gLs e (gOf e n) j)).P‖ ^ 2)) ≤ ∑ k ∈ range KW, (gFb e (gOf e n) k - cb e k * Real.exp (-ca e k * ‖x - (gW e k).P‖ ^ 2))
      simp only [sum_sub_distrib] at s
      --> s : ∑ x ∈ range (gLn e (gOf e n)), gFb e (gOf e n) (gLs e (gOf e n) x) - ∑ x_1 ∈ range (gLn e (gOf e n)), cb e (gLs e (gOf e n) x_1) * Real.exp (-ca e (gLs e (gOf e n) x_1) * ‖x - (gW e (gLs e (gOf e n) x_1)).P‖ ^ 2) ≤ ∑ x ∈ range KW, gFb e (gOf e n) x - ∑ x_1 ∈ range KW, cb e x_1 * Real.exp (-ca e x_1 * ‖x - (gW e x_1).P‖ ^ 2)
      suffices ∑ j ∈ range (gLn e (gOf e n)), cb e (gLs e (gOf e n) j)*Real.exp (-ca e (gLs e (gOf e n) j)*‖x-(gW e (gLs e (gOf e n) j)).P‖^2) ≤ gRs e (gOf e n) by
        --> this : ∑ j ∈ range (gLn e (gOf e n)), cb e (gLs e (gOf e n) j) * Real.exp (-ca e (gLs e (gOf e n) j) * ‖x - (gW e (gLs e (gOf e n) j)).P‖ ^ 2) ≤ gRs e (gOf e n)
        rw [gRs] at this; /-> this : … ≤ share e - (∑ k ∈ range KW, gFb e (gOf e n) k - ∑ j ∈ range (gLn e (gOf e n)), gFb e (gOf e n) (gLs e (gOf e n) j)) -/ linarith only [s, this]
      simp only [E]
      --> ⊢ ∑ x_1 ∈ range (gLn e (gOf e n)), cb e (gLs e (gOf e n) x_1) * (Real.exp (-ca e (gLs e (gOf e n) x_1) * (x.ofLp 0 - cc e (gLs e (gOf e n) x_1) 0) ^ 2) * Real.exp (-ca e (gLs e (gOf e n) x_1) * (x.ofLp 1 - cc e (gLs e (gOf e n) x_1) 1) ^ 2) * Real.exp (-ca e (gLs e (gOf e n) x_1) * (x.ofLp 2 - cc e (gLs e (gOf e n) x_1) 2) ^ 2)) ≤ gRs e (gOf e n)
      refine (sum_le_sum fun k h => mul_le_mul_of_nonneg_left (m3 (Real.exp_nonneg _) (Real.exp_nonneg _) (Real.exp_nonneg _) (U _).1 (V _).1 (W _).1) (bp _ (gm k h))).trans ?_
      rw [avg3]
      exact avg_le u0 u1 fun r hr => avg_le v0 v1 fun s hs => avg_le w0 w1 fun t ht => (L r hr s hs t ht).1
    --> ⊢ (1 + cC e) * ∑ j ∈ range 3, Zn j / √(max (‖x - Rn j‖ ^ 2) ((4 * eta) ^ 2)) + lam * Real.exp (-1.2 * ‖x - Rn 2‖ ^ 2) + c0 e ≤ ∑ k ∈ range KW, cab e k * Real.exp (-ca e k * ‖x - (gW e k).P‖ ^ 2)
    refine le_trans ?_ (sub_list hGL _ fun k h => mul_nonneg (ap k h) (Real.exp_nonneg _))
    --> ⊢ … ≤ ∑ j ∈ range (gLn e (gOf e n)), cab e (gLs e (gOf e n) j) * Real.exp (-ca e (gLs e (gOf e n) j) * ‖x - (gW e (gLs e (gOf e n) j)).P‖ ^ 2)
    simp only [E]
    --> ⊢ … ≤ ∑ x_1 ∈ range (gLn e (gOf e n)), cab e (gLs e (gOf e n) x_1) * (Real.exp (-ca e (gLs e (gOf e n) x_1) * (x.ofLp 0 - cc e (gLs e (gOf e n) x_1) 0) ^ 2) * Real.exp (-ca e (gLs e (gOf e n) x_1) * (x.ofLp 1 - cc e (gLs e (gOf e n) x_1) 1) ^ 2) * Real.exp (-ca e (gLs e (gOf e n) x_1) * (x.ofLp 2 - cc e (gLs e (gOf e n) x_1) 2) ^ 2))
    refine le_trans (b := need e n) ?_ (le_trans ?_ (sum_le_sum fun k h => mul_le_mul_of_nonneg_left (m3 (U _).2.1 (V _).2.1 (W _).2.1 (U _).2.2 (V _).2.2 (W _).2.2) (ap _ (gm k h))))
    --> ⊢ … ≤ need e n
    · have g {l h x : ℝ} (hx : l ≤ x ∧ x ≤ h) (c) : gap1 l h c^2 ≤ (x-c)^2 := by rw [sq_le_sq, gap1]; clear * - hx; /-> ⊢ |max 0 (max (l - c) (c - h))| ≤ |x - c| -/ grind
      have b (j) : bd2 e n j ≤ ‖x-Rn j‖^2 := by rw [nsq]; /-> ⊢ bd2 e n j ≤ (x - Rn j).ofLp 0 ^ 2 + (x - Rn j).ofLp 1 ^ 2 + (x - Rn j).ofLp 2 ^ 2 -/ exact add_le_add (add_le_add (g B0 _) (g B1 _)) (g B2 _)
      simp only [need, neg_mul]; gcongr
      --> j : ℕ;  a✝ : j ∈ range 3  ⊢ 0 ≤ Zn j
      exacts [Zn_nn _, b _, b _]
    rw [avg3]
    exact avg_ge u0 u1 fun r hr => avg_ge v0 v1 fun s hs => avg_ge w0 w1 fun t ht => (L r hr s hs t ht).2
  --> hx : ¬∀ (d : Fin 3), |x.ofLp d| ≤ 64
  push Not at hx
  --> hx : ∃ d, 64 < |x.ofLp d|
  obtain ⟨d, hd⟩ := hx
  --> d : Fin 3;  hd : 64 < |x.ofLp d|
  have far (P : Space) (h : |P d| ≤ 16) : 2304 ≤ ‖x-P‖^2 := by
    have a : |x d-P d| ≤ _ := PiLp.norm_apply_le (x-P) d
    --> a : |x.ofLp d - P.ofLp d| ≤ ‖x - P‖
    have : 48 ≤ ‖x-P‖ := by linarith [abs_sub_abs_le_abs_sub (x d) (P d)]
    nlinarith only [this]
  constructor
  --> ⊢ ∑ k ∈ range KW, cb e k * Real.exp (-ca e k * ‖x - (gW e k).P‖ ^ 2) ≤ share e
  · refine le_trans (sum_le_sum fun k h => ?_) o1
    --> k : ℕ;  h : k ∈ range KW
    --> ⊢ cb e k * Real.exp (-ca e k * ‖x - (gW e k).P‖ ^ 2) ≤ cb e k * Real.exp (-ca e k * 2304)
    have := bp k h; have := ca_pos e k
    --> this✝ : 0 ≤ cb e k;  this : 0 < ca e k
    simp only [neg_mul]; gcongr; apply far
    --> ⊢ |(gW e k).P.ofLp d| ≤ 16
    have := (hk k (mem_range.1 h)).2.2 d d.2
    --> this : |cc e k ↑d| ≤ 16
    fin_cases d <;> exact this
  --> ⊢ (1 + cC e) * ∑ j ∈ range 3, Zn j / √(max (‖x - Rn j‖ ^ 2) ((4 * eta) ^ 2)) + lam * Real.exp (-1.2 * ‖x - Rn 2‖ ^ 2) + c0 e ≤ ∑ k ∈ range KW, cab e k * Real.exp (-ca e k * ‖x - (gW e k).P‖ ^ 2)
  have b (j) := far (Rn j) (by fin_cases d <;> simp [Rn, Rx, Ry] <;> split_ifs <;> norm_num [abs_le])
  --> b : ∀ (j : ℕ), 2304 ≤ ‖x - Rn j‖ ^ 2
  refine le_trans (le_trans ?_ o2) (sum_nonneg fun k h => mul_nonneg (ap k h) (Real.exp_nonneg _))
  --> ⊢ … ≤ (1 + cC e) * (9 / 48) + lam * Real.exp (-1.2 * 2304) + c0 e
  rw [show (9/48:ℝ) = ∑ j ∈ range 3, Zn j/48 by norm_num [sum_range_succ, Zn]]
  --> ⊢ … ≤ (1 + cC e) * ∑ j ∈ range 3, Zn j / 48 + lam * Real.exp (-1.2 * 2304) + c0 e
  simp only [neg_mul]; gcongr with j
  --> j : ℕ;  a✝ : j ∈ range 3  ⊢ 0 ≤ Zn j
  exacts [Zn_nn _, Real.le_sqrt_of_sq_le (le_max_of_le_left (by linarith [b j])), b _]
lemma inv_cut {r e : ℝ} (hr : 0 ≤ r) (he : 0 < e) : r⁻¹ ≤ e*(r^2)⁻¹+1/√(max (r^2) ((4*e)^2)) := by
  rcases hr.eq_or_lt with rfl | h
  --> hr : 0 ≤ 0  ⊢ 0⁻¹ ≤ e * (0 ^ 2)⁻¹ + 1 / √(max (0 ^ 2) ((4 * e) ^ 2))
  · rw [inv_zero]; /-> ⊢ 0 ≤ e * (0 ^ 2)⁻¹ + 1 / √(max (0 ^ 2) ((4 * e) ^ 2)) -/ positivity
  --> h : 0 < r
  rcases max_choice (r^2) ((4*e)^2) with k | k <;> rw [k, Real.sqrt_sq (by positivity)] <;> field_simp <;> nlinarith [sq_nonneg (r-2*e)]
def bW (e k : ℕ) : ℝ := cab e k*√(Real.pi*(1/ca e k))^3
lemma cover (F : Facts) {e} (he : e < 2) (g : 𝒟) : (1+cC e)*Nb g g+lam*Vb g g+c0 e*Sb g g ≤ (1-th e-tt e)*Tb g g+∑ k ∈ range KW, bW e k*Sb (gW e k).d g^2 := by
  have et := F.2.2.1.1
  --> et : 0 < eta
  obtain ⟨-, -, hC, -, -, hk, -⟩ := F.2.2.1.2 e he
  --> hC : 0 < cC e;  hk : ∀ k < KW, 0 < ca e k ∧ 0 < cb e k ∧ ∀ d < 3, |cc e k d| ≤ 16
  choose u hu pu using fun k => poin3 (gW e k) rfl g
  --> u : ℕ → ℝ;  hu : ∀ (k : ℕ), HI (fun x => (gW e k).fn x * (1 / 2 * ∑ d, pd d g x * pd d g x)) (u k)
  --> pu : ∀ (k : ℕ), (Sb ((gW e k).d * g)) g - (Sb (gW e k).d) g ^ 2 ≤ (gW e k).s * u k
  choose v hv pv using fun n => hardy1 (Rn n) g
  --> v : ℕ → ℝ;  hv : ∀ (n : ℕ), HI (fun x => (‖x - Rn n‖ ^ 2)⁻¹ * ↑g x ^ 2) (v n)
  --> pv : ∀ (n : ℕ), v n ≤ 8 * (Tb g) g
  have w (k x) : bW e k*(gW e k).fn x = cab e k*Real.exp (-ca e k*‖x-(gW e k).P‖^2) := by
    change _*(1*nrm (1/ca e k) _) = _
    --> ⊢ bW e k * (1 * nrm (1 / ca e k) (‖x - (gW e k).P‖ ^ 2)) = cab e k * Real.exp (-ca e k * ‖x - (gW e k).P‖ ^ 2)
    have := ca_pos e k
    --> this : 0 < ca e k
    rw [bW, nrm]; /-> ⊢ cab e k * √(Real.pi * (1 / ca e k)) ^ 3 * (1 * (Real.exp (-‖x - (gW e k).P‖ ^ 2 / (1 / ca e k)) / √(Real.pi * (1 / ca e k)) ^ 3)) = … -/ field_simp
  have A := (HI.sum (range KW) fun k _ => ((hu k).mul (1/ca e k)).mul (bW e k)).le ((Tb_hi g g).mul (share e)) fun x => by
    --> x : Space
    --> ⊢ ∑ i ∈ range KW, bW e i * (1 / ca e i * ((gW e i).fn x * (1 / 2 * ∑ d, pd d g x * pd d g x))) ≤ share e * (1 / 2 * ∑ d, pd d g x * pd d g x)
    refine le_trans ?_ (mul_le_mul_of_nonneg_right (cover_pt F he x).1 (by simp only [← sq]; /-> ⊢ 0 ≤ 1 / 2 * ∑ x_1, pd x_1 g x ^ 2 -/ positivity))
    --> ⊢ … ≤ (∑ k ∈ range KW, cb e k * Real.exp (-ca e k * ‖x - (gW e k).P‖ ^ 2)) * (1 / 2 * ∑ d, pd d g x * pd d g x)
    rw [sum_mul]; refine sum_le_sum fun k _ => le_of_eq ?_
    --> k : ℕ;  x✝ : k ∈ range KW
    --> ⊢ bW e k * (1 / ca e k * ((gW e k).fn x * (1 / 2 * ∑ d, pd d g x * pd d g x))) = … * (1 / 2 * ∑ d, pd d g x * pd d g x)
    have a := w k x; have b := (ca_pos e k).ne'
    --> a : bW e k * (gW e k).fn x = cab e k * Real.exp (-ca e k * ‖x - (gW e k).P‖ ^ 2);  b : ca e k ≠ 0
    rw [cab] at a; generalize Real.exp _ = t at a ⊢; clear * - a b; /-> t : ℝ;  a : bW e k * (gW e k).fn x = cb e k * ca e k * t  ⊢ … = cb e k * t * (1 / 2 * ∑ d, pd d g x * pd d g x) -/ grind
  --> A : ∑ i ∈ range KW, bW e i * (1 / ca e i * u i) ≤ share e * (Tb g) g
  have B := ((((HI.sum (range 3) fun n _ => ((Kb_hi 0 (Rn n) g g).sub ((hv n).mul eta)).mul (Zn n)).mul (1+cC e)).add ((Sb_hi (gV.d*g) g).mul lam)).add ((Sb_hi g g).mul (c0 e))).le
    (HI.sum (range KW) fun k _ => (Sb_hi ((gW e k).d*g) g).mul (bW e k)) fun x => by
      --> x : Space
      --> ⊢ (1 + cC e) * ∑ i ∈ range 3, Zn i * (↑g x * ↑g x * kr 0 (x - Rn i) - eta * ((‖x - Rn i‖ ^ 2)⁻¹ * ↑g x ^ 2)) + lam * (↑(gV.d * g) x * ↑g x) + c0 e * (↑g x * ↑g x) ≤ ∑ i ∈ range KW, bW e i * (↑((gW e i).d * g) x * ↑g x)
      have a := mul_le_mul_of_nonneg_right (cover_pt F he x).2 (sq_nonneg (g x))
      --> a : ((1 + cC e) * ∑ j ∈ range 3, Zn j / √(max (‖x - Rn j‖ ^ 2) ((4 * eta) ^ 2)) + lam * Real.exp (-1.2 * ‖x - Rn 2‖ ^ 2) + c0 e) * ↑g x ^ 2 ≤ (∑ k ∈ range KW, cab e k * Real.exp (-ca e k * ‖x - (gW e k).P‖ ^ 2)) * ↑g x ^ 2
      have b : ∑ n ∈ range 3, Zn n*(g x*g x*kr 0 (x-Rn n)-eta*((‖x-Rn n‖^2)⁻¹*g x^2)) ≤ (∑ j ∈ range 3, Zn j/√(max (‖x-Rn j‖^2) ((4*eta)^2)))*g x^2 := by
        rw [sum_mul]; refine sum_le_sum fun n _ => ?_
        --> n : ℕ;  x✝ : n ∈ range 3  ⊢ … ≤ Zn n / √(max (‖x - Rn n‖ ^ 2) ((4 * eta) ^ 2)) * ↑g x ^ 2
        have := Zn_nn n
        --> this : 0 ≤ Zn n
        rw [kr, if_pos rfl]; /-> ⊢ Zn n * (↑g x * ↑g x * ‖x - Rn n‖⁻¹ - …) ≤ … -/ linear_combination Zn n*g x^2*inv_cut (norm_nonneg (x-Rn n)) et
      grw [b]
      --> ⊢ (1 + cC e) * ((∑ j ∈ range 3, Zn j / √(max (‖x - Rn j‖ ^ 2) ((4 * eta) ^ 2))) * ↑g x ^ 2) + lam * (↑(gV.d * g) x * ↑g x) + c0 e * (↑g x * ↑g x) ≤ …
      simp only [D_mul, Gs.d_ap, ← mul_assoc, w, ← sum_mul, gV_fn]; /-> ⊢ ((1 + cC e) * ∑ j ∈ range 3, …) * ↑g x ^ 2 + lam * Real.exp (-1.2 * ‖x - Rn 2‖ ^ 2) * ↑g x * ↑g x + c0 e * ↑g x * ↑g x ≤ (∑ i ∈ range KW, cab e i * Real.exp (-ca e i * ‖x - (gW e i).P‖ ^ 2)) * ↑g x * ↑g x -/ linarith
  --> B : (1 + cC e) * ∑ i ∈ range 3, Zn i * (((Kb 0 (Rn i)) g) g - eta * v i) + lam * (Sb (gV.d * g)) g + c0 e * (Sb g) g ≤ ∑ i ∈ range KW, bW e i * (Sb ((gW e i).d * g)) g
  have C := sum_le_sum (s := range KW) fun k h => mul_le_mul_of_nonneg_left (a := bW e k) (show _ ≤ 1/ca e k*u k from pu k) (by
    --> k : ℕ;  h : k ∈ range KW  ⊢ 0 ≤ bW e k
    have := (hk k (mem_range.1 h)).2.1; have := ca_pos e k; unfold bW cab; /-> this✝ : 0 < cb e k;  this : 0 < ca e k  ⊢ 0 ≤ cb e k * ca e k * √(Real.pi * (1 / ca e k)) ^ 3 -/ positivity)
  --> C : ∑ i ∈ range KW, bW e i * ((Sb ((gW e i).d * g)) g - (Sb (gW e i).d) g ^ 2) ≤ ∑ i ∈ range KW, bW e i * (1 / ca e i * u i)
  have D : (1+cC e)*∑ n ∈ range 3, Zn n*(eta*v n) ≤ (1+cC e)*(eta*(72*Tb g g)) := by
    gcongr; norm_num [sum_range_succ, Zn]; /-> ⊢ 4 * (eta * v 0) + 4 * (eta * v 1) + eta * v 2 ≤ eta * (72 * (Tb g) g) -/ linear_combination eta*(4*pv 0+4*pv 1+pv 2)
  simp only [mul_sub, sum_sub_distrib] at B C
  --> B : (1 + cC e) * ∑ x ∈ range 3, Zn x * ((Kb 0 (Rn x)) g) g - (1 + cC e) * ∑ x ∈ range 3, Zn x * (eta * v x) + lam * (Sb (gV.d * g)) g + c0 e * (Sb g) g ≤ …
  --> C : ∑ x ∈ range KW, bW e x * (Sb ((gW e x).d * g)) g - ∑ x ∈ range KW, bW e x * (Sb (gW e x).d) g ^ 2 ≤ …
  rw [share] at A; rw [Nb_ap, Vb_ap]; /-> A : ∑ i ∈ range KW, bW e i * (1 / ca e i * u i) ≤ (1 - th e - tt e - 72 * eta * (1 + cC e)) * (Tb g) g  ⊢ (1 + cC e) * ∑ n ∈ range 3, Zn n * ((Kb 0 (Rn n)) g) g + lam * (Sb (gV.d * g)) g + c0 e * (Sb g) g ≤ … -/ linarith

end
section
-- Cover
def lc (n : ℕ) (φ : ℕ → 𝒟) (c : ℕ → ℝ) : 𝒟 := ∑ a ∈ range n, c a • φ a
def qf (n : ℕ) (A : ℕ → ℕ → ℝ) (x y : ℕ → ℝ) : ℝ := ∑ i ∈ range n, ∑ j ∈ range n, x i*A i j*y j
lemma lc_l (B : BF) (n φ c g) : B (lc n φ c) g = ∑ a ∈ range n, c a*B (φ a) g := by unfold lc; /-> ⊢ (B (∑ a ∈ range n, c a • φ a)) g = ∑ a ∈ range n, c a * (B (φ a)) g -/ bil
lemma lc_r (B : BF) (n φ c g) : B g (lc n φ c) = ∑ a ∈ range n, c a*B g (φ a) := by unfold lc; /-> ⊢ (B g) (∑ a ∈ range n, c a • φ a) = ∑ a ∈ range n, c a * (B g) (φ a) -/ bil
lemma lc_qf (B : BF) (n φ χ x y) : B (lc n φ x) (lc n χ y) = qf n (fun i j => B (φ i) (χ j)) x y := by
  rw [lc_l]; simp only [lc_r, qf, mul_sum]; congr! 2; /-> a✝¹ : x✝¹ ∈ range n;  a✝ : x✝ ∈ range n  ⊢ x x✝¹ * (y x✝ * (B (φ x✝¹)) (χ x✝)) = x x✝¹ * (B (φ x✝¹)) (χ x✝) * y x✝ -/ ring
lemma ON.co {n φ} (h : ON n φ) (c) {a} (ha : a < n) : Sb (lc n φ c) (φ a) = c a := by
  rw [lc_l, sum_congr rfl fun b hb => by rw [h b (mem_range.1 hb) a ha]]; /-> ⊢ (∑ b ∈ range n, c b * if b = a then 1 else 0) = c a -/ simp [ha]
lemma ON.dot {n φ} (h : ON n φ) (c d) : Sb (lc n φ c) (lc n φ d) = ∑ a ∈ range n, c a*d a := by
  rw [lc_r]; /-> ⊢ ∑ a ∈ range n, d a * (Sb (lc n φ c)) (φ a) = ∑ a ∈ range n, c a * d a -/ exact sum_congr rfl fun a ha => by rw [h.co c (mem_range.1 ha), mul_comm]
lemma ON.mono {n m φ} (h : ON n φ) (l : m ≤ n) : ON m φ := fun a ha b hb => h a (by omega) b (by omega)
lemma sum_lt {V} [AddCommMonoid V] {m n : ℕ} (h : m ≤ n) (f : ℕ → V) : ∑ i ∈ range n, (if i < m then f i else 0) = ∑ i ∈ range m, f i := by
  rw [← sum_filter]; congr 1; ext i; simp; omega
lemma scg {V} [AddCommMonoid V] {n : ℕ} {f g : ℕ → V} (h : ∀ i < n, f i = g i) : ∑ i ∈ range n, f i = ∑ i ∈ range n, g i := sum_congr rfl fun i hi => h i (mem_range.1 hi)
macro "merge" : tactic => `(tactic| simp only [mul_sum, sum_mul, sum_div, ← sum_neg_distrib, ← sum_add_distrib, ← sum_sub_distrib])
def gA (n k : ℕ) : Gs := ⟨Aq n k, As n k, Ax n k, Ay n k, Az n k, tinyp _⟩
def gY (n k : ℕ) : Gs := ⟨Yq n k, Ys n k, Yx n k, Yy n k, Yz n k, by unfold Ys; split_ifs; /-> h✝ : n < 3  ⊢ 0 < As n k -/ exacts [tinyp _, gV.pos]⟩
def sA (n : ℕ) : 𝒟 := ∑ k ∈ range (ns n), (gA n k).d
def sY : 𝒟 →ₗ[ℝ] 𝒟 := LinearMap.mulLeft ℝ (∑ n ∈ range 4, ∑ k ∈ range (nz n), (gY n k).d)
lemma sY_g (g : Gs) : sY g.d = ∑ n ∈ range 4, ∑ k ∈ range (nz n), ((gY n k).mul g).d := by
  simp only [sY, LinearMap.mulLeft_apply, sum_mul, Gs.mul_d]
lemma sY_eq (f) : sY f = ∑ n ∈ range 3, Zn n • (sA n*f)+lam • (gV.d*f) := by
  rw [sY, LinearMap.mulLeft_apply, sum_range_succ, add_mul, sum_mul]; simp only [← smul_mul_assoc]; congr 1
  --> ⊢ ∑ i ∈ range 3, (∑ k ∈ range (nz i), (gY i k).d) * f = ∑ x ∈ range 3, Zn x • sA x * f
  · refine scg fun n h => ?_
    --> n : ℕ;  h : n < 3  ⊢ (∑ k ∈ range (nz n), (gY n k).d) * f = Zn n • sA n * f
    congr 1; ext x; /-> x : Space  ⊢ ↑(∑ k ∈ range (nz n), (gY n k).d) x = ↑(Zn n • sA n) x -/ simp [sA, nz, h, gY, gA, Gs.fn, Gs.P, Yq, Ys, Yx, Yy, Yz, mul_sum, mul_assoc]
  --> ⊢ (∑ k ∈ range (nz 3), (gY 3 k).d) * f = lam • gV.d * f
  · congr 1; ext x; /-> x : Space  ⊢ ↑(∑ k ∈ range (nz 3), (gY 3 k).d) x = ↑(lam • gV.d) x -/ simp [nz, gY, gV, Gs.fn, Gs.P, Yq, Ys, Yx, Yy, Yz, mul_assoc]
def Eb : BF := ∑ n ∈ range 3, Zn n • (LinearMap.mul ℝ 𝒟).compr₂ (Kb 1 (Rn n) (sA n*sA n))
lemma Eb_ap (f g) : Eb f g = ∑ n ∈ range 3, Zn n*Kb 1 (Rn n) (sA n*sA n) (f*g) := by simp [Eb]
lemma tri_sum (f : ℕ → ℕ → ℝ) (h : ∀ k l, f k l = f l k) (n) : ∑ k ∈ range n, (f k k+2*∑ l ∈ range k, f k l) = ∑ k ∈ range n, ∑ l ∈ range n, f k l := by
  induction n with
  | zero => simp
  | succ n ih => rw [sum_range_succ, ih]; simp only [sum_range_succ, sum_add_distrib]; rw [sum_congr rfl fun k _ => h k n]; ring
lemma ErG_eq (i j n k l) : ErG i j n k l = Kb 1 (Rn n) ((gA n k).d*(gA n l).d) ((gB i).d*(gB j).d) := by
  simp only [Gs.mul_d, Rn, Kb_g]; /-> ⊢ ErG i j n k l = ((gB i).mul (gB j)).ap (((gA n k).mul (gA n l)).ap (pot2 1)) (Rx n) (Ry n) 0 -/ rfl
lemma Er_eq (a b) : Er a b = Eb (mo a) (mo b) := by
  have h (i j) (h : ¬ j < i) : ErH i j = Eb (gB i).d (gB j).d := by
    have t (n) := tri_sum (ErG i j n) (fun k l => by rw [ErG_eq, ErG_eq, mul_comm (gA n k).d]) (ns n)
    --> t : ∀ (n : ℕ), ∑ k ∈ range (ns n), (ErG i j n k k + 2 * ∑ l ∈ range k, ErG i j n k l) = ∑ k ∈ range (ns n), ∑ l ∈ range (ns n), ErG i j n k l
    rw [ErH, if_neg h]; simp only [t]; simp only [Eb_ap, sA, sum_mul_sum, Gs.mul_d]; bil; simp only [Rn, Kb_g]; /-> ⊢ ∑ x ∈ range 3, Zn x * ∑ k ∈ range (ns x), ∑ l ∈ range (ns x), ErG i j x k l = ∑ x ∈ range 3, Zn x * ∑ x_1 ∈ range (ns x), ∑ d ∈ range (ns x), ((gB i).mul (gB j)).ap (((gA x x_1).mul (gA x d)).ap (pot2 1)) (Rx x) (Ry x) 0 -/ rfl
  have k (i j) : Eb (gB i).d (gB j).d = if j < i then ErH j i else ErH i j := by
    split_ifs <;> rw [h _ _ (by omega)]; /-> h✝ : j < i  ⊢ (Eb (gB i).d) (gB j).d = (Eb (gB j).d) (gB i).d -/ simp only [Eb_ap, mul_comm]
  rw [mo_bf]; simp only [k]; /-> ⊢ Er a b = ∑ x ∈ range M1, CC b x * ∑ x_1 ∈ range M1, CC a x_1 * if x < x_1 then ErH x x_1 else ErH x_1 x -/ rfl
lemma YY_eq (a b) : YY a b = Cb 0 (sY (mo a)) (sY (mo b)) := by
  have h (i j) (h : ¬ j < i) : YYH i j = Cb 0 (sY (gB i).d) (sY (gB j).d) := by
    rw [YYH, if_neg h, sY_g (gB i)]; bil; simp only [sY_g, map_sum, Cb_g]; /-> ⊢ ∑ n ∈ range 4, ∑ k ∈ range (nz n), ∑ m ∈ range 4, ∑ l ∈ range (nz m), cou 0 (YBq i n k) (YBs i n k) (YBx i n k) (YBy i n k) (YBz i n k) (YBq j m l) (YBs j m l) (YBx j m l) (YBy j m l) (YBz j m l) = ∑ x ∈ range 4, ∑ x_1 ∈ range (nz x), ∑ x_2 ∈ range 4, ∑ x_3 ∈ range (nz x_2), ((gY x_2 x_3).mul (gB j)).ap (((gY x x_1).mul (gB i)).ap (cou 0)) -/ rfl
  have k (i j) : Cb 0 (sY (gB i).d) (sY (gB j).d) = if j < i then YYH j i else YYH i j := by
    split_ifs <;> rw [h _ _ (by omega)]; /-> h✝ : j < i  ⊢ ((Cb 0) (sY (gB i).d)) (sY (gB j).d) = ((Cb 0) (sY (gB j).d)) (sY (gB i).d) -/ exact Cb_comm ..
  refine .trans ?_ (mo_bf ((Cb 0).compl₁₂ sY sY) a b).symm
  --> ⊢ YY a b = ∑ j ∈ range M1, CC b j * ∑ i ∈ range M1, CC a i * ((LinearMap.compl₁₂ (Cb 0) sY sY) (gB i).d) (gB j).d
  simp only [LinearMap.compl₁₂_apply, k]; /-> ⊢ YY a b = ∑ x ∈ range M1, CC b x * ∑ x_1 ∈ range M1, CC a x_1 * if x < x_1 then YYH x x_1 else YYH x_1 x -/ rfl
lemma Yv_eq (a b) : Yv a b = Sb (sY (mo a)) (mo b) := by
  refine .trans ?_ (mo_bf (Sb ∘ₗ sY) a b).symm
  --> ⊢ Yv a b = ∑ j ∈ range M1, CC b j * ∑ i ∈ range M1, CC a i * ((Sb ∘ₗ sY) (gB i).d) (gB j).d
  simp only [LinearMap.comp_apply, sY_g]; bil; simp only [Sb_g]; /-> ⊢ Yv a b = ∑ x ∈ range M1, CC b x * ∑ x_1 ∈ range M1, CC a x_1 * ∑ x_2 ∈ range 4, ∑ x_3 ∈ range (nz x_2), (((gY x_2 x_3).mul (gB x_1)).mul (gB x)).q -/ rfl
lemma YP_eq (a b) : YP a b = Cb 0 (sY (mo a)) (mo b) := by
  refine .trans ?_ (mo_bf (Cb 0 ∘ₗ sY) a b).symm
  --> ⊢ YP a b = ∑ j ∈ range M1, CC b j * ∑ i ∈ range M1, CC a i * ((Cb 0 ∘ₗ sY) (gB i).d) (gB j).d
  simp only [LinearMap.comp_apply, sY_g]; bil; simp only [Cb_g]; /-> ⊢ YP a b = ∑ x ∈ range M1, CC b x * ∑ x_1 ∈ range M1, CC a x_1 * ∑ x_2 ∈ range 4, ∑ x_3 ∈ range (nz x_2), (gB x).ap (((gY x_2 x_3).mul (gB x_1)).ap (cou 0)) -/ rfl
lemma WY_eq (e k a) : WY e k a = Cb 0 (gW e k).d (sY (mo a)) := by unfold mo; bil; simp only [sY_g, map_sum, Cb_g]; /-> ⊢ WY e k a = ∑ x ∈ range M1, CC a x * ∑ x_1 ∈ range 4, ∑ x_2 ∈ range (nz x_1), ((gY x_1 x_2).mul (gB x)).ap ((gW e k).ap (cou 0)) -/ rfl
lemma WP_eq (e k a) : WP e k a = Cb 0 (gW e k).d (mo a) := by unfold mo; bil; simp only [Cb_g]; /-> ⊢ WP e k a = ∑ x ∈ range M1, CC a x * (gB x).ap ((gW e k).ap (cou 0)) -/ rfl
lemma WS_eq (e k a) : WS e k a = Sb (gW e k).d (mo a) := by unfold mo; bil; simp only [Sb_g]; /-> ⊢ WS e k a = ∑ x ∈ range M1, CC a x * ((gW e k).mul (gB x)).q -/ rfl
lemma nuc_split {C : ℝ} (hC : 0 < C) (U g : 𝒟) : Nb (U+g) (U+g) ≤ Nb U U+2*(Sb (sY U) g-lam*Vb U g)+(1+C)*Nb g g+C⁻¹*(Nb U U-2*(Sb (sY U) U-lam*Vb U U)+Eb U U) := by
  have s (g) : Sb (sY U) g-lam*Vb U g = ∑ n ∈ range 3, Zn n*Sb (sA n*U) g := by rw [sY_eq, Vb_ap]; bil; /-> ⊢ ∑ x ∈ range 3, Zn x * (Sb (sA x * U)) g + lam * (Sb (gV.d * U)) g - lam * (Sb (gV.d * U)) g = ∑ x ∈ range 3, Zn x * (Sb (sA x * U)) g -/ ring
  simp only [s, Nb_ap, Eb_ap]; merge
  --> ⊢ ∑ n ∈ range 3, Zn n * ((Kb 0 (Rn n)) (U + g)) (U + g) ≤ ∑ x ∈ range 3, (Zn x * ((Kb 0 (Rn x)) U) U + 2 * (Zn x * (Sb (sA x * U)) g) + (1 + C) * (Zn x * ((Kb 0 (Rn x)) g) g) + C⁻¹ * (Zn x * ((Kb 0 (Rn x)) U) U - 2 * (Zn x * (Sb (sA x * U)) U) + Zn x * ((Kb 1 (Rn x)) (sA x * sA x)) (U * U)))
  refine sum_le_sum fun n _ => ?_
  --> n : ℕ;  x✝ : n ∈ range 3
  --> ⊢ … ≤ Zn n * ((Kb 0 (Rn n)) U) U + 2 * (Zn n * (Sb (sA n * U)) g) + (1 + C) * (Zn n * ((Kb 0 (Rn n)) g) g) + C⁻¹ * (Zn n * ((Kb 0 (Rn n)) U) U - 2 * (Zn n * (Sb (sA n * U)) U) + Zn n * ((Kb 1 (Rn n)) (sA n * sA n)) (U * U))
  have := (Kb_hi 0 (Rn n) (U+g) (U+g)).ae ((((Kb_hi 0 (Rn n) U U).add ((Sb_hi (sA n*U) g).mul 2)).add ((Kb_hi 0 (Rn n) g g).mul (1+C))).add
    ((((Kb_hi 0 (Rn n) U U).sub ((Sb_hi (sA n*U) U).mul 2)).add (Kb_hi 1 (Rn n) (sA n*sA n) (U*U))).mul C⁻¹)) (by
      --> ⊢ ∀ᵐ (x : Space), ↑(U + g) x * ↑(U + g) x * kr 0 (x - Rn n) ≤ ↑U x * ↑U x * kr 0 (x - Rn n) + 2 * (↑(sA n * U) x * ↑g x) + (1 + C) * (↑g x * ↑g x * kr 0 (x - Rn n)) + C⁻¹ * (↑U x * ↑U x * kr 0 (x - Rn n) - 2 * (↑(sA n * U) x * ↑U x) + ↑(sA n * sA n) x * ↑(U * U) x * kr 1 (x - Rn n))
      filter_upwards [volume.ae_ne (Rn n)] with x hx
      --> x : Space;  hx : x ≠ Rn n
      have r : 0 < ‖x-Rn n‖ := norm_pos_iff.2 (sub_ne_zero.2 hx)
      simp only [kr, if_true, one_ne_zero, if_false, D_add, D_mul]; generalize ‖x-Rn n‖ = t at r
      --> t : ℝ;  r : 0 < t
      --> ⊢ (↑U x + ↑g x) * (↑U x + ↑g x) * t⁻¹ ≤ ↑U x * ↑U x * t⁻¹ + 2 * (↑(sA n) x * ↑U x * ↑g x) + (1 + C) * (↑g x * ↑g x * t⁻¹) + C⁻¹ * (↑U x * ↑U x * t⁻¹ - 2 * (↑(sA n) x * ↑U x * ↑U x) + ↑(sA n) x * ↑(sA n) x * (↑U x * ↑U x) * t)
      rw [← sub_nonneg]; /-> ⊢ 0 ≤ … - (↑U x + ↑g x) * (↑U x + ↑g x) * t⁻¹ -/ refine le_of_le_of_eq (b := (C*g x-U x+t*sA n x*U x)^2/(C*t)) (by positivity) (by field_simp; /-> ⊢ (C * ↑g x - ↑U x + ↑U x * t * ↑(sA n) x) ^ 2 = C * (↑U x * (↑U x + ↑g x * t * ↑(sA n) x * 2) + ↑g x ^ 2 * (1 + C)) + ↑U x ^ 2 * (1 - t * ↑(sA n) x * 2 + t ^ 2 * ↑(sA n) x ^ 2) - C * (↑U x + ↑g x) ^ 2 -/ ring))
  --> this : ((Kb 0 (Rn n)) (U + g)) (U + g) ≤ ((Kb 0 (Rn n)) U) U + 2 * (Sb (sA n * U)) g + (1 + C) * ((Kb 0 (Rn n)) g) g + C⁻¹ * (((Kb 0 (Rn n)) U) U - 2 * (Sb (sA n * U)) U + ((Kb 1 (Rn n)) (sA n * sA n)) (U * U))
  linear_combination mul_le_mul_of_nonneg_left this (Zn_nn n)
def hb : BF := Tb-Nb-lam•Vb
def Q0 (e : ℕ) : BF := hb-(cC e)⁻¹•(Nb-(2:ℝ)•(Sb ∘ₗ sY-lam•Vb)+Eb)+c0 e•Sb-(2*Real.pi*th e)⁻¹•(Cb 0).compl₁₂ sY sY
def OBf (e : ℕ) (E U P T D Z U' P' T' D' : 𝒟) : ℝ := Q0 e U U'-2*c0 e*Sb E U'-2*(Cb 0).compl₂ sY Z U'/(2*Real.pi*th e)
  +(2*(Cb 0 ∘ₗ sY) U P'+2*Cb 0 Z P'-Cb 0 P P')/(2*Real.pi*th e)-2*(Sb E P'-Sb U P')
  +(2*(Sb ∘ₗ sY) U T'+2*Sb Z T'-2*Sb P T'-Tb T T')/th e-tt e*Tb D D'
def Zi (e i : ℕ) : 𝒟 := if M1 ≤ i then (gW e (i-M1)).d else 0
lemma OBs_eq (e i j) : OBs e i j = ∑ a ∈ range M1, (ob1 e i a*Lr e j a+ob2 e i a*pf e j a+ob3 e i a*Ut e j a-ob4 e i a*Dd e j a) := by
  unfold OBs; split_ifs with c; /-> c : j < M1  ⊢ … = ∑ a ∈ range M1, (ob1 e i a * Lr e j a + ob2 e i a * pf e j a + ob3 e i a * Ut e j a - ob4 e i a * Dd e j a) -/ rfl
  --> c : ¬j < M1  ⊢ ∑ a ∈ range M1, ob2 e i a * pf e j a = …
  refine Finset.sum_congr rfl fun a ha => ?_
  --> a : ℕ;  ha : a ∈ range M1  ⊢ ob2 e i a * pf e j a = … - ob4 e i a * Dd e j a
  have : j ≠ a := by have := mem_range.1 ha; /-> this : a < M1 -/ omega
  simp [Ut, Dd, Lr, dl, c, this]
lemma OB_eq (F : Facts) (e i j) : ∑ a ∈ range M1, (ob1 e i a*Lr e j a+ob2 e i a*pf e j a+ob3 e i a*Ut e j a-ob4 e i a*Dd e j a) =
    OBf e (lc M1 mo (dl i)) (lc M1 mo (Lr e i)) (lc M1 mo (pf e i)) (lc M1 mo (Ut e i)) (lc M1 mo (Dd e i)) (Zi e i) (lc M1 mo (Lr e j)) (lc M1 mo (pf e j)) (lc M1 mo (Ut e j)) (lc M1 mo (Dd e j)) := by
  simp only [OBf, lc_r]; merge; refine scg fun a ha => ?_
  --> a : ℕ;  ha : a < M1  ⊢ (long)
  have q : ∑ b ∈ range M1, Lr e i b*ob0 e b a = ∑ b ∈ range M1, Lr e i b*Q0 e (mo b) (mo a) := scg fun b h => by
    --> b : ℕ;  h : b < M1  ⊢ Lr e i b * ob0 e b a = Lr e i b * ((Q0 e) (mo b)) (mo a)
    simp only [Q0, hb, ob0]; bil
    simp only [Tk_eq, Vn_eq, Vv_eq, Yv_eq, Er_eq, YY_eq, mo_on F b h a ha, dl, LinearMap.comp_apply, LinearMap.compl₁₂_apply]; ring
  simp only [(mo_on F).co _ ha]; simp only [lc_l]
  simp only [ob1, ob2, ob3, ob4, q, Zi, Tk_eq, Yv_eq, YP_eq, PP_eq, WY_eq, WP_eq, WS_eq, LinearMap.comp_apply, LinearMap.compl₂_apply]
  split_ifs
  --> h✝ : M1 ≤ i  ⊢ (long)
  · ring
  --> h✝ : ¬M1 ≤ i  ⊢ (long)
  · simp only [map_zero, LinearMap.zero_apply]; ring
lemma oneb (F : Facts) {e} (he : e < 2) (u : ℕ → ℝ) (o : 𝒟) (ho : ∀ a < M, Sb o (mo a) = 0) :
    qf M (sy e) u u+c0 e*Sb o o+tt e*Tb o o ≤ hb (lc M mo u+o) (lc M mo u+o) := by
  obtain ⟨t0, -, C0, -, -, hk, -⟩ := F.2.2.1.2 e he
  --> t0 : 0 < th e;  C0 : 0 < cC e;  hk : ∀ k < KW, 0 < ca e k ∧ 0 < cb e k ∧ ∀ d < 3, |cc e k d| ≤ 16
  have MM := F.1.2.1
  --> MM : M ≤ M1
  have MK1 : M1 ≤ MK := Nat.le_add_right _ _
  have O := (mo_on F).mono MM
  --> O : ON M mo
  generalize hf : lc M mo u+o = f
  --> f : 𝒟;  hf : lc M mo u + o = f  ⊢ qf M (sy e) u u + c0 e * (Sb o) o + tt e * (Tb o) o ≤ (hb f) f
  let U := lc M1 (fun i => lc M1 mo (Lm e i)) fun i => Sb f (mo i)
  obtain ⟨g, hg⟩ : ∃ g, f = U+g := ⟨f-U, by abel⟩
  let X (i) := if i < M1 then Sb f (mo i) else bW e (i-M1)*Sb (gW e (i-M1)).d g
  have Xu (a) (h : a < M) : X a = u a := by simp [X, h.trans_le MM, ← hf, O.co u h, ho a h]
  let L (A : ℕ → ℕ → ℝ) := lc MK (fun i => lc M1 mo (A i)) X
  have Le (A) : L A = lc M1 mo fun a => ∑ i ∈ range MK, X i*A i a := by
    simp only [L, lc, smul_sum, sum_smul, mul_smul]; /-> ⊢ ∑ a ∈ range MK, ∑ x ∈ range M1, X a • A a x • mo x = ∑ x ∈ range M1, ∑ x_1 ∈ range MK, X x_1 • A x_1 x • mo x -/ exact sum_comm
  have hU : L (Lr e) = U := by
    simp only [L, U]; rw [lc, lc, ← sum_lt MK1]; refine scg fun i _ => ?_
    --> i : ℕ;  x✝ : i < MK
    --> ⊢ X i • lc M1 mo (Lr e i) = if i < M1 then (Sb f) (mo i) • lc M1 mo (Lm e i) else 0
    split_ifs with h <;> simp [lc, Lr, X, h]
  have hE (A) : Sb (L dl) (L A) = Sb f (L A) := by
    rw [Le A, lc_r, lc_r]; refine scg fun a h => ?_
    --> a : ℕ;  h : a < M1
    --> ⊢ (∑ i ∈ range MK, X i * A i a) * (Sb (L dl)) (mo a) = (∑ i ∈ range MK, X i * A i a) * (Sb f) (mo a)
    rw [Le, (mo_on F).co _ h]; /-> ⊢ (∑ i ∈ range MK, X i * A i a) * ∑ i ∈ range MK, X i * dl i a = (∑ i ∈ range MK, X i * A i a) * (Sb f) (mo a) -/ simp [dl, h.trans_le MK1, X, h]
  have hD : L (Dd e) = o-g := by
    have : L (fun i a => if a < M then dl i a else 0) = lc M mo u := by
      rw [Le, lc, lc, ← sum_lt MM]; refine scg fun a h => ?_
      --> a : ℕ;  h : a < M1
      --> ⊢ (∑ i ∈ range MK, X i * if a < M then dl i a else 0) • mo a = if a < M then u a • mo a else 0
      split_ifs with k <;> simp [dl, h.trans_le MK1, Xu a, k]
    rw [show o-g = U-lc M mo u by rw [sub_eq_sub_iff_add_eq_add, ← hg, ← hf, add_comm], ← this, ← hU]
    --> ⊢ L (Dd e) = L (Lr e) - L fun i a => if a < M then dl i a else 0
    simp only [L, lc, Dd, sub_smul, smul_sub, sum_sub_distrib]
  have hT : L (Ut e) = U-tt e•(o-g) := by
    rw [← hD, ← hU]; simp only [L, lc, Ut, smul_sum, ← sum_sub_distrib]; congr! 2; /-> a✝¹ : x✝¹ ∈ range MK;  a✝ : x✝ ∈ range M1  ⊢ X x✝¹ • (Lr e x✝¹ x✝ - tt e * Dd e x✝¹ x✝) • mo x✝ = X x✝¹ • Lr e x✝¹ x✝ • mo x✝ - tt e • X x✝¹ • Dd e x✝¹ x✝ • mo x✝ -/ module
  let Z := lc MK (Zi e) X
  have hZ : Sb Z g = ∑ k ∈ range KW, bW e k*Sb (gW e k).d g^2 := by
    rw [lc_l, MK, sum_range_add, sum_eq_zero fun i h => by simp [Zi, (mem_range.1 h).not_ge]]
    --> ⊢ 0 + ∑ x ∈ range KW, X (M1 + x) * (Sb (Zi e (M1 + x))) g = ∑ k ∈ range KW, bW e k * (Sb (gW e k).d) g ^ 2
    simp [X, Zi, sq, mul_assoc]
  have q1 : qf MK (fun i j => if M1 ≤ i ∧ M1 ≤ j then obz e (i-M1) (j-M1) else 0) X X = Sb Z g-Cb 0 Z Z/(2*Real.pi*th e) := by
    rw [eq_sub_iff_add_eq, lc_qf, lc_l]; unfold qf; merge; refine scg fun i hi => ?_
    --> i : ℕ;  hi : i < MK
    --> ⊢ ∑ x ∈ range MK, ((X i * if M1 ≤ i ∧ M1 ≤ x then obz e (i - M1) (x - M1) else 0) * X x + X i * ((Cb 0) (Zi e i)) (Zi e x) * X x / (2 * Real.pi * th e)) = X i * (Sb (Zi e i)) g
    by_cases h : M1 ≤ i; swap; /-> h : ¬M1 ≤ i -/ simp [h, Zi]
    --> h : M1 ≤ i
    have c (k l) : obz e k l = dl k l/bW e k-Cb 0 (gW e k).d (gW e l).d/(2*Real.pi*th e) := by rw [Cb_g]; /-> ⊢ obz e k l = dl k l / bW e k - (gW e l).ap ((gW e k).ap (cou 0)) / (2 * Real.pi * th e) -/ rfl
    rw [sum_eq_single_of_mem i (mem_range.2 hi)]
    --> ⊢ (X i * if M1 ≤ i ∧ M1 ≤ i then obz e (i - M1) (i - M1) else 0) * X i + X i * ((Cb 0) (Zi e i)) (Zi e i) * X i / (2 * Real.pi * th e) = X i * (Sb (Zi e i)) g
    · simp only [h, Zi, c, dl, X, h.not_gt, if_true, if_false, and_self]
      --> ⊢ bW e (i - M1) * (Sb (gW e (i - M1)).d) g * (1 / bW e (i - M1) - ((Cb 0) (gW e (i - M1)).d) (gW e (i - M1)).d / (2 * Real.pi * th e)) * (bW e (i - M1) * (Sb (gW e (i - M1)).d) g) + bW e (i - M1) * (Sb (gW e (i - M1)).d) g * ((Cb 0) (gW e (i - M1)).d) (gW e (i - M1)).d * (bW e (i - M1) * (Sb (gW e (i - M1)).d) g) / (2 * Real.pi * th e) = bW e (i - M1) * (Sb (gW e (i - M1)).d) g * (Sb (gW e (i - M1)).d) g
      by_cases b : bW e (i-M1) = 0
      --> b : bW e (i - M1) = 0
      · simp [b]
      --> b : ¬bW e (i - M1) = 0
      · field_simp; /-> ⊢ (Sb (gW e (i - M1)).d) g ^ 2 * (2 * Real.pi * th e - bW e (i - M1) * … + bW e (i - M1) * …) = (Sb (gW e (i - M1)).d) g ^ 2 * 2 * Real.pi * th e -/ ring
    --> ⊢ ∀ b ∈ range MK, b ≠ i → (X i * if M1 ≤ i ∧ M1 ≤ b then obz e (i - M1) (b - M1) else 0) * X b + X i * ((Cb 0) (Zi e i)) (Zi e b) * X b / (2 * Real.pi * th e) = 0
    · intro j _ n; by_cases k : M1 ≤ j <;> simp [h, k, Zi, c, dl]
      --> j : ℕ;  a✝ : j ∈ range MK;  n : j ≠ i;  k : M1 ≤ j
      --> ⊢ X i * ((if i - M1 = j - M1 then 1 else 0) / bW e (i - M1) - ((Cb 0) (gW e (i - M1)).d) (gW e (j - M1)).d / (2 * Real.pi * th e)) * X j + X i * ((Cb 0) (gW e (i - M1)).d) (gW e (j - M1)).d * X j / (2 * Real.pi * th e) = 0
      rw [if_neg (by omega)]; /-> ⊢ X i * (0 / bW e (i - M1) - …) * X j + … = 0 -/ ring
  have q2 : qf MK (fun i j => if i < M ∧ j < M then c0 e*dl i j-sy e i j else 0) X X = c0 e*(Sb f f-Sb o o)-qf M (sy e) u u := by
    have z : Sb o (lc M mo u) = 0 := by rw [lc_r]; /-> ⊢ ∑ a ∈ range M, u a * (Sb o) (mo a) = 0 -/ exact sum_eq_zero fun a h => by simp [ho a (mem_range.1 h)]
    rw [show Sb f f-Sb o o = Sb (lc M mo u) (lc M mo u) by rw [← hf]; bil; rw [Sb_comm (lc M mo u) o, z]; ring, lc_qf]; unfold qf; merge
    --> ⊢ ∑ x ∈ range MK, ∑ x_1 ∈ range MK, (X x * if x < M ∧ x_1 < M then c0 e * dl x x_1 - sy e x x_1 else 0) * X x_1 = ∑ x ∈ range M, ∑ x_1 ∈ range M, (c0 e * (u x * (Sb (mo x)) (mo x_1) * u x_1) - u x * sy e x x_1 * u x_1)
    rw [← sum_lt (MM.trans MK1)]; refine scg fun i _ => ?_
    --> i : ℕ;  x✝ : i < MK
    --> ⊢ ∑ x ∈ range MK, (X i * if i < M ∧ x < M then c0 e * dl i x - sy e i x else 0) * X x = if i < M then ∑ x ∈ range M, (c0 e * (u i * (Sb (mo i)) (mo x) * u x) - u i * sy e i x * u x) else 0
    by_cases h : i < M; swap; /-> h : ¬i < M -/ simp [h]
    --> h : i < M
    rw [if_pos h, ← sum_lt (MM.trans MK1)]; refine scg fun j _ => ?_
    --> j : ℕ;  x✝ : j < MK
    --> ⊢ (X i * if i < M ∧ j < M then c0 e * dl i j - sy e i j else 0) * X j = if j < M then c0 e * (u i * (Sb (mo i)) (mo j) * u j) - u i * sy e i j * u j else 0
    by_cases k : j < M; swap; /-> k : ¬j < M -/ simp [k]
    --> k : j < M
    rw [if_pos ⟨h, k⟩, if_pos k, Xu i h, Xu j k, O i h j k, dl]; /-> ⊢ u i * ((c0 e * if i = j then 1 else 0) - sy e i j) * u j = c0 e * ((u i * if i = j then 1 else 0) * u j) - u i * sy e i j * u j -/ ring
  have P : 0 ≤ OBf e (L dl) (L (Lr e)) (L (pf e)) (L (Ut e)) (L (Dd e)) Z (L (Lr e)) (L (pf e)) (L (Ut e)) (L (Dd e))+(Sb Z g-Cb 0 Z Z/(2*Real.pi*th e))+(c0 e*(Sb f f-Sb o o)-qf M (sy e) u u) := by
    rw [← q1, ← q2]; refine (F.2.2.2.2.2.2.1 e he X).trans_eq ?_
    --> ⊢ ∑ i ∈ range MK, ∑ j ∈ range MK, X i * (fun i j => OB e i j) i j * X j = … + qf MK (fun i j => if M1 ≤ i ∧ M1 ≤ j then obz e (i - M1) (j - M1) else 0) X X + qf MK (fun i j => if i < M ∧ j < M then c0 e * dl i j - sy e i j else 0) X X
    simp only [OBf, L, Z, lc_qf _ MK, qf]; merge; refine scg fun i _ => scg fun j _ => ?_
    --> i : ℕ;  x✝¹ : i < MK;  j : ℕ;  x✝ : j < MK  ⊢ (long)
    rw [OB, OBs_eq, OB_eq F, OBf]; ring
  rw [OBf, hE, hE, hU, hD, hT] at P
  have c := cover F he g
  --> c : (1 + cC e) * (Nb g) g + lam * (Vb g) g + c0 e * (Sb g) g ≤ (1 - th e - tt e) * (Tb g) g + ∑ k ∈ range KW, bW e k * (Sb (gW e k).d) g ^ 2
  rw [← hZ] at c
  --> c : (1 + cC e) * (Nb g) g + lam * (Vb g) g + c0 e * (Sb g) g ≤ (1 - th e - tt e) * (Tb g) g + (Sb Z) g
  have n := nuc_split C0 U g
  --> n : (Nb (U + g)) (U + g) ≤ (Nb U) U + 2 * ((Sb (sY U)) g - lam * (Vb U) g) + (1 + cC e) * (Nb g) g + (cC e)⁻¹ * ((Nb U) U - 2 * ((Sb (sY U)) U - lam * (Vb U) U) + (Eb U) U)
  generalize L (pf e) = p at P
  --> p : 𝒟
  --> P : 0 ≤ ((Q0 e) U) U - 2 * c0 e * (Sb f) U - 2 * ((LinearMap.compl₂ (Cb 0) sY) Z) U / (2 * Real.pi * th e) + (2 * ((Cb 0 ∘ₗ sY) U) p + 2 * ((Cb 0) Z) p - ((Cb 0) p) p) / (2 * Real.pi * th e) - 2 * ((Sb f) p - (Sb U) p) + (2 * ((Sb ∘ₗ sY) U) (U - tt e • (o - g)) + 2 * (Sb Z) (U - tt e • (o - g)) - 2 * (Sb p) (U - tt e • (o - g)) - (Tb (U - tt e • (o - g))) (U - tt e • (o - g))) / th e - tt e * (Tb (o - g)) (o - g) + … + …
  clear_value Z; clear hU hT; clear_value U
  subst hg
  --> hf : lc M mo u + o = U + g;  hE : ∀ (A : ℕ → ℕ → ℝ), (Sb (L dl)) (L A) = (Sb (U + g)) (L A)
  --> q2 : … = c0 e * ((Sb (U + g)) (U + g) - (Sb o) o) - qf M (sy e) u u
  --> P : 0 ≤ ((Q0 e) U) U - 2 * c0 e * (Sb (U + g)) U - … + … - 2 * ((Sb (U + g)) p - (Sb U) p) + … - tt e * (Tb (o - g)) (o - g) + … + (c0 e * ((Sb (U + g)) (U + g) - (Sb o) o) - qf M (sy e) u u)
  --> ⊢ qf M (sy e) u u + c0 e * (Sb o) o + tt e * (Tb o) o ≤ (hb (U + g)) (U + g)
  obtain ⟨T, hT⟩ : ∃ T, T = U-tt e•(o-g) := ⟨_, rfl⟩
  have t : Tb T g = Tb U g-tt e*(Tb o g-Tb g g) := by rw [hT]; /-> ⊢ (Tb (U - tt e • (o - g))) g = (Tb U) g - tt e * ((Tb o) g - (Tb g) g) -/ bil
  rw [← hT] at P
  --> P : 0 ≤ … + (2 * ((Sb ∘ₗ sY) U) T + 2 * (Sb Z) T - 2 * (Sb p) T - (Tb T) T) / th e - tt e * (Tb (o - g)) (o - g) + … + …
  have d := mul_le_mul_of_nonneg_left (cdual (sY U+Z-p) (th e•g+T)) (inv_pos.2 t0).le
  --> d : (th e)⁻¹ * (2 * (Sb (sY U + Z - p)) (th e • g + T)) ≤ (th e)⁻¹ * ((Tb (th e • g + T)) (th e • g + T) + ((Cb 0) (sY U + Z - p)) (sY U + Z - p) / (2 * Real.pi))
  simp only [Q0, hb] at P ⊢; bil at P d ⊢
  --> d : (th e)⁻¹ * (2 * (th e * ((Sb (sY U)) g + (Sb Z) g - (Sb p) g) + ((Sb (sY U)) T + (Sb Z) T - (Sb p) T))) ≤ (th e)⁻¹ * (th e * (th e * (Tb g) g + (Tb T) g) + (th e * (Tb g) T + (Tb T) T) + (((Cb 0) (sY U)) (sY U) + ((Cb 0) Z) (sY U) - ((Cb 0) p) (sY U) + (((Cb 0) (sY U)) Z + ((Cb 0) Z) Z - ((Cb 0) p) Z) - (((Cb 0) (sY U)) p + ((Cb 0) Z) p - ((Cb 0) p) p)) / (2 * Real.pi))
  --> ⊢ … ≤ (Tb U) U - (Nb U) U - lam * (Vb U) U + ((Tb g) U - (Nb g) U - lam * (Vb g) U) + ((Tb U) g - (Nb U) g - lam * (Vb U) g + ((Tb g) g - (Nb g) g - lam * (Vb g) g))
  simp only [LinearMap.comp_apply, LinearMap.compl₂_apply, LinearMap.compl₁₂_apply] at P
  generalize sY U = y at P d n
  --> y : 𝒟
  --> d : (th e)⁻¹ * (2 * (th e * ((Sb y) g + (Sb Z) g - (Sb p) g) + ((Sb y) T + (Sb Z) T - (Sb p) T))) ≤ (th e)⁻¹ * (… + (((Cb 0) y) y + ((Cb 0) Z) y - ((Cb 0) p) y + (((Cb 0) y) Z + ((Cb 0) Z) Z - ((Cb 0) p) Z) - (((Cb 0) y) p + ((Cb 0) Z) p - ((Cb 0) p) p)) / (2 * Real.pi))
  --> n : (Nb (U + g)) (U + g) ≤ (Nb U) U + 2 * ((Sb y) g - lam * (Vb U) g) + (1 + cC e) * (Nb g) g + (cC e)⁻¹ * ((Nb U) U - 2 * ((Sb y) U - lam * (Vb U) U) + (Eb U) U)
  bil at n
  --> n : (Nb U) U + (Nb g) U + ((Nb U) g + (Nb g) g) ≤ …
  rw [Cb_comm 0 y Z, Cb_comm 0 p y, Cb_comm 0 p Z, Tb_comm g T] at d
  --> d : … ≤ (th e)⁻¹ * (th e * (th e * (Tb g) g + (Tb T) g) + (th e * (Tb T) g + (Tb T) T) + (((Cb 0) y) y + ((Cb 0) Z) y - ((Cb 0) y) p + (((Cb 0) Z) y + ((Cb 0) Z) Z - ((Cb 0) Z) p) - …) / (2 * Real.pi))
  rw [Tb_comm g o, Sb_comm g U] at P
  rw [Tb_comm g U, Vb_comm g U]
  --> ⊢ … ≤ … + ((Tb U) g - (Nb g) U - lam * (Vb U) g) + …
  have i := mul_inv_cancel₀ t0.ne'
  --> i : th e * (th e)⁻¹ = 1
  linear_combination P+d+c+n+2*t+(th e*Tb g g+2*Tb T g-2*(Sb y g+Sb Z g-Sb p g))*i+2*Sb_comm p g

end
section
-- OneB
def gH (e k : ℕ) : Gs := ⟨Hq e k, Hs e k, Hx e k, Hy e k, Hz e k, tinyp _⟩
def gJ (e k : ℕ) : Gs := ⟨Jq e k, Js e k, Jx e k, Jy e k, Jz e k, tinyp _⟩
def smear (e k : ℕ) (g : Gs) : Gs := ⟨Jq e k*g.q, Js e k+g.s, g.x, g.y, g.z, add_pos (tinyp _) g.pos⟩
lemma zero3 : (!₂[0,0,0] : Space) = 0 := by ext i; fin_cases i <;> rfl
lemma gJ_fn (e k x) : (gJ e k).fn x = Jq e k*Ng (Js e k) x := by
  rw [Gs.fn, show (gJ e k).P = 0 from zero3, sub_zero]; /-> ⊢ (gJ e k).q * Ng (gJ e k).s x = Jq e k * Ng (Js e k) x -/ rfl
def Gem (e : ℕ) (x y : Space) : ℝ := ∑ k ∈ range NG, (gH e k).fn x*(gH e k).fn y*(gJ e k).fn (x-y)
lemma Gem_comm (e x y) : Gem e x y = Gem e y x := scg fun k _ => by rw [gJ_fn, gJ_fn, Ng_comm]; /-> ⊢ (gH e k).fn x * (gH e k).fn y * (Jq e k * Ng (Js e k) (y - x)) = (gH e k).fn y * (gH e k).fn x * (Jq e k * Ng (Js e k) (y - x)) -/ ring
lemma bmul {X} [MeasurableSpace X] {μ : Measure X} {f : X → ℝ} (h : Integrable f μ) (g : 𝒟) {p : X → Space} (hp : Measurable p) : Integrable (fun x => f x*g (p x)) μ := by
  obtain ⟨C, hC⟩ := g.bdd
  --> C : ℝ;  hC : ∀ (x : Space), ‖↑g x‖ ≤ C
  exact h.mul_bdd (g.cont.measurable.comp hp).aestronglyMeasurable (.of_forall fun x => hC _)
lemma gmul {f : Space × Space → ℝ} (h : Integrable f) (e) : Integrable fun p => f p*Gem e p.1 p.2 := by
  simp only [Gem, mul_sum, ← mul_assoc]
  --> ⊢ Integrable (fun p => ∑ x ∈ range NG, f p * (gH e x).fn p.1 * (gH e x).fn p.2 * (gJ e x).fn (p.1 - p.2)) volume
  exact integrable_finset_sum _ fun k _ => bmul (bmul (bmul h (gH e k).d measurable_fst) (gH e k).d measurable_snd) (gJ e k).d (measurable_fst.sub measurable_snd)
def gb (e : ℕ) : BF := mkB (fun (f g : 𝒟) (p : Space × Space) => f p.1*g p.2*Gem e p.1 p.2) (fun f g => gmul (f.ible.mul_prod g.ible) e) (by intros; simp only [D_add, D_smul]; grind)
def rb (e : ℕ) : BF := mkB _ (fun f g => gmul (cou_ible 1 f g) e) (by intros; simp only [D_add, D_smul]; grind)
lemma gb_hi (e) (f g : 𝒟) : HI (fun p : Space × Space => f p.1*g p.2*Gem e p.1 p.2) (gb e f g) := .of (gmul (f.ible.mul_prod g.ible) e)
lemma rb_hi (e) (f g : 𝒟) : HI (fun p : Space × Space => f p.1*g p.2*kr 1 (p.1-p.2)*Gem e p.1 p.2) (rb e f g) := .of (gmul (cou_ible 1 f g) e)
lemma HI.swap {X Y} [MeasureSpace X] [MeasureSpace Y] [SFinite (volume : Measure X)] [SFinite (volume : Measure Y)] {f : X × Y → ℝ} {u} (h : HI f u) : HI (fun p : Y × X => f (p.2, p.1)) u := ⟨h.1.swap, (integral_prod_swap f).trans h.2⟩
lemma HI.fub {X Y} [MeasureSpace X] [MeasureSpace Y] [SFinite (volume : Measure X)] [SFinite (volume : Measure Y)] {f : X × Y → ℝ} {u} (h : HI f u) {g : X → ℝ} (k : ∀ x, HI (fun y => f (x, y)) (g x)) : HI g u := by
  obtain rfl := funext fun x => (k x).2
  --> k : ∀ (x : X), HI (fun y => f (x, y)) ((fun x => ∫ (x_1 : Y), (fun y => f (x, y)) x_1) x)
  --> ⊢ HI (fun x => ∫ (x_1 : Y), (fun y => f (x, y)) x_1) u
  exact ⟨h.1.integral_prod_left, (integral_prod f h.1).symm.trans h.2⟩
lemma gb_comm (e f g) : gb e f g = gb e g f := (gb_hi e f g).swap.eq (gb_hi e g f) fun p => by dsimp only; rw [Gem_comm]; /-> ⊢ ↑f p.2 * ↑g p.1 * Gem e p.1 p.2 = ↑g p.1 * ↑f p.2 * Gem e p.1 p.2 -/ ring
lemma rb_comm (e f g) : rb e f g = rb e g f := (rb_hi e f g).swap.eq (rb_hi e g f) fun p => by dsimp only; rw [Gem_comm, kr_comm]; /-> ⊢ ↑f p.2 * ↑g p.1 * kr 1 (p.1 - p.2) * Gem e p.1 p.2 = ↑g p.1 * ↑f p.2 * kr 1 (p.1 - p.2) * Gem e p.1 p.2 -/ ring
lemma rint_hi (g h f : Gs) : HI (fun p : Space × Space => g.fn p.1*h.fn p.2*kr 1 (p.1-p.2)*f.fn (p.1-p.2)) (f.ap (h.ap (g.ap rint))) := by
  have i := bmul (cou_ible 1 g.d h.d) f.d (measurable_fst.sub measurable_snd)
  --> i : Integrable (fun x => ↑g.d x.1 * ↑h.d x.2 * kr 1 (x.1 - x.2) * ↑f.d ((Prod.fst - Prod.snd) x)) volume
  refine ⟨i, ?_⟩
  --> ⊢ ∫ (x : Space × Space), … x = f.ap (h.ap (g.ap rint))
  let c : Gs := ⟨g.q*h.q, g.s+h.s, g.x-h.x, g.y-h.y, g.z-h.z, add_pos g.pos h.pos⟩
  have cP : c.P = g.P-h.P := by ext i; /-> i : Fin 3  ⊢ c.P.ofLp i = (g.P - h.P).ofLp i -/ fin_cases i <;> rfl
  have m := measurePreserving_prod_add (volume : Measure Space) (volume : Measure Space)
  --> m : MeasurePreserving (fun z => (z.1, z.1 + z.2)) (volume.prod volume) (volume.prod volume)
  have s := (HI.of i).swap
  --> s : HI (fun p => ↑g.d (p.2, p.1).1 * ↑h.d (p.2, p.1).2 * kr 1 ((p.2, p.1).1 - (p.2, p.1).2) * ↑f.d ((Prod.fst - Prod.snd) (p.2, p.1))) (∫ (x : Space × Space), ↑g.d x.1 * ↑h.d x.2 * kr 1 (x.1 - x.2) * ↑f.d ((Prod.fst - Prod.snd) x))
  have a : HI _ _ := ⟨m.integrable_comp_of_integrable s.1, (m.integral_comp (MeasurableEquiv.shearAddRight Space).measurableEmbedding _).trans s.2⟩
  --> a : HI ((fun p => ↑g.d (p.2, p.1).1 * ↑h.d (p.2, p.1).2 * kr 1 ((p.2, p.1).1 - (p.2, p.1).2) * ↑f.d ((Prod.fst - Prod.snd) (p.2, p.1))) ∘ fun z => (z.1, z.1 + z.2)) (∫ (x : Space × Space), ↑g.d x.1 * ↑h.d x.2 * kr 1 (x.1 - x.2) * ↑f.d ((Prod.fst - Prod.snd) x))
  have b := a.swap.fub (g := fun u => c.d u*f.d u*kr 1 (u-!₂[0,0,0])) fun u => ((Ng_conv h.pos g.pos 1 h.P (g.P-u)).mul (g.q*h.q*kr 1 u*f.fn u)).cg (fun y => by
    --> u y : Space
    --> ⊢ g.q * h.q * kr 1 u * f.fn u * (Ng h.s (y - h.P) * Ng g.s (1 • y - (g.P - u))) = ((fun p => ↑g.d (p.2, p.1).1 * ↑h.d (p.2, p.1).2 * kr 1 ((p.2, p.1).1 - (p.2, p.1).2) * ↑f.d ((Prod.fst - Prod.snd) (p.2, p.1))) ∘ fun z => (z.1, z.1 + z.2)) ((u, y).2, (u, y).1)
    rw [show (1:ℝ)•y-(g.P-u) = y+u-g.P by module]; simp [Gs.fn]; ring) (by
    --> u : Space
    --> ⊢ g.q * h.q * kr 1 u * f.fn u * Ng (1 ^ 2 * h.s + g.s) (1 • h.P - (g.P - u)) = ↑c.d u * ↑f.d u * kr 1 (u - !₂[0, 0, 0])
    rw [zero3, sub_zero, show (1:ℝ)•h.P-(g.P-u) = u-c.P by rw [cP]; module, show 1^2*h.s+g.s = c.s by simp only [c]; /-> ⊢ 1 ^ 2 * h.s + g.s = g.s + h.s -/ ring]
    --> ⊢ g.q * h.q * kr 1 u * f.fn u * Ng c.s (u - c.P) = ↑c.d u * ↑f.d u * kr 1 u
    simp only [Gs.d_ap, Gs.fn, show c.q = g.q*h.q from rfl]; /-> ⊢ g.q * h.q * kr 1 u * (f.q * Ng f.s (u - f.P)) * Ng c.s (u - c.P) = g.q * h.q * Ng c.s (u - c.P) * (f.q * Ng f.s (u - f.P)) * kr 1 u -/ ring)
  --> b : HI (fun u => ↑c.d u * ↑f.d u * kr 1 (u - !₂[0, 0, 0])) (∫ (x : Space × Space), ↑g.d x.1 * ↑h.d x.2 * kr 1 (x.1 - x.2) * ↑f.d ((Prod.fst - Prod.snd) x))
  exact (b.eq (Kb_hi ..) fun _ => rfl).trans (Kb_g ..)
lemma rgg_hi (e) : HI (fun p : Space × Space => kr 1 (p.1-p.2)*(Gem e p.1 p.2*Gem e p.1 p.2)) (rgg e) :=
  (HI.sum (range NG) fun k _ => HI.sum (range NG) fun l _ => rint_hi ((gH e k).mul (gH e l)) ((gH e k).mul (gH e l)) ((gJ e k).mul (gJ e l))).cg (fun p => by
    --> ⊢ ∑ i ∈ range NG, ∑ i_1 ∈ range NG, ((gH e i).mul (gH e i_1)).fn p.1 * ((gH e i).mul (gH e i_1)).fn p.2 * kr 1 (p.1 - p.2) * ((gJ e i).mul (gJ e i_1)).fn (p.1 - p.2) = kr 1 (p.1 - p.2) * (Gem e p.1 p.2 * Gem e p.1 p.2)
    rw [Gem, sum_mul_sum]; simp only [mul_sum, Gs.mul_fn]; exact scg fun k _ => scg fun l _ => by ring) rfl
lemma rg_eq (F : Facts) (e) {a b} (ha : a < M) (hb : b < M) : rg e a b = rb e (mo a) (mo b) := by
  have this (i j) : rb e (gB i).d (gB j).d = rgA e i j := (rb_hi ..).eq (HI.sum (range NG) fun k _ => rint_hi ((gH e k).mul (gB i)) ((gH e k).mul (gB j)) (gJ e k)) fun p => by
    --> i j : ℕ;  p : Space × Space
    --> ⊢ ↑(gB i).d p.1 * ↑(gB j).d p.2 * kr 1 (p.1 - p.2) * Gem e p.1 p.2 = ∑ i_1 ∈ range NG, ((gH e i_1).mul (gB i)).fn p.1 * ((gH e i_1).mul (gB j)).fn p.2 * kr 1 (p.1 - p.2) * (gJ e i_1).fn (p.1 - p.2)
    simp only [Gem, mul_sum, Gs.mul_fn, Gs.d_ap]; /-> ⊢ ∑ i_1 ∈ range NG, (gB i).fn p.1 * (gB j).fn p.2 * kr 1 (p.1 - p.2) * ((gH e i_1).fn p.1 * (gH e i_1).fn p.2 * (gJ e i_1).fn (p.1 - p.2)) = ∑ x ∈ range NG, (gH e x).fn p.1 * (gB i).fn p.1 * ((gH e x).fn p.2 * (gB j).fn p.2) * kr 1 (p.1 - p.2) * (gJ e x).fn (p.1 - p.2) -/ exact scg fun k _ => by ring
  rw [mo_bfM F _ ha hb]; simp only [this]; /-> ⊢ rg e a b = ∑ x ∈ range M, CC b x * ∑ x_1 ∈ range M, CC a x_1 * rgA e x_1 x -/ rfl
def GBd (e i : ℕ) : 𝒟 := ∑ k ∈ range NG, ((gH e k).mul (smear e k ((gH e k).mul (gB i)))).d
def Gm (e b : ℕ) : 𝒟 := lc M (GBd e) (CC b)
lemma smear_hi (e k) (g : Gs) (x) : HI (fun y => g.fn y*(gJ e k).fn (x-y)) ((smear e k g).fn x) :=
  ((Ng_conv g.pos (show 0 < Js e k from tinyp _) 1 g.P x).mul (Jq e k*g.q)).cg (fun y => by rw [gJ_fn, Ng_comm _ x, one_smul, Gs.fn]; ring) (by rw [one_smul, one_pow, one_mul, add_comm, Ng_comm]; /-> ⊢ Jq e k * g.q * Ng (Js e k + g.s) (x - g.P) = (smear e k g).fn x -/ rfl)
lemma Gm_hi (F : Facts) (e) {b} (hb : b < M) (x) : HI (fun y => Gem e x y*mo b y) (Gm e b x) :=
  (HI.sum (range M) fun i _ => (HI.sum (range NG) fun k _ => (smear_hi e k ((gH e k).mul (gB i)) x).mul ((gH e k).fn x)).mul (CC b i)).cg (fun y => by
    --> ⊢ ∑ i ∈ range M, CC b i * ∑ i_1 ∈ range NG, (gH e i_1).fn x * (((gH e i_1).mul (gB i)).fn y * (gJ e i_1).fn (x - y)) = Gem e x y * ↑(mo b) y
    rw [mo_M F hb, D_sum, mul_sum]; refine scg fun i _ => ?_
    --> i : ℕ;  x✝ : i < M  ⊢ … = Gem e x y * ↑(CC b i • (gB i).d) y
    simp only [Gem, mul_sum, sum_mul, Gs.mul_fn, D_smul, Gs.d_ap]; exact scg fun k _ => by ring) (by simp [Gm, lc, GBd, Gs.mul_fn])
lemma gb_Gm (F : Facts) (e) {b} (hb : b < M) (f) : gb e f (mo b) = Sb f (Gm e b) :=
  ((gb_hi ..).fub fun x => ((Gm_hi F e hb x).mul (f x)).cg (fun y => by ring) rfl).eq (Sb_hi ..) fun _ => rfl
lemma lc2 (B : BF) (n φ χ x y) : B (lc n φ x) (lc n χ y) = ∑ j ∈ range n, y j*∑ i ∈ range n, x i*B (φ i) (χ j) := by rw [lc_r]; /-> ⊢ ∑ a ∈ range n, y a * (B (lc n φ x)) (χ a) = ∑ j ∈ range n, y j * ∑ i ∈ range n, x i * (B (φ i)) (χ j) -/ simp only [lc_l]
lemma mo_lc (F : Facts) {a} (h : a < M) : mo a = lc M (fun i => (gB i).d) (CC a) := mo_M F h
lemma gP_eq (F : Facts) (e) {a b} (ha : a < M) (hb : b < M) : gP e a b = gb e (mo a) (mo b) := by
  rw [gb_Gm F e hb, mo_lc F ha, Gm, lc2]; simp only [GBd, map_sum, Sb_g]; /-> ⊢ gP e a b = ∑ x ∈ range M, CC b x * ∑ x_1 ∈ range M, CC a x_1 * ∑ x_2 ∈ range NG, ((gB x_1).mul ((gH e x_2).mul (smear e x_2 ((gH e x_2).mul (gB x))))).q -/ rfl
lemma gD_eq (F : Facts) (e) {a} (b) (ha : a < M) : gD e a b = Cb 0 (mo a) (Gm e b) := by
  rw [mo_lc F ha, Gm, lc2]; simp only [GBd, map_sum, Cb_g]; /-> ⊢ gD e a b = ∑ x ∈ range M, CC b x * ∑ x_1 ∈ range M, CC a x_1 * ∑ x_2 ∈ range NG, ((gH e x_2).mul (smear e x_2 ((gH e x_2).mul (gB x)))).ap ((gB x_1).ap (cou 0)) -/ rfl
lemma GBd_bf (B : BF) (s : ∀ f g, B f g = B g f) (e) (H : ℕ → ℕ → ℝ) (h : ∀ i j, ¬j < i → H i j = ∑ k ∈ range NG, ∑ l ∈ range NG, B ((gH e k).mul (smear e k ((gH e k).mul (gB i)))).d ((gH e l).mul (smear e l ((gH e l).mul (gB j)))).d) (i j) : B (GBd e i) (GBd e j) = if j < i then H j i else H i j := by
  have this (i j) (l : ¬j < i) : B (GBd e i) (GBd e j) = H i j := by
    rw [h i j l, GBd, map_sum, LinearMap.sum_apply]; /-> ⊢ ∑ d ∈ range NG, (B ((gH e d).mul (smear e d ((gH e d).mul (gB i)))).d) (GBd e j) = ∑ k ∈ range NG, ∑ l ∈ range NG, (B ((gH e k).mul (smear e k ((gH e k).mul (gB i)))).d) ((gH e l).mul (smear e l ((gH e l).mul (gB j)))).d -/ simp only [GBd, map_sum]
  split_ifs with l
  --> l : j < i  ⊢ (B (GBd e i)) (GBd e j) = H j i
  · rw [s, this j i (by omega)]
  --> l : ¬j < i  ⊢ (B (GBd e i)) (GBd e j) = H i j
  · exact this i j l
lemma gS_eq (e a b) : gS e a b = Sb (Gm e a) (Gm e b) := by
  rw [Gm, Gm, lc2]; simp only [GBd_bf Sb Sb_comm e (gSH e) fun i j l => by simp only [Sb_g]; exact if_neg l]; /-> ⊢ gS e a b = ∑ x ∈ range M, CC b x * ∑ x_1 ∈ range M, CC a x_1 * if x < x_1 then gSH e x x_1 else gSH e x_1 x -/ rfl
lemma gC_eq (e a b) : gC e a b = Cb 0 (Gm e a) (Gm e b) := by
  rw [Gm, Gm, lc2]; simp only [GBd_bf (Cb 0) (Cb_comm 0) e (gCH e) fun i j l => by simp only [Cb_g]; exact if_neg l]; /-> ⊢ gC e a b = ∑ x ∈ range M, CC b x * ∑ x_1 ∈ range M, CC a x_1 * if x < x_1 then gCH e x x_1 else gCH e x_1 x -/ rfl
lemma Js_pos (e k) : 0 < Js e k := tinyp _
def gGY (e k : ℕ) (y : Space) : Gs := (gH e k).mul ⟨(gH e k).fn y*Jq e k, Js e k, y 0, y 1, y 2, Js_pos e k⟩
def GY (e : ℕ) (y : Space) : 𝒟 := ∑ k ∈ range NG, (gGY e k y).d
lemma eta3 (q s) (y : Space) (h) : (Gs.mk q s (y 0) (y 1) (y 2) h).P = y := by ext i; /-> i : Fin 3  ⊢ { q := q, s := s, x := y.ofLp 0, y := y.ofLp 1, z := y.ofLp 2, pos := h }.P.ofLp i = y.ofLp i -/ fin_cases i <;> rfl
lemma GY_ap (e y x) : GY e y x = Gem e x y := by
  rw [GY, D_sum]; refine scg fun k _ => ?_
  --> k : ℕ;  x✝ : k < NG  ⊢ ↑(gGY e k y).d x = (gH e k).fn x * (gH e k).fn y * (gJ e k).fn (x - y)
  rw [Gs.d_ap, gGY, Gs.mul_fn, gJ_fn]; simp only [Gs.fn, eta3]; /-> ⊢ (gH e k).q * Ng (gH e k).s (x - (gH e k).P) * ((gH e k).q * Ng (gH e k).s (y - (gH e k).P) * Jq e k * Ng (Js e k) (x - y)) = (gH e k).q * Ng (gH e k).s (x - (gH e k).P) * ((gH e k).q * Ng (gH e k).s (y - (gH e k).P)) * (Jq e k * Ng (Js e k) (x - y)) -/ ring
lemma mulP {g h : Gs} {R} (a : g.P = R) (b : h.P = R) : (g.mul h).P = R := by
  rw [Gs.mul_P, a, b, ← add_smul, add_comm, inv_smul_smul₀ (add_pos h.pos g.pos).ne']
lemma gT_hi (e) : HI (fun y => Cb 0 (GY e y) (GY e y)) (gT e) := by
  have hp (k) : 0 < Hs e k := tinyp _
  have jp (k) : 0 < Js e k := tinyp _
  let E (k) : Gs := (gH e k).mul ⟨Jq e k, Hs e k+Js e k, Rx e, Ry e, 0, add_pos (hp k) (jp k)⟩
  have q (k y) : (gGY e k y).q = (E k).fn y := by
    rw [gGY, Gs.mul_q, eta3, Gs.mul_fn, Ng_comm]
    --> ⊢ (gH e k).q * { q := (gH e k).fn y * Jq e k, s := Js e k, x := y.ofLp 0, y := y.ofLp 1, z := y.ofLp 2, pos := ⋯ }.q * Ng ((gH e k).s + { q := (gH e k).fn y * Jq e k, s := Js e k, x := y.ofLp 0, y := y.ofLp 1, z := y.ofLp 2, pos := ⋯ }.s) (y - (gH e k).P) = (gH e k).fn y * { q := Jq e k, s := Hs e k + Js e k, x := Rx e, y := Ry e, z := 0, pos := ⋯ }.fn y
    show 1*(_*_)*Ng (Hs e k+Js e k) (y-Rn e) = _*(Jq e k*Ng (Hs e k+Js e k) (y-Rn e)); /-> ⊢ 1 * ((gH e k).fn y * Jq e k) * Ng (Hs e k + Js e k) (y - Rn e) = (gH e k).fn y * (Jq e k * Ng (Hs e k + Js e k) (y - Rn e)) -/ ring
  have s (k y) : (gGY e k y).s = gl e k*Js e k := by rw [gGY, Gs.mul_s]; simp only [gl, gH]; /-> ⊢ Hs e k * Js e k / (Hs e k + Js e k) = Hs e k / (Hs e k + Js e k) * Js e k -/ ring
  have P (k y) : (gGY e k y).P = Rn e+gl e k•(y-Rn e) := by
    rw [gGY, Gs.mul_P, eta3, show (gH e k).P = Rn e from rfl]; simp only [gl, gH]
    --> ⊢ (Hs e k + Js e k)⁻¹ • (Js e k • Rn e + Hs e k • y) = Rn e + (Hs e k / (Hs e k + Js e k)) • (y - Rn e)
    have := hp k; have := jp k
    --> this✝ : 0 < Hs e k;  this : 0 < Js e k
    match_scalars <;> field_simp; /-> ⊢ Js e k = Hs e k + Js e k + -Hs e k -/ ring
  refine (HI.sum (range NG) fun k _ => HI.sum (range NG) fun l _ => (smoothing 0 ((E k).mul (E l)).pos (add_pos (gGY e k 0).pos (gGY e l 0).pos) (gl e k-gl e l) (Rn e) ((gl e k-gl e l)•Rn e)).mul ((E k).mul (E l)).q).cg (fun y => ?_) (scg fun k _ => scg fun l _ => ?_)
  --> y : Space
  --> ⊢ ∑ i ∈ range NG, ∑ i_1 ∈ range NG, ((E i).mul (E i_1)).q * (Ng ((E i).mul (E i_1)).s (y - Rn e) * phi 0 ((gGY e i 0).s + (gGY e i_1 0).s) (‖(gl e i - gl e i_1) • y - (gl e i - gl e i_1) • Rn e‖ ^ 2)) = ((Cb 0) (GY e y)) (GY e y)
  · rw [GY, map_sum (Cb 0), LinearMap.sum_apply]; simp only [map_sum]; refine scg fun k _ => scg fun l _ => ?_
    --> k : ℕ;  x✝¹ : k < NG;  l : ℕ;  x✝ : l < NG
    --> ⊢ ((E k).mul (E l)).q * (Ng ((E k).mul (E l)).s (y - Rn e) * phi 0 ((gGY e k 0).s + (gGY e l 0).s) (‖(gl e k - gl e l) • y - (gl e k - gl e l) • Rn e‖ ^ 2)) = ((Cb 0) (gGY e k y).d) (gGY e l y).d
    rw [Cb_g', q, q, ← Gs.mul_fn, Gs.fn, mulP (g := E k) (h := E l) (R := Rn e) (mulP rfl rfl) (mulP rfl rfl), ← mul_assoc]; simp only [s, P]; congr 4; /-> ⊢ (gl e k - gl e l) • y - (gl e k - gl e l) • Rn e = Rn e + gl e k • (y - Rn e) - (Rn e + gl e l • (y - Rn e)) -/ module
  --> k : ℕ;  x✝¹ : k < NG;  l : ℕ;  x✝ : l < NG  ⊢ (long)
  · simp only [s, sub_self, norm_zero, phi, if_true]; rw [zero_pow two_ne_zero, add_comm]; rfl
lemma GY_S (e) (f g : 𝒟) : HI (fun y => g y*Sb (GY e y) f) (gb e f g) :=
  (gb_hi e f g).swap.fub fun y => ((Sb_hi (GY e y) f).mul (g y)).cg (fun x => by rw [GY_ap]; ring) rfl
lemma GY_C (F : Facts) (e) {b} (hb : b < M) (f : 𝒟) : HI (fun y => mo b y*Cb 0 (GY e y) f) (Cb 0 (Gm e b) f) := by
  have i := (HI.sum (range NG) fun k _ => HI.of (X := (Space × Space) × Space) (bmul ((cou_ible 0 (gH e k).d f).mul_prod ((gH e k).d*mo b).ible) (gJ e k).d (p := fun p => p.1.1-p.2) (by fun_prop))).cg (g := fun p => f p.1.2*kr 0 (p.1.1-p.1.2)*mo b p.2*Gem e p.1.1 p.2) (fun p => by
    --> p : (Space × Space) × Space
    --> ⊢ ∑ i ∈ range NG, ↑(gH e i).d p.1.1 * ↑f p.1.2 * kr 0 (p.1.1 - p.1.2) * ↑((gH e i).d * mo b) p.2 * ↑(gJ e i).d (p.1.1 - p.2) = ↑f p.1.2 * kr 0 (p.1.1 - p.1.2) * ↑(mo b) p.2 * Gem e p.1.1 p.2
    simp only [Gem, mul_sum, D_mul, Gs.d_ap]; exact scg fun k _ => by ring) rfl
  --> i : HI (fun p => ↑f p.1.2 * kr 0 (p.1.1 - p.1.2) * ↑(mo b) p.2 * Gem e p.1.1 p.2) (∑ i ∈ range NG, ∫ (x : (Space × Space) × Space), ↑(gH e i).d x.1.1 * ↑f x.1.2 * kr 0 (x.1.1 - x.1.2) * ↑((gH e i).d * mo b) x.2 * ↑(gJ e i).d (x.1.1 - x.2))
  refine (i.swap.fub fun y => ((Cb_hi 0 (GY e y) f).mul (mo b y)).cg (fun x => by rw [GY_ap]; ring) rfl).cg (fun _ => rfl) ?_
  --> ⊢ ∑ i ∈ range NG, ∫ (x : (Space × Space) × Space), ↑(gH e i).d x.1.1 * ↑f x.1.2 * kr 0 (x.1.1 - x.1.2) * ↑((gH e i).d * mo b) x.2 * ↑(gJ e i).d (x.1.1 - x.2) = ((Cb 0) (Gm e b)) f
  exact (i.fub fun p => ((Gm_hi F e hb p.1).mul (f p.2*kr 0 (p.1-p.2))).cg (fun y => by ring) rfl).eq (Cb_hi ..) fun p => by ring
structure Fr (n : ℕ) (φ : ℕ → 𝒟) : Prop where
  F : Facts
  le : M ≤ n
  on : ON n φ
  eq : ∀ a < M, φ a = mo a
lemma ON.hi {n φ} (h : ON n φ) (B : BF) {m} (l : m ≤ n) (r s : ℕ → 𝒟) : HI (fun y => B (lc m r (φ · y)) (lc n s (φ · y))) (∑ b ∈ range m, B (r b) (s b)) := by
  refine (HI.sum (range m) fun a _ => HI.sum (range n) fun b _ => (Sb_hi (φ a) (φ b)).mul (B (r a) (s b))).cg (fun y => ?_) (scg fun a ha => ?_)
  --> y : Space  ⊢ ∑ i ∈ range m, ∑ i_1 ∈ range n, (B (r i)) (s i_1) * (↑(φ i) y * ↑(φ i_1) y) = …
  · rw [lc_l]; simp only [lc_r, mul_sum]; /-> ⊢ … = ∑ x ∈ range m, ∑ i ∈ range n, ↑(φ x) y * (↑(φ i) y * (B (r x)) (s i)) -/ exact scg fun _ _ => scg fun _ _ => by ring
  --> a : ℕ;  ha : a < m  ⊢ ∑ i ∈ range n, (B (r a)) (s i) * (Sb (φ a)) (φ i) = (B (r a)) (s a)
  · rw [scg fun b hb => by rw [h a (by omega) b hb]]; /-> ⊢ (∑ i ∈ range n, (B (r a)) (s i) * if a = i then 1 else 0) = (B (r a)) (s a) -/ simp [show a < n by omega]
lemma Fr.tail {n φ} (h : Fr n φ) (e) (ξ : ℕ → 𝒟) (o : ∀ b, ∀ a < M, Sb (ξ b) (mo a) = 0) : 2*(∑ b ∈ range n, gb e (ξ b) (φ b)+∑ b ∈ range M, gb e (ξ b) (φ b)) ≤ ∑ b ∈ range n, Tb (ξ b) (ξ b)+eta0 e := by
  let r (b) := Gm e b-(2:ℝ)•lc M mo (gf e b)
  have A := ((HI.sum (range n) fun b _ => GY_S e (ξ b) (φ b)).add (h.on.hi Sb h.le r ξ)).mul 2
  --> A : HI (fun x => 2 * (∑ i ∈ range n, ↑(φ i) x * (Sb (GY e x)) (ξ i) + (Sb (lc M r fun x_1 => ↑(φ x_1) x)) (lc n ξ fun x_1 => ↑(φ x_1) x))) (2 * (∑ i ∈ range n, ((gb e) (ξ i)) (φ i) + ∑ b ∈ range M, (Sb (r b)) (ξ b)))
  have C : HI (fun y => Cb 0 (GY e y) (lc M r (φ · y))) _ := (HI.sum (range M) fun b hb => GY_C h.F e (mem_range.1 hb) (r b)).cg (fun y => by rw [lc_r]; exact scg fun b hb => by rw [h.eq b hb]) rfl
  --> C : HI (fun y => ((Cb 0) (GY e y)) (lc M r fun x => ↑(φ x) y)) (∑ i ∈ range M, ((Cb 0) (Gm e i)) (r i))
  have B := (h.on.hi Tb le_rfl ξ ξ).add (((gT_hi e).add ((C.mul 2).add ((h.on.mono h.le).hi (Cb 0) le_rfl r r))).mul (2*Real.pi)⁻¹)
  --> B : HI (fun x => (Tb (lc n ξ fun x_1 => ↑(φ x_1) x)) (lc n ξ fun x_1 => ↑(φ x_1) x) + (2 * Real.pi)⁻¹ * (((Cb 0) (GY e x)) (GY e x) + (2 * ((Cb 0) (GY e x)) (lc M r fun x_1 => ↑(φ x_1) x) + ((Cb 0) (lc M r fun x_1 => ↑(φ x_1) x)) (lc M r fun x_1 => ↑(φ x_1) x)))) (∑ b ∈ range n, (Tb (ξ b)) (ξ b) + (2 * Real.pi)⁻¹ * (gT e + (2 * ∑ i ∈ range M, ((Cb 0) (Gm e i)) (r i) + ∑ b ∈ range M, ((Cb 0) (r b)) (r b))))
  refine le_of_eq_of_le ?_ ((A.le B fun y => ?_).trans_eq ?_)
  --> ⊢ … = 2 * (∑ i ∈ range n, ((gb e) (ξ i)) (φ i) + ∑ b ∈ range M, (Sb (r b)) (ξ b))
  · congr 2; refine scg fun b hb => ?_
    --> b : ℕ;  hb : b < M  ⊢ ((gb e) (ξ b)) (φ b) = (Sb (r b)) (ξ b)
    rw [h.eq b hb, gb_Gm h.F e hb, Sb_comm (r b), map_sub, map_smul, lc_r, sum_eq_zero fun a ha => by rw [o b a (mem_range.1 ha), mul_zero]]; /-> ⊢ (Sb (ξ b)) (Gm e b) = (Sb (ξ b)) (Gm e b) - 2 • 0 -/ simp
  --> y : Space
  --> ⊢ 2 * (∑ i ∈ range n, ↑(φ i) y * (Sb (GY e y)) (ξ i) + (Sb (lc M r fun x => ↑(φ x) y)) (lc n ξ fun x => ↑(φ x) y)) ≤ (Tb (lc n ξ fun x => ↑(φ x) y)) (lc n ξ fun x => ↑(φ x) y) + (2 * Real.pi)⁻¹ * (((Cb 0) (GY e y)) (GY e y) + (2 * ((Cb 0) (GY e y)) (lc M r fun x => ↑(φ x) y) + ((Cb 0) (lc M r fun x => ↑(φ x) y)) (lc M r fun x => ↑(φ x) y)))
  · have := cdual (GY e y+lc M r (φ · y)) (lc n ξ (φ · y))
    --> this : 2 * (Sb (GY e y + lc M r fun x => ↑(φ x) y)) (lc n ξ fun x => ↑(φ x) y) ≤ (Tb (lc n ξ fun x => ↑(φ x) y)) (lc n ξ fun x => ↑(φ x) y) + ((Cb 0) (GY e y + lc M r fun x => ↑(φ x) y)) (GY e y + lc M r fun x => ↑(φ x) y) / (2 * Real.pi)
    simp only [map_add, LinearMap.add_apply, Cb_comm 0 (lc M r _) (GY e y)] at this
    --> this : 2 * ((Sb (GY e y)) (lc n ξ fun x => ↑(φ x) y) + (Sb (lc M r fun x => ↑(φ x) y)) (lc n ξ fun x => ↑(φ x) y)) ≤ … + (((Cb 0) (GY e y)) (GY e y) + ((Cb 0) (GY e y)) (lc M r fun x => ↑(φ x) y) + (((Cb 0) (GY e y)) (lc M r fun x => ↑(φ x) y) + ((Cb 0) (lc M r fun x => ↑(φ x) y)) (lc M r fun x => ↑(φ x) y))) / (2 * Real.pi)
    rw [lc_r Sb _ _ _ (GY e y)] at this; /-> this : 2 * (∑ a ∈ range n, ↑(φ a) y * (Sb (GY e y)) (ξ a) + …) ≤ … -/ linear_combination this
  --> ⊢ ∑ b ∈ range n, (Tb (ξ b)) (ξ b) + (2 * Real.pi)⁻¹ * (gT e + (2 * ∑ i ∈ range M, ((Cb 0) (Gm e i)) (r i) + ∑ b ∈ range M, ((Cb 0) (r b)) (r b))) = …
  · rw [eta0, div_eq_inv_mul, mul_sum, ← sum_add_distrib]; congr 3; refine scg fun b hb => ?_
    --> b : ℕ;  hb : b < M
    --> ⊢ 2 * ((Cb 0) (Gm e b)) (r b) + ((Cb 0) (r b)) (r b) = 3 * gC e b b - 8 * ∑ a ∈ range M, gf e b a * gD e a b + 4 * ∑ a ∈ range M, ∑ c ∈ range M, gf e b a * gf e b c * PP a c
    have a : ∑ a ∈ range M, gf e b a*gD e a b = Cb 0 (lc M mo (gf e b)) (Gm e b) := by rw [lc_l]; /-> ⊢ ∑ a ∈ range M, gf e b a * gD e a b = ∑ a ∈ range M, gf e b a * ((Cb 0) (mo a)) (Gm e b) -/ exact scg fun a ha => by rw [gD_eq h.F e b ha]
    have c : ∑ a ∈ range M, ∑ c ∈ range M, gf e b a*gf e b c*PP a c = Cb 0 (lc M mo (gf e b)) (lc M mo (gf e b)) := by rw [lc_qf]; /-> ⊢ … = qf M (fun i j => ((Cb 0) (mo i)) (mo j)) (gf e b) (gf e b) -/ exact scg fun a _ => scg fun c _ => by rw [PP_eq]; /-> a : ℕ;  x✝¹ : a < M;  c : ℕ;  x✝ : c < M  ⊢ gf e b a * gf e b c * ((Cb 0) (mo a)) (mo c) = gf e b a * (fun i j => ((Cb 0) (mo i)) (mo j)) a c * gf e b c -/ ring
    rw [a, c, gC_eq]; simp only [r]; bil; rw [Cb_comm 0 (Gm e b) (lc ..)]; /-> ⊢ 2 * (((Cb 0) (Gm e b)) (Gm e b) - 2 * ((Cb 0) (lc M mo (gf e b))) (Gm e b)) + (((Cb 0) (Gm e b)) (Gm e b) - 2 * ((Cb 0) (lc M mo (gf e b))) (Gm e b) - 2 * (((Cb 0) (lc M mo (gf e b))) (Gm e b) - 2 * ((Cb 0) (lc M mo (gf e b))) (lc M mo (gf e b)))) = 3 * ((Cb 0) (Gm e b)) (Gm e b) - 8 * ((Cb 0) (lc M mo (gf e b))) (Gm e b) + 4 * ((Cb 0) (lc M mo (gf e b))) (lc M mo (gf e b)) -/ ring
lemma ON.bessel {n φ} (h : ON n φ) (g) : ∑ a ∈ range n, Sb (φ a) g^2 ≤ Sb g g := by
  have := Sb_nn (g-lc n φ fun a => Sb (φ a) g)
  --> this : 0 ≤ (Sb (g - lc n φ fun a => (Sb (φ a)) g)) (g - lc n φ fun a => (Sb (φ a)) g)
  bil at this; rw [h.dot, Sb_comm g (lc ..), lc_l] at this; simp only [sq]; /-> this : 0 ≤ (Sb g) g - ∑ a ∈ range n, (Sb (φ a)) g * (Sb (φ a)) g - (∑ a ∈ range n, (Sb (φ a)) g * (Sb (φ a)) g - ∑ a ∈ range n, (Sb (φ a)) g * (Sb (φ a)) g)  ⊢ ∑ x ∈ range n, (Sb (φ x)) g * (Sb (φ x)) g ≤ (Sb g) g -/ linarith
lemma Fr.gout {n φ} (h : Fr n φ) (e) : ∑ b ∈ range 2, (∑ a ∈ range n, gb e (φ a) (φ b)^2-∑ a ∈ range M, gb e (φ a) (φ b)^2) ≤ gout e := sum_le_sum fun b hb => by
  --> ⊢ ∑ a ∈ range n, ((gb e) (φ a)) (φ b) ^ 2 - ∑ a ∈ range M, ((gb e) (φ a)) (φ b) ^ 2 ≤ gS e b b - ∑ a ∈ range M, gP e a b ^ 2
  have hb : b < M := by have := h.F.1.1; have := mem_range.1 hb; /-> this✝ : 5 ≤ M;  this : b < 2 -/ omega
  rw [h.eq b hb]; refine sub_le_sub ?_ (scg fun a ha => by rw [h.eq a ha, gP_eq h.F e ha hb]).le
  --> ⊢ ∑ a ∈ range n, ((gb e) (φ a)) (mo b) ^ 2 ≤ gS e b b
  simp only [gb_Gm h.F e hb, gS_eq]; /-> ⊢ ∑ x ∈ range n, (Sb (φ x)) (Gm e b) ^ 2 ≤ (Sb (Gm e b)) (Gm e b) -/ exact h.on.bessel _
lemma pair0 {ι} (s : Finset ι) (a b : ι → 𝒟) (f Y : ι → ℝ) (e) (z : ℝ) : 0 ≤ ∑ i ∈ s, (∑ j ∈ s, (f i*f j*Cb 0 (a i*a j) (b i*b j)+Y i*Y j*Cb 1 (a i*a j) (b i*b j)-2*f i*Y j*(Sb (a i) (a j)*Sb (b i) (b j)))+2*z*(Y i*rb e (a i) (b i)-f i*gb e (a i) (b i)))+z^2*rgg e := by
  have S (i j) : HI (fun p : Space × Space => (a i p.1*a j p.1)*(b i p.2*b j p.2)) (Sb (a i) (a j)*Sb (b i) (b j)) := ⟨(Sb_hi ..).1.mul_prod (Sb_hi ..).1, integral_prod_mul (fun x => a i x*a j x) (fun x => b i x*b j x)⟩
  have A := (HI.sum s fun i _ => (HI.sum s fun j _ => (((Cb_hi 0 (a i*a j) (b i*b j)).mul (f i*f j)).add ((Cb_hi 1 (a i*a j) (b i*b j)).mul (Y i*Y j))).sub ((S i j).mul (2*f i*Y j))).add ((((rb_hi e (a i) (b i)).mul (Y i)).sub ((gb_hi e (a i) (b i)).mul (f i))).mul (2*z))).add ((rgg_hi e).mul (z^2))
  rw [← A.2]; refine integral_nonneg_of_ae ?_
  have ne : ∀ᵐ p : Space × Space, p.1 ≠ p.2 := (Measure.ae_prod_iff_ae_ae (measurableSet_eq_fun measurable_fst measurable_snd).compl).2 (.of_forall fun x => (Measure.ae_ne volume x).mono fun y h => h.symm)
  filter_upwards [ne] with p hp
  --> p : Space × Space;  hp : p.1 ≠ p.2  ⊢ (long)
  have r : 0 < kr 1 (p.1-p.2) := norm_pos_iff.2 (sub_ne_zero.2 hp)
  have k : kr 0 (p.1-p.2) = (kr 1 (p.1-p.2))⁻¹ := rfl
  simp only [Pi.zero_apply, k, D_mul]; generalize kr 1 (p.1-p.2) = R at r; generalize Gem e p.1 p.2 = G
  --> R : ℝ;  r : 0 < R;  G : ℝ
  --> ⊢ 0 ≤ ∑ x ∈ s, (∑ x_1 ∈ s, (f x * f x_1 * (↑(a x) p.1 * ↑(a x_1) p.1 * (↑(b x) p.2 * ↑(b x_1) p.2) * R⁻¹) + Y x * Y x_1 * (↑(a x) p.1 * ↑(a x_1) p.1 * (↑(b x) p.2 * ↑(b x_1) p.2) * R) - 2 * f x * Y x_1 * (↑(a x) p.1 * ↑(a x_1) p.1 * (↑(b x) p.2 * ↑(b x_1) p.2))) + 2 * z * (Y x * (↑(a x) p.1 * ↑(b x) p.2 * R * G) - f x * (↑(a x) p.1 * ↑(b x) p.2 * G))) + z ^ 2 * (R * (G * G))
  have key (u y : ℝ) : 0 ≤ (u*(R⁻¹*u-2*y)+y*(R*y)+2*z*G*(R*y-u))+z^2*(R*(G*G)) := by
    refine le_of_le_of_eq (b := (u-R*(y+z*G))^2/R) (by positivity) ?_; field_simp; /-> ⊢ (u - R * (y + z * G)) ^ 2 = u * (u - R * y * 2) + R ^ 2 * y ^ 2 + R * z * G * 2 * (R * y - u) + R ^ 2 * z ^ 2 * G ^ 2 -/ ring
  refine (key (∑ i ∈ s, f i*a i p.1*b i p.2) (∑ i ∈ s, Y i*a i p.1*b i p.2)).trans_eq ?_
  --> ⊢ (∑ i ∈ s, f i * ↑(a i) p.1 * ↑(b i) p.2) * (R⁻¹ * ∑ i ∈ s, f i * ↑(a i) p.1 * ↑(b i) p.2 - 2 * ∑ i ∈ s, Y i * ↑(a i) p.1 * ↑(b i) p.2) + (∑ i ∈ s, Y i * ↑(a i) p.1 * ↑(b i) p.2) * (R * ∑ i ∈ s, Y i * ↑(a i) p.1 * ↑(b i) p.2) + 2 * z * G * (R * ∑ i ∈ s, Y i * ↑(a i) p.1 * ↑(b i) p.2 - ∑ i ∈ s, f i * ↑(a i) p.1 * ↑(b i) p.2) + z ^ 2 * (R * (G * G)) = …
  rw [sum_mul, sum_mul, sum_add_distrib]; congr 2
  --> ⊢ ∑ i ∈ s, f i * ↑(a i) p.1 * ↑(b i) p.2 * … + ∑ i ∈ s, Y i * ↑(a i) p.1 * ↑(b i) p.2 * … = ∑ x ∈ s, …
  · merge; /-> ⊢ ∑ x ∈ s, ∑ x_1 ∈ s, (f x * ↑(a x) p.1 * ↑(b x) p.2 * (R⁻¹ * (f x_1 * ↑(a x_1) p.1 * ↑(b x_1) p.2) - 2 * (Y x_1 * ↑(a x_1) p.1 * ↑(b x_1) p.2)) + Y x * ↑(a x) p.1 * ↑(b x) p.2 * (R * (Y x_1 * ↑(a x_1) p.1 * ↑(b x_1) p.2))) = … -/ exact sum_congr rfl fun _ _ => sum_congr rfl fun _ _ => by ring
  --> ⊢ … = ∑ x ∈ s, …
  · merge; /-> ⊢ ∑ i ∈ s, 2 * z * G * (R * (Y i * ↑(a i) p.1 * ↑(b i) p.2) - f i * ↑(a i) p.1 * ↑(b i) p.2) = … -/ exact sum_congr rfl fun _ _ => by ring

end
section
-- Gem
def BB (i j : ℕ) : 𝒟 := (gB i).d*(gB j).d
lemma Ea_eq (w p k) : Ea w p k = Cb w (BB (pa p) (pb p)) (BB (pa (wrap (p+k))) (pb (wrap (p+k)))) := by
  simp only [BB, Gs.mul_d, Cb_g]; unfold Ea E1 E0; generalize wrap (p+k) = q
  --> q : ℕ
  --> ⊢ (if w = 0 then er0 p q else er1 p q (er0 p q)) = ((gB (pa q)).mul (gB (pb q))).ap (((gB (pa p)).mul (gB (pb p))).ap (cou w))
  show _ = cou w (Qq p) (Qs p) (Qx p) (Qy p) (Qz p) (Qq q) (Qs q) (Qx q) (Qy q) (Qz q)
  --> ⊢ … = cou w (Qq p) (Qs p) (Qx p) (Qy p) (Qz p) (Qq q) (Qs q) (Qx q) (Qy q) (Qz q)
  by_cases h : w = 0 <;> simp only [er0, er1, cou1, cou, phi, h, if_true, if_false, phi1]; /-> h : ¬w = 0  ⊢ (long) -/ ring
lemma Ec_eq (F : Facts) (w) {i j k l} (hi : i < M) (hj : j < M) (hk : k < M) (hl : l < M) : Ec w (pid i j) (pid k l) = Cb w (BB i j) (BB k l) := by
  have P {i j} (hi : i < M) (hj : j < M) : pid i j < NP ∧ BB i j = BB (pa (pid i j)) (pb (pid i j)) := by
    obtain ⟨a, b|b⟩ := F.2.2.2.2.2.2.2.2.1 i hi j hj <;> refine ⟨a, ?_⟩ <;> rw [b.1, b.2]; /-> a : pid i j < NP;  b : pa (pid i j) = j ∧ pb (pid i j) = i  ⊢ BB i j = BB j i -/ exact mul_comm ..
  have E (p q) (a : p ≤ q) (b : q < NP) : Numerics.Eb w p q = Cb w (BB (pa p) (pb p)) (BB (pa q) (pb q)) := by
    unfold Numerics.Eb; split_ifs <;> rw [Ea_eq]
    --> h✝ : q - p < NH
    --> ⊢ ((Cb w) (BB (pa p) (pb p))) (BB (pa (wrap (p + (q - p)))) (pb (wrap (p + (q - p))))) = …
    · rw [show wrap (p+(q-p)) = q by unfold wrap; /-> ⊢ (if p + (q - p) < NP then p + (q - p) else p + (q - p) - NP) = q -/ split_ifs <;> omega]
    --> h✝ : ¬q - p < NH
    --> ⊢ ((Cb w) (BB (pa q) (pb q))) (BB (pa (wrap (q + (NP + p - q)))) (pb (wrap (q + (NP + p - q))))) = …
    · rw [show wrap (q+(NP+p-q)) = p by unfold wrap; split_ifs <;> omega, Cb_comm]
  rw [(P hi hj).2, (P hk hl).2, Ec]; split_ifs with h
  --> h : pid i j ≤ pid k l
  --> ⊢ Numerics.Eb w (pid i j) (pid k l) = ((Cb w) (BB (pa (pid i j)) (pb (pid i j)))) (BB (pa (pid k l)) (pb (pid k l)))
  · exact E _ _ h (P hk hl).1
  --> h : ¬pid i j ≤ pid k l
  --> ⊢ Numerics.Eb w (pid k l) (pid i j) = ((Cb w) (BB (pa (pid i j)) (pb (pid i j)))) (BB (pa (pid k l)) (pb (pid k l)))
  · rw [E _ _ (by omega) (P hi hj).1, Cb_comm]
def Ip (w a c b d : ℕ) : ℝ := Cb w (mo a*mo c) (mo b*mo d)
lemma QT_eq (F : Facts) (w) {i j k u} (hi : i < M) (hj : j < M) (hk : k < M) (hu : u < M) : QT w (pid i j) k u = Cb w (BB i j) ((gB k).d*mo u) := by
  rw [mo_M F hu]; simp only [mul_sum, mul_smul_comm]; bil; /-> ⊢ QT w (pid i j) k u = ∑ x ∈ range M, CC u x * ((Cb w) (BB i j)) ((gB k).d * (gB x).d) -/ exact scg fun l hl => by rw [Ec_eq F w hi hj hk hl]; /-> l : ℕ;  hl : l < M  ⊢ CC u l * ((Cb w) (BB i j)) (BB k l) = CC u l * ((Cb w) (BB i j)) ((gB k).d * (gB l).d) -/ rfl
lemma JI_eq (F : Facts) (w) {a b o u} (ha : a < M) (hb : b < M) (ho : o < M) (hu : u < M) : JI w o u a b = Ip w a b o u := by
  refine Eq.trans (scg fun j hj => congrArg _ (scg fun i hi => congrArg _ ?_)) (mo_bfM F ((LinearMap.mul ℝ 𝒟).compr₂ ((Cb w).flip (mo o*mo u))) ha hb).symm
  --> j : ℕ;  hj : j < M;  i : ℕ;  hi : i < M
  --> ⊢ JIA w o u i j = (((LinearMap.mul ℝ 𝒟).compr₂ ((LinearMap.flip (Cb w)) (mo o * mo u))) (gB i).d) (gB j).d
  show _ = Cb w (BB i j) (mo o*mo u)
  --> ⊢ JIA w o u i j = ((Cb w) (BB i j)) (mo o * mo u)
  rw [mo_M F ho]; simp only [sum_mul, smul_mul_assoc]; bil; /-> ⊢ JIA w o u i j = ∑ x ∈ range M, CC o x * ((Cb w) (BB i j)) ((gB x).d * mo u) -/ exact scg fun k hk => by rw [QT_eq F w hi hj hk hu]
def Xb (w o u : ℕ) : BF := (Cb w).compl₁₂ (LinearMap.mulRight ℝ (mo o)) (LinearMap.mulRight ℝ (mo u))
lemma Xb_g (F : Facts) (w) {i j o u} (hi : i < M) (hj : j < M) (ho : o < M) (hu : u < M) : XIA w o u i j = Xb w o u (gB i).d (gB j).d := by
  show _ = Cb w ((gB i).d*mo o) ((gB j).d*mo u)
  --> ⊢ XIA w o u i j = ((Cb w) ((gB i).d * mo o)) ((gB j).d * mo u)
  rw [mo_M F ho]; simp only [mul_sum, mul_smul_comm]; bil; /-> ⊢ XIA w o u i j = ∑ x ∈ range M, CC o x * ((Cb w) ((gB i).d * (gB x).d)) ((gB j).d * mo u) -/ exact scg fun k hk => by rw [QT_eq F w hi hk hj hu]; /-> k : ℕ;  hk : k < M  ⊢ CC o k * ((Cb w) (BB i k)) ((gB j).d * mo u) = CC o k * ((Cb w) ((gB i).d * (gB k).d)) ((gB j).d * mo u) -/ rfl
lemma XI_eq (F : Facts) (w) {a b o u} (ha : a < M) (hb : b < M) (ho : o < M) (hu : u < M) : XI w o u a b = Ip w a o b u :=
  Eq.trans (scg fun j hj => congrArg _ (scg fun i hi => congrArg _ (Xb_g F w hi hj ho hu))) (mo_bfM F (Xb w o u) ha hb).symm
lemma comm22 {s t u v : Finset ℕ} (f : ℕ → ℕ → ℕ → ℕ → ℝ) : ∑ a ∈ s, ∑ b ∈ t, ∑ c ∈ u, ∑ d ∈ v, f a b c d = ∑ c ∈ u, ∑ d ∈ v, ∑ a ∈ s, ∑ b ∈ t, f a b c d := …  -- left out, as it's much like another proof
lemma KK_eq (F : Facts) (m) {a b} (ha : a < M) (hb : b < M) : KK m a b = ∑ c ∈ range M, ∑ d ∈ range M, UU m c d*Ip (Numerics.ker m) a c b d := by
  refine Eq.trans (scg fun k hk => congrArg _ (scg fun i hi => congrArg _ ?_)) ((mo_bfM F (∑ c ∈ range M, ∑ d ∈ range M, UU m c d•Xb (Numerics.ker m) c d) ha hb).symm.trans (by bil; /-> ⊢ ∑ x ∈ range M, ∑ x_1 ∈ range M, UU m x x_1 * ((Xb (Numerics.ker m) x x_1) (mo a)) (mo b) = … -/ rfl))
  --> k : ℕ;  hk : k < M;  i : ℕ;  hi : i < M
  --> ⊢ KKA m i k = ((∑ c ∈ range M, ∑ d ∈ range M, UU m c d • Xb (Numerics.ker m) c d) (gB i).d) (gB k).d
  bil; rw [scg fun c hc => scg fun d hd => by rw [← Xb_g F _ hi hk hc hd]]
  --> ⊢ KKA m i k = ∑ i_1 ∈ range M, ∑ i_2 ∈ range M, UU m i_1 i_2 * XIA (Numerics.ker m) i_1 i_2 i k
  simp only [KKA, KR, KRp, KRq, UA, UB, XIA, QT, mul_sum, sum_mul]; rw [comm22]
  --> ⊢ ∑ c ∈ range M, ∑ d ∈ range M, ∑ a ∈ range M, ∑ b ∈ range M, CC c a * (CC d b * UU m c d) * Ec (Numerics.ker m) (pid i a) (pid k b) = ∑ x ∈ range M, ∑ x_1 ∈ range M, ∑ x_2 ∈ range M, ∑ i_1 ∈ range M, UU m x x_1 * (CC x x_2 * (CC x_1 i_1 * Ec (Numerics.ker m) (pid i x_2) (pid k i_1)))
  exact scg fun _ _ => scg fun _ _ => scg fun _ _ => scg fun _ _ => by ring
lemma sum2 {V} [AddCommMonoid V] (n) (f : ℕ → V) : ∑ p ∈ range (2*n), f p = ∑ a ∈ range n, (f (2*a)+f (2*a+1)) := by
  induction n with
  | zero => simp
  | succ n h => rw [show 2*(n+1) = 2*n+1+1 by ring, sum_range_succ, sum_range_succ, h, sum_range_succ, add_assoc]
@[simp] lemma odd2 (a : ℕ) : (2*a+1)/2 = a := by omega
lemma N2 : N = 2*M := rfl
lemma hf {p} (h : p < N) : p/2 < M := by have := N2; /-> this : N = 2 * M -/ omega
def Is (φ : ℕ → 𝒟) (w p q r s : ℕ) : ℝ := if p%2 = r%2 ∧ q%2 = s%2 then Cb w (φ (p/2)*φ (r/2)) (φ (q/2)*φ (s/2)) else 0
lemma Is_sw (φ w p q r s) : Is φ w p q r s = Is φ w q p s r := by unfold Is; rw [Cb_comm]; /-> ⊢ (if p % 2 = r % 2 ∧ q % 2 = s % 2 then ((Cb w) (φ (q / 2) * φ (s / 2))) (φ (p / 2) * φ (r / 2)) else 0) = if q % 2 = s % 2 ∧ p % 2 = r % 2 then ((Cb w) (φ (q / 2) * φ (s / 2))) (φ (p / 2) * φ (r / 2)) else 0 -/ simp only [and_comm]
lemma Is_tr (φ w p q r s) : Is φ w p q r s = Is φ w r s p q := by unfold Is; rw [mul_comm (φ (p/2)), mul_comm (φ (q/2))]; /-> ⊢ (if p % 2 = r % 2 ∧ q % 2 = s % 2 then ((Cb w) (φ (r / 2) * φ (p / 2))) (φ (s / 2) * φ (q / 2)) else 0) = if r % 2 = p % 2 ∧ s % 2 = q % 2 then ((Cb w) (φ (r / 2) * φ (p / 2))) (φ (s / 2) * φ (q / 2)) else 0 -/ simp only [eq_comm]
lemma Fr.Is {n φ} (h : Fr n φ) (w) {p q r s} (a : p < N) (b : q < N) (c : r < N) (d : s < N) : Is φ w p q r s = Is mo w p q r s := by
  unfold Sol.Is; /-> ⊢ (if p % 2 = r % 2 ∧ q % 2 = s % 2 then ((Cb w) (φ (p / 2) * φ (r / 2))) (φ (q / 2) * φ (s / 2)) else 0) = if p % 2 = r % 2 ∧ q % 2 = s % 2 then ((Cb w) (mo (p / 2) * mo (r / 2))) (mo (q / 2) * mo (s / 2)) else 0 -/ rw [h.eq _ (hf a), h.eq _ (hf b), h.eq _ (hf c), h.eq _ (hf d)]
lemma I1_eq (F : Facts) (w) {p q r s} (a : p < N) (b : q < N) (c : r < N) (d : s < N) : I1 w p q r s = Is mo w p q r s := by
  rw [I1, JI_eq F w (hf a) (hf c) (hf b) (hf d)]; /-> ⊢ (if p % 2 = r % 2 ∧ q % 2 = s % 2 then Ip w (p / 2) (r / 2) (q / 2) (s / 2) else 0) = Is mo w p q r s -/ rfl
lemma I2_eq (F : Facts) (w) {p q r s} (a : p < N) (b : q < N) (c : r < N) (d : s < N) : I2 w p q r s = Is mo w p q s r := by
  rw [I2, XI_eq F w (hf a) (hf c) (hf d) (hf b), Ip, mul_comm (mo (r/2))]; /-> ⊢ (if p % 2 = s % 2 ∧ q % 2 = r % 2 then ((Cb w) (mo (p / 2) * mo (s / 2))) (mo (q / 2) * mo (r / 2)) else 0) = Is mo w p q s r -/ rfl
def dt (n : ℕ) (f g : ℕ → ℕ → ℝ) : ℝ := ∑ p ∈ range n, ∑ q ∈ range n, f p q*g p q
lemma mkK_eq (F : Facts) (m) {s t p q} (hs : s < 2) (ht : t < 2) (a : p < N) (b : q < N) : dt N (mkU m s t) (Is mo (Numerics.ker m) p q) = mkK m s t p q := by
  have this {p q} (a : p < N) (b : q < N) : hK m s t p q = dt N (hU m s t) (Is mo (Numerics.ker m) p q) := by
    rw [hK, KK_eq F m (hf a) (hf b)]; simp only [dt, N2, sum2, hU, Is]
    interval_cases s <;> interval_cases t <;> rcases p.mod_two_eq_zero_or_one with c|c <;> rcases q.mod_two_eq_zero_or_one with d|d <;> simp [c, d, Ip]
  rw [mkK, this a b, this b a]; simp only [dt, mkU, sub_mul, sum_sub_distrib]; congr 1
  --> ⊢ ∑ x ∈ range N, ∑ x_1 ∈ range N, hU m s t x_1 x * Is mo (Numerics.ker m) p q x x_1 = ∑ p_1 ∈ range N, ∑ q_1 ∈ range N, hU m s t p_1 q_1 * Is mo (Numerics.ker m) q p p_1 q_1
  rw [sum_comm]; /-> ⊢ ∑ y ∈ range N, ∑ x ∈ range N, hU m s t y x * Is mo (Numerics.ker m) p q x y = … -/ exact scg fun _ _ => scg fun _ _ => by rw [Is_sw]
def Wf (K : ℕ) (φ : ℕ → 𝒟) (w : ℕ) (f g : ℕ → ℕ → ℝ) : ℝ := dt K f fun p q => dt K g (Is φ w p q)
def sB (B : BF) (φ : ℕ → 𝒟) (p q : ℕ) : ℝ := sg p q*B (φ (p/2)) (φ (q/2))
lemma pair1 {n φ} (h : ON n φ) (f Y : ℕ → ℕ → ℝ) (e) (z : ℝ) : dt (2*n) Y f+z*dt (2*n) (sB (gb e) φ) f-z*dt (2*n) Y (sB (rb e) φ)-Wf (2*n) φ 1 Y Y/2-z^2*rgg e ≤ Wf (2*n) φ 0 f f/2 := by
  have A (s t : ℕ) := pair0 (range (2*n) ×ˢ range (2*n)) (fun i => if i.1%2 = s then φ (i.1/2) else 0) (fun i => if i.2%2 = t then φ (i.2/2) else 0) (fun i => f i.1 i.2) (fun i => Y i.1 i.2) e
  have key {a b c d x : ℝ} (_ : 0 ≤ a+0^2*rgg e) (_ : 0 ≤ b+0^2*rgg e) (_ : 0 ≤ c+z^2*rgg e) (_ : 0 ≤ d+(-z)^2*rgg e) (_ : a+b+c+d = x) : 0 ≤ x+2*z^2*rgg e := by linarith
  suffices 0 ≤ Wf (2*n) φ 0 f f+Wf (2*n) φ 1 Y Y-2*dt (2*n) Y f+2*z*(dt (2*n) Y (sB (rb e) φ)-dt (2*n) (sB (gb e) φ) f)+2*z^2*rgg e by linarith
  refine key (A 0 0 0) (A 1 1 0) (A 0 1 z) (A 1 0 (-z)) ?_
  simp only [sum_product, Wf, dt]; merge; refine scg fun p hp => scg fun q hq => ?_
  --> p : ℕ;  hp : p < 2 * n;  q : ℕ;  hq : q < 2 * n  ⊢ (long)
  have : 2*(Y p q*f p q) = ∑ r ∈ range (2*n), ∑ s ∈ range (2*n), if p%2 = r%2 ∧ q%2 = s%2 then 2*f p q*Y r s*(Sb (φ (p/2)) (φ (r/2))*Sb (φ (q/2)) (φ (s/2))) else 0 := by
    trans ∑ r ∈ range (2*n), ∑ s ∈ range (2*n), if q = s then if p = r then 2*(Y r s*f p q) else 0 else 0
    --> ⊢ 2 * (Y p q * f p q) = ∑ r ∈ range (2 * n), ∑ s ∈ range (2 * n), if q = s then if p = r then 2 * (Y r s * f p q) else 0 else 0
    · simp [hp, hq]
    --> ⊢ (∑ r ∈ range (2 * n), ∑ s ∈ range (2 * n), if q = s then if p = r then 2 * (Y r s * f p q) else 0 else 0) = …
    refine scg fun r hr => scg fun s hs => ?_
    --> r : ℕ;  hr : r < 2 * n;  s : ℕ;  hs : s < 2 * n  ⊢ (if q = s then … else 0) = …
    rw [h _ (by omega) _ (by omega), h _ (by omega) _ (by omega)]; /-> ⊢ … = if p % 2 = r % 2 ∧ q % 2 = s % 2 then 2 * f p q * Y r s * ((if p / 2 = r / 2 then 1 else 0) * if q / 2 = s / 2 then 1 else 0) else 0 -/ split_ifs <;> first | ring1 | omega
  rw [this, show ∀ a b c d a' b' c' d' : ℝ, a+a'+(b+b')+(c+c')+(d+d') = a+b+c+d+(a'+b'+c'+d') by intros; ring]; clear this A key; congr 1
  · merge; refine scg fun r _ => scg fun s _ => ?_
    --> r : ℕ;  x✝¹ : r < 2 * n;  s : ℕ;  x✝ : s < 2 * n  ⊢ (long)
    rcases p.mod_two_eq_zero_or_one with a|a <;> rcases q.mod_two_eq_zero_or_one with b|b <;> rcases r.mod_two_eq_zero_or_one with c|c <;> rcases s.mod_two_eq_zero_or_one with d|d <;> simp [a, b, c, d, Is, mul_assoc]
  · rcases p.mod_two_eq_zero_or_one with a|a <;> rcases q.mod_two_eq_zero_or_one with b|b <;> simp [a, b, sB, sg, -mul_eq_mul_left_iff] <;> ring

end
section
-- Eri
abbrev Mx := ℕ → ℕ → ℝ
def AS (f : Mx) : Prop := ∀ p q, f p q = -f q p
lemma AS.d {f} (h : AS f) (p) : f p p = 0 := by linarith [h p p]
def cut (A : Mx) : Mx := fun p q => if p < N then if q < N then A p q else 0 else 0
def msk (A : Mx) : Mx := fun p q => if 4 ≤ p ∧ 4 ≤ q then A p q else 0
lemma dt_comm (n f g) : dt n f g = dt n g f := scg fun _ _ => scg fun _ _ => mul_comm ..
lemma dt_cg {n f} {g g' : Mx} (h : ∀ p < n, ∀ q < n, g p q = g' p q) : dt n f g = dt n f g' := scg fun p a => scg fun q b => by rw [h p a q b]
lemma dt_cut {K} (h : N ≤ K) (f g) : dt K (cut f) g = dt N f g := by
  simp only [dt, cut, ite_mul, zero_mul, sum_ite_irrel, sum_const_zero, sum_lt h]
lemma dt_add (n f g h) : dt n (f+g) h = dt n f h+dt n g h := by simp only [dt, Pi.add_apply, add_mul, sum_add_distrib]
lemma dt_smul (n) (c : ℝ) (f h) : dt n (c•f) h = c*dt n f h := by simp only [dt, Pi.smul_apply, smul_eq_mul, mul_sum, mul_assoc]
lemma dt_sum (n m) (f : ℕ → Mx) (h) : dt n (∑ k ∈ range m, f k) h = ∑ k ∈ range m, dt n (f k) h := by
  induction m with
  --> ⊢ dt n (∑ k ∈ range 0, f k) h = ∑ k ∈ range 0, dt n (f k) h
  | zero => simp [dt]
  --> i : dt n (∑ k ∈ range m, f k) h = ∑ k ∈ range m, dt n (f k) h
  --> ⊢ dt n (∑ k ∈ range (m + 1), f k) h = ∑ k ∈ range (m + 1), dt n (f k) h
  | succ m i => simp only [sum_range_succ, dt_add, i]
lemma Wf_comm (n φ w f g) : Wf n φ w f g = Wf n φ w g f := by
  simp only [Wf, dt, mul_sum]; rw [comm22]; /-> ⊢ ∑ c ∈ range n, ∑ d ∈ range n, ∑ a ∈ range n, ∑ b ∈ range n, f a b * (g c d * Is φ w a b c d) = ∑ x ∈ range n, ∑ q ∈ range n, ∑ x_1 ∈ range n, ∑ i ∈ range n, g x q * (f x_1 i * Is φ w x q x_1 i) -/ exact scg fun _ _ => scg fun _ _ => scg fun _ _ => scg fun _ _ => by rw [Is_tr]; /-> x✝⁶ : x✝⁷ < n;  x✝⁴ : x✝⁵ < n;  x✝² : x✝³ < n;  x✝ : x✝¹ < n  ⊢ f x✝³ x✝¹ * (g x✝⁷ x✝⁵ * Is φ w x✝⁷ x✝⁵ x✝³ x✝¹) = g x✝⁷ x✝⁵ * (f x✝³ x✝¹ * Is φ w x✝⁷ x✝⁵ x✝³ x✝¹) -/ ring
lemma ssym {n} {f g : Mx} (h : ∀ p < n, ∀ q < n, f p q+f q p = g p q+g q p) : ∑ p ∈ range n, ∑ q ∈ range n, f p q = ∑ p ∈ range n, ∑ q ∈ range n, g p q := by
  have := scg fun p a => scg (h p a)
  --> this : ∑ i ∈ range n, ∑ i_1 ∈ range n, (f i i_1 + f i_1 i) = ∑ i ∈ range n, ∑ i_1 ∈ range n, (g i i_1 + g i_1 i)
  simp only [sum_add_distrib] at this; /-> this : ∑ x ∈ range n, ∑ x_1 ∈ range n, f x x_1 + ∑ x ∈ range n, ∑ x_1 ∈ range n, f x_1 x = ∑ x ∈ range n, ∑ x_1 ∈ range n, g x x_1 + ∑ x ∈ range n, ∑ x_1 ∈ range n, g x_1 x -/ linarith [sum_comm (s := range n) (t := range n) (f := f), sum_comm (s := range n) (t := range n) (f := g)]
lemma sum_dm (m n) (f : Mx) : ∑ p ∈ range (m*n), f (p/n) (p%n) = ∑ i ∈ range m, ∑ j ∈ range n, f i j := by
  induction m with
  | zero => simp
  | succ m h =>
    rw [Nat.succ_mul, sum_range_add, h, sum_range_succ]; congr 1; refine scg fun j l => ?_
    rw [mul_comm, Nat.mul_add_div (by omega), Nat.mul_add_mod, Nat.div_eq_of_lt l, Nat.mod_eq_of_lt l]; rfl
lemma N10 (F : Facts) : 10 ≤ N := by have := F.1.1; have := N2; /-> this✝ : 5 ≤ M;  this : N = 2 * M -/ omega
lemma Fr.K {n φ} (h : Fr n φ) : N ≤ 2*n := Nat.mul_le_mul_left 2 h.le
def vs (f g : Mx) : ℝ := ∑ i ∈ range 4, ∑ p ∈ range N, f p i*g p i
lemma vs_cg {f g g' : Mx} (h : ∀ i < 4, ∀ p < N, f p i ≠ 0 → g p i = g' p i) : vs f g = vs f g' := scg fun i a => scg fun p b => by
  --> ⊢ f p i * g p i = f p i * g' p i
  by_cases z : f p i = 0
  --> z : f p i = 0
  · simp [z]
  --> z : ¬f p i = 0
  · rw [h i a p b z]
lemma vs_add (f g h : Mx) : vs f (fun p i => g p i+h p i) = vs f g+vs f h := by simp only [vs, mul_add, sum_add_distrib]
lemma vs_sub (f g h : Mx) : vs f (fun p i => g p i-h p i) = vs f g-vs f h := by simp only [vs, mul_sub, sum_sub_distrib]
lemma vs_mul (f g : Mx) (c) : vs f (fun p i => c*g p i) = c*vs f g := by simp only [vs, mul_sum, mul_left_comm]
lemma vs_sum (f : Mx) (m) (g : ℕ → Mx) : vs f (fun p i => ∑ k ∈ range m, g k p i) = ∑ k ∈ range m, vs f (g k) := by
  simp only [vs, mul_sum]; /-> ⊢ ∑ x ∈ range 4, ∑ x_1 ∈ range N, ∑ i ∈ range m, f x_1 x * g i x_1 x = ∑ k ∈ range m, ∑ i ∈ range 4, ∑ p ∈ range N, f p i * g k p i -/ exact (scg fun _ _ => sum_comm).trans sum_comm
lemma vs_if (f g : Mx) (c) [Decidable c] : vs f (fun p i => if c then g p i else 0) = if c then vs f g else 0 := by split_ifs <;> simp [vs]
lemma vs_pt (f g : Mx) {j m} (a : j < 4) (b : m < N) : vs f (fun p i => if i = j ∧ p = m then g p i else 0) = f m j*g m j := by simp [vs, ite_and, a, b]
def wd (w : Mx) : Mx := fun p q => (if q < 4 then w p q else 0)-if p < 4 then w q p else 0
lemma wd_dt (F : Facts) (w g) : dt N (wd w) g = vs w fun p i => g p i-g i p := by
  rw [vs, sum_comm]; simp only [← sum_lt (show 4 ≤ N by have := N10 F; /-> this : 10 ≤ N -/ omega)]
  --> ⊢ dt N (wd w) g = ∑ x ∈ range N, ∑ i ∈ range N, if i < 4 then w x i * (g x i - g i x) else 0
  exact ssym fun p _ q _ => by unfold wd; /-> p : ℕ;  x✝¹ : p < N;  q : ℕ;  x✝ : q < N  ⊢ ((if q < 4 then w p q else 0) - if p < 4 then w q p else 0) * g p q + ((if p < 4 then w q p else 0) - if q < 4 then w p q else 0) * g q p = (if q < 4 then w p q * (g p q - g q p) else 0) + if p < 4 then w q p * (g q p - g p q) else 0 -/ split_ifs <;> ring
lemma wd_as (F : Facts) (w) {g} (a : AS g) : dt N (wd w) g = 2*vs w g := by
  rw [wd_dt F, ← vs_mul]; /-> ⊢ (vs w fun p i => g p i - g i p) = vs w fun p i => 2 * g p i -/ exact vs_cg fun i _ p _ _ => by rw [a i p]; /-> i : ℕ;  x✝² : i < 4;  p : ℕ;  x✝¹ : p < N;  x✝ : w p i ≠ 0  ⊢ g p i - -g p i = 2 * g p i -/ ring
lemma sB_as {B : BF} (h : ∀ f g, B f g = B g f) (φ) : AS (sB B φ) := fun p q => by unfold sB sg; rw [h]; /-> ⊢ (↑(q % 2) - ↑(p % 2)) * (B (φ (q / 2))) (φ (p / 2)) = -((↑(p % 2) - ↑(q % 2)) * (B (φ (q / 2))) (φ (p / 2))) -/ ring
def wL (b : ℕ) (f : Mx) : Mx := fun p i => ∑ m ∈ range N, Lam b i p m*f m i
def RY (w : Mx) : Mx := fun p i => vs w fun q j => Is mo 1 p i q j-Is mo 1 p i j q
def zt (b : ℕ) (f : Mx) (k : ℕ) : ℝ := f (yn b k) (yi b)
lemma two_c (b) : two b = 0 ∨ two b = 1 ∧ nk b = 1 := by unfold nk two; /-> ⊢ (if b = 3 ∨ b = 12 then 1 else 0) = 0 ∨ (if b = 3 ∨ b = 12 then 1 else 0) = 1 ∧ (if b = 7 ∨ b = 11 ∨ b = 13 ∨ b = 14 then NV else if b = 3 ∨ b = 12 then 1 else 0) = 1 -/ split_ifs <;> omega
lemma pm (F : Facts) {b} (hb : b < 15) {f} (a : AS f) (z : ∀ i < 4, bit b i = 1 → ∀ p, f p i = 0) :
    0 ≤ 2*vs (wL b f) f-∑ i ∈ range 4, qf N (tm b i) (f · i) (f · i)-vs (wL b f) (RY (wL b f))+∑ k ∈ range (nk b), zt b f k*(vs f (fun m j => yH b k m j*if m < 4 then 1 else 2)-2*(vs (wL b f) (yK b k)+vs (wL b f) (yR b))-∑ l ∈ range (nk b), zt b f l*RR b k l) := by
  have n := N10 F
  --> n : 10 ≤ N
  have adj (g : Mx) : vs f (fun n i => ∑ p ∈ range N, Lam b i p n*g p i) = vs (wL b f) g := scg fun i _ => by
    --> g : Mx;  i : ℕ;  x✝ : i < 4
    --> ⊢ ∑ p ∈ range N, f p i * (fun n i => ∑ p ∈ range N, Lam b i p n * g p i) p i = ∑ p ∈ range N, wL b f p i * g p i
    simp only [wL, mul_sum, sum_mul]; rw [sum_comm]; /-> ⊢ ∑ y ∈ range N, ∑ x ∈ range N, f x i * (Lam b i y x * g y i) = ∑ p ∈ range N, ∑ i_1 ∈ range N, Lam b i p i_1 * f i_1 i * g p i -/ exact scg fun _ _ => scg fun _ _ => by ring
  have y4 : yi b < 4 := by unfold yi; /-> ⊢ (if b = 7 ∨ b = 3 then 3 else if b = 11 then 2 else if b = 13 ∨ b = 12 then 1 else 0) < 4 -/ split_ifs <;> omega
  have yN {k} (h : k < nk b) : yn b k < N := by
    have := F.2.2.2.2.2.2.2.2.2.1.2.2.1; have := N2; unfold nk two at h; unfold yn; /-> h : k < if b = 7 ∨ b = 11 ∨ b = 13 ∨ b = 14 then NV else if b = 3 ∨ b = 12 then 1 else 0;  this✝ : NV + 2 ≤ M;  this : N = 2 * M  ⊢ (if b = 3 then 2 else if b = 12 then 0 else 4 + 2 * k) < N -/ split_ifs at h ⊢ <;> omega
  have dd {i p} (h : i < 4) (e : f p i ≠ 0) : dead b i p ≠ 1 := by
    unfold dead; rw [if_neg]; /-> ⊢ 0 ≠ 1 -/ omega
    --> ⊢ ¬(bit b i = 1 ∨ p = i ∨ p < 4 ∧ bit b p = 1)
    rintro (c|rfl|c)
    --> c : bit b i = 1  ⊢ False
    exacts [e (z i h c p), e (a.d _), e (by rw [a, z p c.1 c.2, neg_zero])]
  refine (F.2.2.2.2.2.2.2.2.2.2.1 b hb fun p => f (p%N) (p/N)).trans_eq ?_
  --> ⊢ ∑ i ∈ range (4 * N), ∑ j ∈ range (4 * N), f (i % N) (i / N) * (fun p q => PN b (p / N) (p % N) (q / N) (q % N)) i j * f (j % N) (j / N) = …
  trans vs f fun n i => vs f fun m j => PN b i n j m
  --> ⊢ … = vs f fun n i => vs f fun m j => PN b i n j m
  · rw [vs, ← sum_dm 4 N]; refine scg (n := 4*N) fun p _ => ?_
    --> p : ℕ;  x✝ : p < 4 * N
    --> ⊢ ∑ j ∈ range (4 * N), f (p % N) (p / N) * … p j * f (j % N) (j / N) = f (p % N) (p / N) * vs f fun m j => PN b (p / N) (p % N) j m
    rw [vs, ← sum_dm, mul_sum]; /-> ⊢ … = ∑ i ∈ range (4 * N), f (p % N) (p / N) * (f (i % N) (i / N) * PN b (p / N) (p % N) (i / N) (i % N)) -/ exact scg fun _ _ => by ring
  --> ⊢ (vs f fun n i => vs f fun m j => PN b i n j m) = …
  trans vs f fun n i => vs f fun m j => PM b i n j m
  --> ⊢ (vs f fun n i => vs f fun m j => PN b i n j m) = vs f fun n i => vs f fun m j => PM b i n j m
  · refine vs_cg fun i hi p hp e => ?_
    --> i : ℕ;  hi : i < 4;  p : ℕ;  hp : p < N;  e : f p i ≠ 0
    --> ⊢ (vs f fun m j => PN b i p j m) = vs f fun m j => PM b i p j m
    rw [vs_cg (f := f) (g := fun m j => PN b i p j m) (g' := fun m j => PM b i p j m+if p < 4 then 100000000*(dl i j*dl p m+dl p j*dl i m) else 0) fun j hj m _ e' => if_neg (not_or.2 ⟨dd hi e, dd hj e'⟩), vs_add, vs_if, vs_mul, vs_add]
    --> ⊢ ((vs f fun m j => PM b i p j m) + if p < 4 then 100000000 * ((vs f fun m j => dl i j * dl p m) + vs f fun m j => dl p j * dl i m) else 0) = vs f fun m j => PM b i p j m
    split_ifs with l
    --> l : p < 4  ⊢ (vs f fun m j => PM b i p j m) + … = vs f fun m j => PM b i p j m
    · rw [add_eq_left]; /-> ⊢ 100000000 * ((vs f fun m j => dl i j * dl p m) + vs f fun m j => dl p j * dl i m) = 0 -/ simp [vs, dl, hi, hp, l, show i < N by omega, a i p]
    --> l : ¬p < 4  ⊢ (vs f fun m j => PM b i p j m) + 0 = vs f fun m j => PM b i p j m
    · simp
  --> ⊢ (vs f fun n i => vs f fun m j => PM b i n j m) = …
  simp only [PM, vs_add, vs_sub]; congr 1; congr 1
  --> ⊢ (vs f fun p i => vs f fun p_1 i_1 => if i = i_1 then 2 * Lam b i p p_1 - tm b i p p_1 else 0) = 2 * vs (wL b f) f - …
  · rw [← adj]; simp only [vs, qf]; rw [mul_sum, ← sum_sub_distrib]; refine scg fun i hi => ?_
    --> i : ℕ;  hi : i < 4
    --> ⊢ (∑ x ∈ range N, f x i * ∑ x_1 ∈ range 4, ∑ x_2 ∈ range N, f x_2 x_1 * if i = x_1 then 2 * Lam b i x x_2 - tm b i x x_2 else 0) = 2 * ∑ x ∈ range N, f x i * ∑ p ∈ range N, Lam b i p x * f p i - ∑ x ∈ range N, ∑ x_1 ∈ range N, f x i * tm b i x x_1 * f x_1 i
    simp only [mul_ite, mul_zero, sum_ite_irrel, sum_const_zero, sum_ite_eq, mem_range, hi, if_true]; merge; /-> ⊢ ∑ x ∈ range N, ∑ i_1 ∈ range N, f x i * (f i_1 i * (2 * Lam b i x i_1 - tm b i x i_1)) = ∑ x ∈ range N, ∑ x_1 ∈ range N, (2 * (f x i * (Lam b i x_1 x * f x_1 i)) - f x i * tm b i x x_1 * f x_1 i) -/ exact ssym fun _ _ _ _ => by ring
  --> ⊢ (vs f fun p i => vs f fun p_1 i_1 => ∑ p_2 ∈ range N, Lam b i p_2 p * RL b i i_1 p_1 p_2) = vs (wL b f) (RY (wL b f))
  · rw [← adj]; refine vs_cg fun i hi p _ e => ?_
    --> i : ℕ;  hi : i < 4;  p : ℕ;  x✝ : p < N;  e : f p i ≠ 0
    --> ⊢ (vs f …) = ∑ p_1 ∈ range N, Lam b i p_1 p * RY (wL b f) p_1 i
    rw [vs_sum]; refine scg fun q hq => ?_
    --> q : ℕ;  hq : q < N
    --> ⊢ (vs f fun p_1 i_1 => Lam b i q p * RL b i i_1 p_1 q) = Lam b i q p * RY (wL b f) q i
    rw [vs_mul, RY, ← adj]; congr 1; refine vs_cg fun j hj m _ e' => ?_
    --> j : ℕ;  hj : j < 4;  m : ℕ;  x✝ : m < N;  e' : f m j ≠ 0
    --> ⊢ RL b i j m q = ∑ p ∈ range N, Lam b j p m * (Is mo 1 q i p j - Is mo 1 q i j p)
    rw [RL, if_neg (not_or.2 ⟨fun c => e (z i hi c _), fun c => e' (z j hj c _)⟩)]
    --> ⊢ ∑ q_1 ∈ range N, RA i q j q_1 * Lam b j q_1 m = …
    exact scg fun r hr => by rw [RA, I1_eq F 1 hq (by omega) hr (by omega), I2_eq F 1 hq (by omega) hr (by omega), mul_comm]
  --> ⊢ (vs f fun p i => vs f fun p_1 i_1 => ∑ k ∈ range (nk b), if i = yi b ∧ p = yn b k then lin b k i_1 p_1 - ∑ l ∈ range (nk b), if i_1 = yi b ∧ p_1 = yn b l then RR b k l else 0 else 0) = …
  · simp only [vs_sum, vs_if]; refine scg fun k hk => ?_
    --> k : ℕ;  hk : k < nk b
    --> ⊢ (vs f fun p i => if i = yi b ∧ p = yn b k then vs f fun p i => lin b k i p - ∑ l ∈ range (nk b), if i = yi b ∧ p = yn b l then RR b k l else 0 else 0) = …
    rw [vs_pt _ _ y4 (yN hk), vs_sub, vs_sum]; congr 2
    --> ⊢ (vs f fun p i => lin b k i p) = …
    · simp only [Numerics.lin, vs_sub, vs_mul]; rw [← vs_add, ← adj]; /-> ⊢ ((vs f fun p i => yH b k p i * ↑(if p < 4 then 1 else 2)) - 2 * vs f fun p i => ∑ p_1 ∈ range N, (yK b k p_1 i + yR b p_1 i) * Lam b i p_1 p) = … - 2 * vs f fun n i => ∑ p ∈ range N, Lam b i p n * (yK b k p i + yR b p i) -/ simp only [mul_comm (Lam ..), Nat.cast_ite, Nat.cast_one, Nat.cast_ofNat]
    --> ⊢ (∑ k_1 ∈ range (nk b), vs f fun p i => if i = yi b ∧ p = yn b k_1 then RR b k k_1 else 0) = …
    · exact scg fun l hl => vs_pt _ _ y4 (yN hl)
def yF (φ : ℕ → 𝒟) (b k : ℕ) : Mx := cut (yU b k)+(two b : ℝ)•sB (gb (ge b)) φ
lemma Fr.yF {n φ} (h : Fr n φ) (b k) {p q} (hp : p < N) (hq : q < N) : yF φ b k p q = yH b k p q := by
  simp [Sol.yF, cut, hp, hq, yH, sB, h.eq _ (hf hp), h.eq _ (hf hq), gP_eq h.F _ (hf hp) (hf hq)]
lemma yF_as (φ b k) : AS (yF φ b k) := fun p q => by
  --> ⊢ yF φ b k p q = -yF φ b k q p
  simp only [yF, Pi.add_apply, Pi.smul_apply, smul_eq_mul, cut, yU, mkU, sB_as (gb_comm _) φ p q]; /-> ⊢ (if p < N then if q < N then hU (ym b k) 0 (yi b % 2) p q - hU (ym b k) 0 (yi b % 2) q p else 0 else 0) + ↑(two b) * -sB (gb (ge b)) φ q p = -((if q < N then if p < N then hU (ym b k) 0 (yi b % 2) q p - hU (ym b k) 0 (yi b % 2) p q else 0 else 0) + ↑(two b) * sB (gb (ge b)) φ q p) -/ split_ifs <;> ring
def ou (K : ℕ) (v w : ℕ → ℝ) : ℝ := ∑ p ∈ Ico N K, v p*w p
def spc (K : ℕ) (φ : ℕ → 𝒟) (b : ℕ) (f : Mx) : ℝ := ∑ k ∈ range (nk b), zt b f k*dt K (yF φ b k) (msk f)
def tp (K b i : ℕ) (v : ℕ → ℝ) : ℝ := qf N (tm b i) v v-two b*kap0*ou K v v
lemma Fr.pair {n φ} (h : Fr n φ) {b} (hb : b < 15) {f} (a : AS f) (z : ∀ i < 4, bit b i = 1 → ∀ p, f p i = 0) : ∑ i ∈ range 4, tp (2*n) b i (f · i)+spc (2*n) φ b f ≤ Wf (2*n) φ 0 f f/2 := by
  have F := h.F; have F10 := F.2.2.2.2.2.2.2.2.2.1; have n10 := N10 F; have K := h.K
  --> F : Facts
  --> F10 : 0 < kap0 ∧ 0 < tt 1 ∧ NV + 2 ≤ M ∧ NX + 2 ≤ M ∧ 0 < NX ∧ ∀ b < 16, ∀ k < nk b, Numerics.ker (ym b k) = 1
  --> n10 : 10 ≤ N;  K : N ≤ 2 * n
  have P := pm F hb a z
  --> P : 0 ≤ (2 * vs (wL b f) f - ∑ i ∈ range 4, qf N (tm b i) (fun x => f x i) fun x => f x i) - vs (wL b f) (RY (wL b f)) + ∑ k ∈ range (nk b), zt b f k * ((vs f fun m j => yH b k m j * if m < 4 then 1 else 2) - 2 * (vs (wL b f) (yK b k) + vs (wL b f) (yR b)) - ∑ l ∈ range (nk b), zt b f l * RR b k l)
  unfold spc; generalize wL b f = w at P; generalize zt b f = ζ at *
  --> w : Mx;  ζ : ℕ → ℝ
  --> P : 0 ≤ (2 * vs w f - …) - vs w (RY w) + ∑ k ∈ range (nk b), ζ k * (… - 2 * (vs w (yK b k) + vs w (yR b)) - ∑ l ∈ range (nk b), ζ l * RR b k l)
  --> ⊢ … + ∑ k ∈ range (nk b), ζ k * dt (2 * n) (Sol.yF φ b k) (msk f) ≤ Wf (2 * n) φ 0 f f / 2
  obtain ⟨Y, hY⟩ : ∃ Y, ∀ g, dt N Y g = dt N (wd w) g+∑ k ∈ range (nk b), ζ k*dt N (yU b k) g := ⟨wd w+∑ k ∈ range (nk b), ζ k•yU b k, fun g => by simp only [dt_add, dt_sum, dt_smul]⟩
  have Q := pair1 h.on f (cut Y) (ge b) (ζ 0*two b)
  --> Q : dt (2 * n) (cut Y) f + ζ 0 * ↑(two b) * dt (2 * n) (sB (gb (ge b)) φ) f - ζ 0 * ↑(two b) * dt (2 * n) (cut Y) (sB (rb (ge b)) φ) - Wf (2 * n) φ 1 (cut Y) (cut Y) / 2 - (ζ 0 * ↑(two b)) ^ 2 * rgg (ge b) ≤ Wf (2 * n) φ 0 f f / 2
  have e1 : two b*dt N Y (sB (rb (ge b)) φ) = 2*vs w (yR b)+∑ k ∈ range (nk b), ζ k*dt N (yU b k) (yR b) := by
    have e (p) (hp : p < N) (q) (hq : q < N) : yR b p q = ((two b : ℝ)•sB (rb (ge b)) φ) p q := by simp [yR, sB, h.eq _ (hf hp), h.eq _ (hf hq), rg_eq F _ (hf hp) (hf hq)]
    rw [hY, wd_as F _ (sB_as (rb_comm _) φ), mul_add, mul_left_comm, ← vs_mul, mul_sum]; congr 1
    --> ⊢ (2 * vs w fun p i => ↑(two b) * sB (rb (ge b)) φ p i) = 2 * vs w (yR b)
    · congr 1; /-> ⊢ (vs w fun p i => ↑(two b) * sB (rb (ge b)) φ p i) = vs w (yR b) -/ exact vs_cg fun i _ p hp _ => (e p hp i (by omega)).symm
    --> ⊢ ∑ i ∈ range (nk b), ↑(two b) * (ζ i * dt N (yU b i) (sB (rb (ge b)) φ)) = …
    · exact scg fun k _ => by rw [dt_cg e, dt_comm _ _ (_•_), dt_smul, dt_comm]; /-> k : ℕ;  x✝ : k < nk b  ⊢ ↑(two b) * (ζ k * dt N (sB (rb (ge b)) φ) (yU b k)) = ζ k * (↑(two b) * dt N (sB (rb (ge b)) φ) (yU b k)) -/ ring
  have e2 : Wf (2*n) φ 1 (cut Y) (cut Y) = 2*vs w (RY w)+∑ k ∈ range (nk b), ζ k*(4*vs w (yK b k)+∑ l ∈ range (nk b), ζ l*dt N (yU b k) (yK b l)) := by
    have k1 (g) {k} (hk : k < nk b) : Wf N mo 1 g (yU b k) = dt N g (yK b k) := dt_cg fun p hp q hq => by
      --> g : ℕ → ℕ → ℝ;  k : ℕ;  hk : k < nk b;  p : ℕ;  hp : p < N;  q : ℕ;  hq : q < N
      --> ⊢ dt N (yU b k) (Sol.Is mo 1 p q) = yK b k p q
      have := mkK_eq F (ym b k) two_pos (Nat.mod_lt (yi b) two_pos) hp hq
      --> this : dt N (mkU (ym b k) 0 (yi b % 2)) (Sol.Is mo (Numerics.ker (ym b k)) p q) = mkK (ym b k) 0 (yi b % 2) p q
      rwa [F10.2.2.2.2.2 b (by omega) k hk] at this
    have k2 {k} (hk : k < nk b) : Wf N mo 1 (wd w) (yU b k) = 2*vs w (yK b k) := (k1 _ hk).trans (wd_as F _ fun p q => (neg_sub ..).symm)
    have k3 (g) : Wf N mo 1 g Y = Wf N mo 1 (wd w) g+∑ k ∈ range (nk b), ζ k*Wf N mo 1 g (yU b k) := by simp only [Wf_comm _ _ _ g]; /-> ⊢ Wf N mo 1 Y g = Wf N mo 1 (wd w) g + ∑ x ∈ range (nk b), ζ x * Wf N mo 1 (yU b x) g -/ exact hY _
    have k4 : Wf N mo 1 (wd w) (wd w) = 2*vs w (RY w) := (dt_cg fun p _ q _ => wd_dt F ..).trans (wd_as F w (g := RY w) fun p q => by
      --> p q : ℕ  ⊢ RY w p q = -RY w q p
      rw [RY, RY, ← neg_one_mul, ← vs_mul]; /-> ⊢ (vs w fun q_1 j => Sol.Is mo 1 p q q_1 j - Sol.Is mo 1 p q j q_1) = vs w fun p_1 i => -1 * (Sol.Is mo 1 q p p_1 i - Sol.Is mo 1 q p i p_1) -/ exact vs_cg fun _ _ _ _ _ => by simp only [Is_sw mo 1 p q]; /-> x✝³ : x✝⁴ < 4;  x✝¹ : x✝² < N;  x✝ : w x✝² x✝⁴ ≠ 0  ⊢ Sol.Is mo 1 q p x✝⁴ x✝² - Sol.Is mo 1 q p x✝² x✝⁴ = -1 * (Sol.Is mo 1 q p x✝² x✝⁴ - Sol.Is mo 1 q p x✝⁴ x✝²) -/ ring)
    trans Wf N mo 1 Y Y
    --> ⊢ Wf (2 * n) φ 1 (cut Y) (cut Y) = Wf N mo 1 Y Y
    · simp only [Wf, dt_cut K]; /-> ⊢ (dt N Y fun p q => dt N Y (Sol.Is φ 1 p q)) = dt N Y fun p q => dt N Y (Sol.Is mo 1 p q) -/ exact dt_cg fun _ a _ b => dt_cg fun _ c _ d => h.Is 1 a b c d
    --> ⊢ Wf N mo 1 Y Y = …
    rw [k3, k3, k4, add_assoc, ← sum_add_distrib]; congr 1; refine scg fun k hk => ?_
    --> k : ℕ;  hk : k < nk b  ⊢ ζ k * Wf N mo 1 (wd w) (yU b k) + ζ k * Wf N mo 1 Y (yU b k) = …
    rw [Wf_comm _ _ _ Y, k3, k2 hk, scg fun l hl => by rw [k1 _ hl]]; /-> ⊢ ζ k * (2 * vs w (yK b k)) + ζ k * (2 * vs w (yK b k) + ∑ i ∈ range (nk b), ζ i * dt N (yU b k) (yK b i)) = … -/ ring
  set O := ∑ j ∈ range 4, ∑ m ∈ Ico N (2*n), sB (gb (ge b)) φ m j*f m j with hO
  have e3 (k) : dt (2*n) (Sol.yF φ b k) (msk f) = dt N (yU b k) f+two b*dt (2*n) (sB (gb (ge b)) φ) f-(vs f (fun m j => yH b k m j*if m < 4 then 1 else 2)+2*two b*O) := by
    trans dt (2*n) (Sol.yF φ b k) f-∑ j ∈ range 4, ∑ m ∈ range (2*n), f m j*(Sol.yF φ b k m j*if m < 4 then 1 else 2)
    --> ⊢ dt (2 * n) (Sol.yF φ b k) (msk f) = dt (2 * n) (Sol.yF φ b k) f - ∑ j ∈ range 4, ∑ m ∈ range (2 * n), f m j * (Sol.yF φ b k m j * if m < 4 then 1 else 2)
    · rw [sum_comm]; simp only [← sum_lt (show 4 ≤ 2*n by omega), dt]; merge
      --> ⊢ ∑ p ∈ range (2 * n), ∑ q ∈ range (2 * n), Sol.yF φ b k p q * msk f p q = ∑ x ∈ range (2 * n), ∑ x_1 ∈ range (2 * n), (Sol.yF φ b k x x_1 * f x x_1 - if x_1 < 4 then f x x_1 * (Sol.yF φ b k x x_1 * if x < 4 then 1 else 2) else 0)
      refine ssym fun p _ q _ => ?_
      --> p : ℕ;  x✝¹ : p < 2 * n;  q : ℕ;  x✝ : q < 2 * n
      --> ⊢ Sol.yF φ b k p q * msk f p q + Sol.yF φ b k q p * msk f q p = (Sol.yF φ b k p q * f p q - if q < 4 then f p q * (Sol.yF φ b k p q * if p < 4 then 1 else 2) else 0) + (Sol.yF φ b k q p * f q p - if p < 4 then f q p * (Sol.yF φ b k q p * if q < 4 then 1 else 2) else 0)
      simp only [msk, a q p, yF_as φ b k q p, ← not_lt]; /-> ⊢ ((Sol.yF φ b k p q * if ¬p < 4 ∧ ¬q < 4 then f p q else 0) + -Sol.yF φ b k p q * if ¬q < 4 ∧ ¬p < 4 then -f p q else 0) = … + (-Sol.yF φ b k p q * -f p q - if p < 4 then -f p q * (-Sol.yF φ b k p q * if q < 4 then 1 else 2) else 0) -/ by_cases c : p < 4 <;> by_cases d : q < 4 <;> simp only [c, d, not_true, not_false_iff, and_true, and_false, if_true, if_false] <;> ring
    --> ⊢ dt (2 * n) (Sol.yF φ b k) f - ∑ j ∈ range 4, ∑ m ∈ range (2 * n), f m j * (Sol.yF φ b k m j * if m < 4 then 1 else 2) = …
    congr 1
    --> ⊢ dt (2 * n) (Sol.yF φ b k) f = dt N (yU b k) f + ↑(two b) * dt (2 * n) (sB (gb (ge b)) φ) f
    · rw [Sol.yF, dt_add, dt_smul, dt_cut K]
    --> ⊢ … = … + 2 * ↑(two b) * O
    rw [hO, mul_sum, vs, ← sum_add_distrib]; refine scg fun j hj => ?_
    --> j : ℕ;  hj : j < 4
    --> ⊢ … = ∑ p ∈ range N, f p j * (yH b k p j * if p < 4 then 1 else 2) + 2 * ↑(two b) * ∑ m ∈ Ico N (2 * n), sB (gb (ge b)) φ m j * f m j
    rw [← sum_range_add_sum_Ico _ K, mul_sum]; congr 1
    --> ⊢ ∑ k_1 ∈ range N, f k_1 j * (Sol.yF φ b k k_1 j * if k_1 < 4 then 1 else 2) = …
    · exact scg fun m hm => by rw [h.yF b k hm (by omega)]
    --> ⊢ ∑ k_1 ∈ Ico N (2 * n), f k_1 j * (Sol.yF φ b k k_1 j * if k_1 < 4 then 1 else 2) = ∑ i ∈ Ico N (2 * n), 2 * ↑(two b) * (sB (gb (ge b)) φ i j * f i j)
    refine sum_congr rfl fun m hm => ?_
    --> m : ℕ;  hm : m ∈ Ico N (2 * n)
    --> ⊢ f m j * (Sol.yF φ b k m j * if m < 4 then 1 else 2) = 2 * ↑(two b) * (sB (gb (ge b)) φ m j * f m j)
    have := (mem_Ico.1 hm).1
    --> this : N ≤ m
    simp only [Sol.yF, Pi.add_apply, Pi.smul_apply, smul_eq_mul, cut]; rw [if_neg (by omega), if_neg (by omega)]; /-> ⊢ f m j * ((0 + ↑(two b) * sB (gb (ge b)) φ m j) * 2) = 2 * ↑(two b) * (sB (gb (ge b)) φ m j * f m j) -/ ring
  have e4 : 0 ≤ kap0*∑ i ∈ range 4, ou (2*n) (f · i) (f · i)+2*ζ 0*O+ζ 0^2/kap0*(2*Numerics.gout (ge b)) := by
    have k := F10.1
    --> k : 0 < kap0
    have : ∑ j ∈ range 4, ∑ m ∈ Ico N (2*n), sB (gb (ge b)) φ m j^2 ≤ 2*Numerics.gout (ge b) := by
      have := h.gout (ge b)
      --> this : ∑ b_1 ∈ range 2, (∑ a ∈ range n, ((gb (ge b)) (φ a)) (φ b_1) ^ 2 - ∑ a ∈ range M, ((gb (ge b)) (φ a)) (φ b_1) ^ 2) ≤ Numerics.gout (ge b)
      simp only [sum_Ico_eq_sub _ K]; simp only [N2, sum2, sum_range_succ, sum_range_zero] at this ⊢; simp [sB, sg]; linarith
    grw [← this]; simp only [hO, ou]; merge
    --> ⊢ 0 ≤ ∑ x ∈ range 4, ∑ x_1 ∈ Ico N (2 * n), (kap0 * (f x_1 x * f x_1 x) + 2 * ζ 0 * (sB (gb (ge b)) φ x_1 x * f x_1 x) + ζ 0 ^ 2 / kap0 * sB (gb (ge b)) φ x_1 x ^ 2)
    refine sum_nonneg fun j _ => sum_nonneg fun m _ => le_of_le_of_eq (b := (kap0*f m j+ζ 0*sB (gb (ge b)) φ m j)^2/kap0) (by positivity) ?_
    --> j : ℕ;  x✝¹ : j ∈ range 4;  m : ℕ;  x✝ : m ∈ Ico N (2 * n)
    --> ⊢ (kap0 * f m j + ζ 0 * sB (gb (ge b)) φ m j) ^ 2 / kap0 = kap0 * (f m j * f m j) + 2 * ζ 0 * (sB (gb (ge b)) φ m j * f m j) + ζ 0 ^ 2 / kap0 * sB (gb (ge b)) φ m j ^ 2
    field_simp; /-> ⊢ … = kap0 * f m j * (kap0 * f m j + ζ 0 * sB (gb (ge b)) φ m j * 2) + ζ 0 ^ 2 * sB (gb (ge b)) φ m j ^ 2 -/ ring
  have e5 (k l) : RR b k l = dt N (yU b k) (yK b l)/2+dt N (yU b k) (yR b)+two b*(rgg (ge b)+2*Numerics.gout (ge b)/kap0) := by
    unfold RR dt; congr 1; merge; /-> ⊢ ∑ p ∈ range N, ∑ q ∈ range N, yU b k p q * (yK b l p q / 2 + yR b p q) = ∑ x ∈ range N, ∑ x_1 ∈ range N, (yU b k x x_1 * yK b l x x_1 / 2 + yU b k x x_1 * yR b x x_1) -/ exact scg fun _ _ => scg fun _ _ => by ring
  rw [e2, dt_cut K, dt_cut K, mul_assoc _ _ (dt N Y _), e1, hY, wd_as F _ a] at Q
  --> Q : 2 * vs w f + ∑ k ∈ range (nk b), ζ k * dt N (yU b k) f + … - ζ 0 * (2 * vs w (yR b) + ∑ k ∈ range (nk b), ζ k * dt N (yU b k) (yR b)) - (2 * vs w (RY w) + ∑ k ∈ range (nk b), ζ k * (4 * vs w (yK b k) + ∑ l ∈ range (nk b), ζ l * dt N (yU b k) (yK b l))) / 2 - (ζ 0 * ↑(two b)) ^ 2 * rgg (ge b) ≤ Wf (2 * n) φ 0 f f / 2
  simp only [e3, e5, tp] at P ⊢; rw [sum_sub_distrib, ← mul_sum]; clear e1 e2 e3 e5
  --> P : 0 ≤ … + ∑ x ∈ range (nk b), ζ x * ((vs f fun m j => yH b x m j * if m < 4 then 1 else 2) - 2 * (vs w (yK b x) + vs w (yR b)) - ∑ x_1 ∈ range (nk b), ζ x_1 * (dt N (yU b x) (yK b x_1) / 2 + dt N (yU b x) (yR b) + ↑(two b) * (rgg (ge b) + 2 * Numerics.gout (ge b) / kap0)))
  --> ⊢ ((∑ x ∈ range 4, qf N (tm b x) (fun x_1 => f x_1 x) fun x_1 => f x_1 x) - ↑(two b) * kap0 * ∑ i ∈ range 4, ou (2 * n) (fun x => f x i) fun x => f x i) + ∑ x ∈ range (nk b), ζ x * (dt N (yU b x) f + ↑(two b) * dt (2 * n) (sB (gb (ge b)) φ) f - ((vs f fun m j => yH b x m j * if m < 4 then 1 else 2) + 2 * ↑(two b) * O)) ≤ Wf (2 * n) φ 0 f f / 2
  rcases two_c b with t|⟨t, k⟩
  --> t : two b = 0
  · have r : yR b = fun _ _ => 0 := by ext; /-> ⊢ yR b x✝¹ x✝ = 0 -/ simp [yR, t]
    --> r : yR b = fun x x_1 => 0
    have r1 : vs w (yR b) = 0 := by simp [r, vs]
    have r2 (g) : dt N g (yR b) = 0 := by simp [r, dt]
    simp only [t, r1, r2, Nat.cast_zero, zero_mul, mul_zero, add_zero, sum_const_zero] at P Q ⊢
    --> P : 0 ≤ … + ∑ x ∈ range (nk b), ζ x * (… - 2 * vs w (yK b x) - ∑ x_1 ∈ range (nk b), ζ x_1 * (dt N (yU b x) (yK b x_1) / 2))
    --> Q : … - 0 - … - 0 ^ 2 * rgg (ge b) ≤ Wf (2 * n) φ 0 f f / 2
    --> ⊢ … - 0 + ∑ x ∈ range (nk b), ζ x * (dt N (yU b x) f - vs f …) ≤ Wf (2 * n) φ 0 f f / 2
    simp only [mul_sub, mul_add, sum_add_distrib, sum_sub_distrib, ← mul_div_assoc, ← sum_div, mul_left_comm _ (2:ℝ), mul_left_comm _ (4:ℝ), ← mul_sum] at P Q ⊢
    --> P : 0 ≤ … + ((∑ x ∈ range (nk b), ζ x * vs f …) - 2 * ∑ i ∈ range (nk b), ζ i * vs w (yK b i) - (∑ i ∈ range (nk b), ζ i * ∑ i_1 ∈ range (nk b), ζ i_1 * dt N (yU b i) (yK b i_1)) / 2)
    --> Q : … - (2 * vs w (RY w) + (4 * ∑ i ∈ range (nk b), ζ i * vs w (yK b i) + ∑ x ∈ range (nk b), ζ x * ∑ l ∈ range (nk b), ζ l * dt N (yU b x) (yK b l))) / 2 - 0 ^ 2 * rgg (ge b) ≤ Wf (2 * n) φ 0 f f / 2
    --> ⊢ … + (∑ x ∈ range (nk b), ζ x * dt N (yU b x) f - ∑ x ∈ range (nk b), ζ x * …) ≤ Wf (2 * n) φ 0 f f / 2
    linarith
  --> t : two b = 1;  k : nk b = 1
  · simp only [t, k, sum_range_one, Nat.cast_one] at P Q ⊢; linear_combination P+Q+e4

end
section
-- Pair
def spn (A : Mx) : Mx := fun p q => if p%2 = q%2 then A (p/2) (q/2) else 0
def sO (B : BF) (φ : ℕ → 𝒟) : Mx := spn fun a b => B (φ a) (φ b)
lemma qf_spn (n A v w) : qf (2*n) (spn A) v w = qf n A (fun a => v (2*a)) (fun a => w (2*a))+qf n A (fun a => v (2*a+1)) (fun a => w (2*a+1)) := by
  simp only [qf, sum2]; simp [spn, sum_add_distrib]
def outL (n : ℕ) (φ : ℕ → 𝒟) (s : ℕ) : (ℕ → ℝ) →ₗ[ℝ] 𝒟 := ∑ a ∈ Ico M n, (LinearMap.proj (2*a+s)).smulRight (φ a)
lemma outL_ap (n φ s v) : outL n φ s v = ∑ a ∈ Ico M n, v (2*a+s)•φ a := by simp [outL]
abbrev VB := (ℕ → ℝ) →ₗ[ℝ] (ℕ → ℝ) →ₗ[ℝ] ℝ
def To (n : ℕ) (φ : ℕ → 𝒟) : VB := Tb.compl₁₂ (outL n φ 0) (outL n φ 0)+Tb.compl₁₂ (outL n φ 1) (outL n φ 1)
lemma To_ap (n φ v w) : To n φ v w = Tb (outL n φ 0 v) (outL n φ 0 w)+Tb (outL n φ 1 v) (outL n φ 1 w) := rfl
lemma To_nn (n φ v) : 0 ≤ To n φ v v := add_nonneg (Tb_nn _) (Tb_nn _)
lemma Fr.out {n φ} (h : Fr n φ) (s v) : (∀ a < M, Sb (outL n φ s v) (mo a) = 0) ∧ lc M mo (fun a => v (2*a+s))+outL n φ s v = lc n φ (fun a => v (2*a+s)) ∧ Sb (outL n φ s v) (outL n φ s v) = ∑ a ∈ Ico M n, v (2*a+s)*v (2*a+s) := by
  have e {a} (ha : a < n) : Sb (outL n φ s v) (φ a) = if a ∈ Ico M n then v (2*a+s) else 0 := by
    rw [outL_ap]; bil; rw [sum_congr rfl fun b hb => by rw [h.on b (mem_Ico.1 hb).2 a ha]]; /-> ⊢ (∑ b ∈ Ico M n, v (2 * b + s) * if b = a then 1 else 0) = if a ∈ Ico M n then v (2 * a + s) else 0 -/ simp
  refine ⟨fun a ha => ?_, ?_, ?_⟩
  --> a : ℕ;  ha : a < M  ⊢ (Sb ((outL n φ s) v)) (mo a) = 0
  · rw [← h.eq a ha, e (ha.trans_le h.le), if_neg (by simp; /-> ⊢ M ≤ a → n ≤ a -/ omega)]
  --> ⊢ (lc M mo fun a => v (2 * a + s)) + (outL n φ s) v = lc n φ fun a => v (2 * a + s)
  · rw [outL_ap, lc, lc, ← sum_range_add_sum_Ico _ h.le]; congr 1; /-> ⊢ ∑ a ∈ range M, v (2 * a + s) • mo a = ∑ k ∈ range M, v (2 * k + s) • φ k -/ exact scg fun a ha => by rw [h.eq a ha]
  --> ⊢ (Sb ((outL n φ s) v)) ((outL n φ s) v) = ∑ a ∈ Ico M n, v (2 * a + s) * v (2 * a + s)
  · nth_rw 2 [outL_ap]; bil; /-> ⊢ ∑ x ∈ Ico M n, v (2 * x + s) * (Sb ((outL n φ s) v)) (φ x) = ∑ a ∈ Ico M n, v (2 * a + s) * v (2 * a + s) -/ exact sum_congr rfl fun a ha => by rw [e (mem_Ico.1 ha).2, if_pos ha]
lemma Fr.ou_eq {n φ} (h : Fr n φ) (v) : ou (2*n) v v = Sb (outL n φ 0 v) (outL n φ 0 v)+Sb (outL n φ 1 v) (outL n φ 1 v) := by
  rw [(h.out 0 v).2.2, (h.out 1 v).2.2, ← sum_add_distrib, ou, sum_Ico_eq_sub _ h.K, sum_Ico_eq_sub _ h.le, N2, sum2, sum2]; /-> ⊢ ∑ a ∈ range n, (v (2 * a) * v (2 * a) + v (2 * a + 1) * v (2 * a + 1)) - ∑ a ∈ range M, (v (2 * a) * v (2 * a) + v (2 * a + 1) * v (2 * a + 1)) = ∑ k ∈ range n, (v (2 * k + 0) * v (2 * k + 0) + v (2 * k + 1) * v (2 * k + 1)) - ∑ k ∈ range M, (v (2 * k + 0) * v (2 * k + 0) + v (2 * k + 1) * v (2 * k + 1)) -/ rfl
lemma two2 (b) : two b < 2 := by have := two_c b; /-> this : two b = 0 ∨ two b = 1 ∧ nk b = 1 -/ omega
lemma Fr.one {n φ} (h : Fr n φ) {e} (he : e < 2) (v) : qf N (spn (sy e)) v v+c0 e*ou (2*n) v v+tt e*To n φ v v ≤ qf (2*n) (sO hb φ) v v := by
  have A (s) := oneb h.F he (fun a => v (2*a+s)) _ (h.out s v).1
  --> A : ∀ (s : ℕ), (qf M (sy e) (fun a => v (2 * a + s)) fun a => v (2 * a + s)) + c0 e * (Sb ((outL n φ s) v)) ((outL n φ s) v) + tt e * (Tb ((outL n φ s) v)) ((outL n φ s) v) ≤ (hb ((lc M mo fun a => v (2 * a + s)) + (outL n φ s) v)) ((lc M mo fun a => v (2 * a + s)) + (outL n φ s) v)
  simp only [(h.out _ v).2.1, lc_qf] at A
  --> A : ∀ (s : ℕ), … ≤ qf n (fun i j => (hb (φ i)) (φ j)) (fun a => v (2 * a + s)) fun a => v (2 * a + s)
  have a := A 0; simp only [add_zero] at a
  --> a : (qf M (sy e) (fun a => v (2 * a)) fun a => v (2 * a)) + c0 e * (Sb ((outL n φ 0) v)) ((outL n φ 0) v) + tt e * (Tb ((outL n φ 0) v)) ((outL n φ 0) v) ≤ qf n (fun i j => (hb (φ i)) (φ j)) (fun a => v (2 * a)) fun a => v (2 * a)
  rw [h.ou_eq, To_ap, sO, N2, qf_spn, qf_spn]; linarith [A 1]
def QO (n : ℕ) (φ : ℕ → 𝒟) (b : ℕ) (v : ℕ → ℝ) : ℝ := qf N (tO b) v v+dO b*ou (2*n) v v+tt (two b)*To n φ v v
def Gx (K b : ℕ) : VB := LinearMap.mk₂ ℝ (fun v w => qf N (GG b) v w+ou K v w/dO b)
  (by intros; simp only [qf, ou, Pi.add_apply, add_mul, sum_add_distrib]; /-> m₁✝ m₂✝ n✝ : ℕ → ℝ  ⊢ ∑ x ∈ range N, ∑ x_1 ∈ range N, m₁✝ x * GG b x x_1 * n✝ x_1 + ∑ x ∈ range N, ∑ x_1 ∈ range N, m₂✝ x * GG b x x_1 * n✝ x_1 + (∑ x ∈ Ico N K, m₁✝ x * n✝ x + ∑ x ∈ Ico N K, m₂✝ x * n✝ x) / dO b = ∑ x ∈ range N, ∑ x_1 ∈ range N, m₁✝ x * GG b x x_1 * n✝ x_1 + (∑ x ∈ Ico N K, m₁✝ x * n✝ x) / dO b + (∑ x ∈ range N, ∑ x_1 ∈ range N, m₂✝ x * GG b x x_1 * n✝ x_1 + (∑ x ∈ Ico N K, m₂✝ x * n✝ x) / dO b) -/ ring)
  (by intros; simp only [qf, ou, Pi.smul_apply, smul_eq_mul, mul_assoc, ← mul_sum]; /-> c✝ : ℝ;  m✝ n✝ : ℕ → ℝ  ⊢ c✝ * ∑ i ∈ range N, m✝ i * ∑ i_1 ∈ range N, GG b i i_1 * n✝ i_1 + (c✝ * ∑ i ∈ Ico N K, m✝ i * n✝ i) / dO b = c✝ * (∑ i ∈ range N, m✝ i * ∑ i_1 ∈ range N, GG b i i_1 * n✝ i_1 + (∑ p ∈ Ico N K, m✝ p * n✝ p) / dO b) -/ ring)
  (by intros; simp only [qf, ou, Pi.add_apply, mul_add, sum_add_distrib]; /-> m✝ n₁✝ n₂✝ : ℕ → ℝ  ⊢ ∑ x ∈ range N, ∑ x_1 ∈ range N, m✝ x * GG b x x_1 * n₁✝ x_1 + ∑ x ∈ range N, ∑ x_1 ∈ range N, m✝ x * GG b x x_1 * n₂✝ x_1 + (∑ x ∈ Ico N K, m✝ x * n₁✝ x + ∑ x ∈ Ico N K, m✝ x * n₂✝ x) / dO b = ∑ x ∈ range N, ∑ x_1 ∈ range N, m✝ x * GG b x x_1 * n₁✝ x_1 + (∑ x ∈ Ico N K, m✝ x * n₁✝ x) / dO b + (∑ x ∈ range N, ∑ x_1 ∈ range N, m✝ x * GG b x x_1 * n₂✝ x_1 + (∑ x ∈ Ico N K, m✝ x * n₂✝ x) / dO b) -/ ring)
  (by intro c _ _; simp only [qf, ou, Pi.smul_apply, smul_eq_mul, mul_left_comm _ c, ← mul_sum]; /-> c : ℝ;  m✝ n✝ : ℕ → ℝ  ⊢ c * ∑ i ∈ range N, ∑ i_1 ∈ range N, m✝ i * GG b i i_1 * n✝ i_1 + (c * ∑ i ∈ Ico N K, m✝ i * n✝ i) / dO b = c * (∑ i ∈ range N, ∑ j ∈ range N, m✝ i * GG b i j * n✝ j + (∑ p ∈ Ico N K, m✝ p * n✝ p) / dO b) -/ ring)
lemma Gx_ap (K b v w) : Gx K b v w = qf N (GG b) v w+ou K v w/dO b := rfl
lemma sy_comm (e a b) : sy e a b = sy e b a := by unfold sy; /-> ⊢ (if a ≤ b then pool e a b else pool e b a) = if b ≤ a then pool e b a else pool e a b -/ grind
lemma Gx_comm (K b v w) : Gx K b v w = Gx K b w v := by
  simp only [Gx_ap, ou, mul_comm (v _)]; congr 1; refine ssym fun p _ q _ => ?_
  --> p : ℕ;  x✝¹ : p < N;  q : ℕ;  x✝ : q < N
  --> ⊢ v p * GG b p q * w q + v q * GG b q p * w p = w p * GG b p q * v q + w q * GG b q p * v p
  rw [show GG b p q = GG b q p by unfold GG; rw [sy_comm]; grind]; /-> ⊢ v p * GG b q p * w q + v q * GG b q p * w p = w p * GG b q p * v q + w q * GG b q p * v p -/ ring
lemma Fr.sect {n φ} (h : Fr n φ) {b} (hb : b < 15) (v z : ℕ → ℝ) (hv : ∀ i < 4, bit b i = 1 → v i = 0) (hz : ∀ i < 4, z i = 0) : tt (two b)*To n φ v v ≤ QO n φ b v+2*∑ p ∈ range (2*n), z p*v p+Gx (2*n) b z z := by
  obtain ⟨d, P⟩ := h.F.2.2.2.2.2.2.2.2.2.2.2.1 b hb
  --> d : 0 < dO b;  P : psd (N + N) fun p q => SM b p q
  have A : 0 ≤ qf N (tO b) v v+2*∑ p ∈ range N, z p*v p+qf N (GG b) z z := by
    refine (P fun p => if p < N then v p else z (p-N)).trans_eq ?_
    --> ⊢ (∑ i ∈ range (N + N), ∑ j ∈ range (N + N), (if i < N then v i else z (i - N)) * (fun p q => SM b p q) i j * if j < N then v j else z (j - N)) = …
    rw [show ∑ p ∈ range N, z p*v p = qf N dl v z from scg fun p hp => by simp [dl, hp, mul_comm]]
    --> ⊢ … = qf N (tO b) v v + 2 * qf N dl v z + qf N (GG b) z z
    simp only [sum_range_add, qf]; merge; refine scg fun p hp => scg fun q hq => ?_
    --> p : ℕ;  hp : p < N;  q : ℕ;  hq : q < N  ⊢ (long)
    simp only [SM, hp, hq, if_true, Nat.not_lt.2 (Nat.le_add_right N _), if_false, Nat.add_sub_cancel_left, dl]
    --> ⊢ (v p * if p < 4 ∧ bit b p = 1 ∨ q < 4 ∧ bit b q = 1 then if p = q then 1 else 0 else tO b p q) * v q + (v p * if 4 ≤ p then 2 * if p = q then 1 else 0 else 0) * z q + (z p * 0 * v q + z p * GG b p q * z q) = v p * tO b p q * v q + 2 * ((v p * if p = q then 1 else 0) * z q) + z p * GG b p q * z q
    have := hv p; have := hv q; have := hz p; clear P hv hz; /-> this✝¹ : p < 4 → bit b p = 1 → v p = 0;  this✝ : q < 4 → bit b q = 1 → v q = 0;  this : p < 4 → z p = 0 -/ grind
  have B : 0 ≤ dO b*ou (2*n) v v+2*∑ p ∈ Ico N (2*n), z p*v p+ou (2*n) z z/dO b := by
    unfold ou; merge; refine sum_nonneg fun p _ => le_of_le_of_eq (b := (dO b*v p+z p)^2/dO b) (by positivity) ?_
    --> p : ℕ;  x✝ : p ∈ Ico N (2 * n)
    --> ⊢ (dO b * v p + z p) ^ 2 / dO b = dO b * (v p * v p) + 2 * (z p * v p) + z p * z p / dO b
    field_simp; /-> ⊢ (dO b * v p + z p) ^ 2 = dO b * v p * (dO b * v p + z p * 2) + z p ^ 2 -/ ring
  rw [QO, Gx_ap, ← sum_range_add_sum_Ico _ h.K]; /-> ⊢ tt (two b) * ((To n φ) v) v ≤ qf N (tO b) v v + dO b * ou (2 * n) v v + tt (two b) * ((To n φ) v) v + 2 * (∑ k ∈ range N, z k * v k + ∑ k ∈ Ico N (2 * n), z k * v k) + (qf N (GG b) z z + ou (2 * n) z z / dO b) -/ linarith
lemma tt_nn (F : Facts) (b) : 0 ≤ tt (two b) := (F.2.2.1.2 _ (two2 b)).2.1
lemma Fr.QO_nn {n φ} (h : Fr n φ) {b} (hb : b < 15) (v : ℕ → ℝ) (hv : ∀ i < 4, bit b i = 1 → v i = 0) : 0 ≤ QO n φ b v := by
  simpa using (mul_nonneg (tt_nn h.F b) (To_nn ..)).trans (h.sect hb v 0 hv fun _ _ => rfl)
lemma QO_0 (n φ b) : QO n φ b (fun _ => 0) = 0 := by show QO n φ b 0 = 0; simp [QO, qf, ou]
lemma y1_dt (b k) {f} (a : AS f) : 2*dt N (y1 b k) (msk f)+dt N (uu b) (msk f) = dt N (yH b k) (msk f) := by
  unfold dt; merge; refine ssym fun p _ q _ => ?_
  --> p : ℕ;  x✝¹ : p < N;  q : ℕ;  x✝ : q < N
  --> ⊢ 2 * (y1 b k p q * msk f p q) + uu b p q * msk f p q + (2 * (y1 b k q p * msk f q p) + uu b q p * msk f q p) = yH b k p q * msk f p q + yH b k q p * msk f q p
  simp only [y1, msk, a q p, and_comm (a := 4 ≤ q)]; split_ifs <;> ring
def yv (b k q : ℕ) : ℕ → ℝ := fun p => cut (y1 b k) p q
lemma yv0 (b k q) {p} (h : p < 4) : yv b k q p = 0 := by simp [yv, cut, y1, not_le.2 h]
lemma Gx_yv (K) {b k} (hk : k < nk b) (w q) : Gx K b w (yv b k q) = if q < N then ∑ p ∈ range N, w p*Gy b k p q else 0 := by
  rw [Gx_ap, ou, sum_eq_zero fun p hp => by simp [yv, cut, not_lt.2 (mem_Ico.1 hp).1], zero_div, add_zero]
  --> ⊢ qf N (GG b) w (yv b k q) = if q < N then ∑ p ∈ range N, w p * Gy b k p q else 0
  split_ifs with l
  --> l : q < N  ⊢ qf N (GG b) w (yv b k q) = ∑ p ∈ range N, w p * Gy b k p q
  · exact scg fun p _ => by rw [Gy, if_pos hk, mul_sum]; /-> p : ℕ;  x✝ : p < N  ⊢ ∑ j ∈ range N, w p * GG b p j * yv b k q j = ∑ i ∈ range N, w p * (GG b p i * y1 b k i q) -/ exact scg fun r hr => by simp only [yv, cut, hr, l, if_true, mul_assoc]
  --> l : ¬q < N  ⊢ qf N (GG b) w (yv b k q) = 0
  · simp [qf, yv, cut, l]
lemma Gx_yy (K) {b l} (hk : l < nk b) (k r q) : Gx K b (yv b k r) (yv b l q) = cut (fun r q => ∑ p ∈ range N, y1 b k p r*Gy b l p q) r q := by
  rw [Gx_yv K hk, scg fun p hp => by rw [yv, cut, if_pos hp]]; unfold cut; /-> ⊢ (if q < N then ∑ i ∈ range N, (if r < N then y1 b k i r else 0) * Gy b l i q else 0) = if r < N then if q < N then … r q else 0 else 0 -/ split_ifs <;> simp
lemma Gx_tr {K} (h : N ≤ K) {b l} (hk : l < nk b) (k) : ∑ q ∈ range K, Gx K b (yv b k q) (yv b l q) = Ga1 b k l := by
  simp +contextual only [Gx_yy K hk, cut, if_true]; rw [sum_lt h, sum_comm]; /-> ⊢ ∑ y ∈ range N, ∑ x ∈ range N, y1 b k y x * Gy b l y x = Ga1 b k l -/ rfl
lemma sum_ge (K) (f : ℕ → ℝ) : ∑ p ∈ Ico 4 K, f p = ∑ p ∈ range K, if 4 ≤ p then f p else 0 := by
  rw [← sum_filter]; congr 1; ext; /-> ⊢ a✝ ∈ Ico 4 K ↔ a✝ ∈ {a ∈ range K | 4 ≤ a} -/ simp [and_comm]
lemma Fr.hole1 {n φ} (h : Fr n φ) {b} (hb : b < 15) (t : two b = 0) {f} (a : AS f) (z : ∀ i < 4, bit b i = 1 → ∀ q, f i q = 0) : 0 ≤ ∑ q ∈ Ico 4 (2*n), QO n φ b (f · q)+spc (2*n) φ b f+qf (nk b) (Ga1 b) (zt b f) (zt b f) := by
  unfold spc; generalize zt b f = ζ
  --> ζ : ℕ → ℝ
  --> ⊢ 0 ≤ … + ∑ k ∈ range (nk b), ζ k * dt (2 * n) (Sol.yF φ b k) (msk f) + qf (nk b) (Ga1 b) ζ ζ
  have A := sum_nonneg (s := range (2*n)) fun q _ => (mul_nonneg (tt_nn h.F b) (To_nn ..)).trans (h.sect hb (fun p => if 4 ≤ q then f p q else 0) (∑ k ∈ range (nk b), ζ k•yv b k q) (fun i c d => by simp [z i c d]) fun i c => by simp [yv0 _ _ _ c])
  --> A : 0 ≤ ∑ i ∈ range (2 * n), (((QO n φ b fun p => if 4 ≤ i then f p i else 0) + 2 * ∑ p ∈ range (2 * n), (∑ k ∈ range (nk b), ζ k • yv b k i) p * if 4 ≤ i then f p i else 0) + ((Gx (2 * n) b) (∑ k ∈ range (nk b), ζ k • yv b k i)) (∑ k ∈ range (nk b), ζ k • yv b k i))
  refine A.trans_eq ?_; simp only [sum_add_distrib]; congr 1; congr 1
  --> ⊢ (∑ x ∈ range (2 * n), QO n φ b fun p => if 4 ≤ x then f p x else 0) = ∑ q ∈ Ico 4 (2 * n), QO n φ b fun x => f x q
  · rw [sum_ge]; /-> ⊢ … = ∑ p ∈ range (2 * n), if 4 ≤ p then QO n φ b fun x => f x p else 0 -/ exact scg fun q _ => by split_ifs; rfl; /-> q : ℕ;  x✝ : q < 2 * n;  h✝ : ¬4 ≤ q  ⊢ (QO n φ b fun p => 0) = 0 -/ exact QO_0 ..
  --> ⊢ (∑ x ∈ range (2 * n), 2 * ∑ p ∈ range (2 * n), (∑ k ∈ range (nk b), ζ k • yv b k x) p * if 4 ≤ x then f p x else 0) = …
  · have e (k) : dt (2*n) (Sol.yF φ b k) (msk f) = 2*dt (2*n) (cut (y1 b k)) (msk f) := by
      have := y1_dt b k a
      --> this : 2 * dt N (y1 b k) (msk f) + dt N (uu b) (msk f) = dt N (yH b k) (msk f)
      rw [show yH b k = yU b k by ext; simp [yH, t], show dt N (uu b) _ = 0 by simp [dt, uu, t]] at this
      --> this : 2 * dt N (y1 b k) (msk f) + 0 = dt N (yU b k) (msk f)
      simp [Sol.yF, t, dt_cut h.K, ← this]
    simp only [e]; simp only [dt, Finset.sum_apply, Pi.smul_apply, smul_eq_mul]; merge
    --> ⊢ ∑ x ∈ range (2 * n), ∑ x_1 ∈ range (2 * n), ∑ i ∈ range (nk b), 2 * (ζ i * yv b i x x_1 * if 4 ≤ x then f x_1 x else 0) = ∑ x ∈ range (nk b), ∑ x_1 ∈ range (2 * n), ∑ i ∈ range (2 * n), ζ x * (2 * (cut (y1 b x) x_1 i * msk f x_1 i))
    rw [sum_comm, scg fun _ _ => sum_comm, sum_comm]; refine scg fun k _ => scg fun p _ => scg fun q _ => ?_
    --> k : ℕ;  x✝² : k < nk b;  p : ℕ;  x✝¹ : p < 2 * n;  q : ℕ;  x✝ : q < 2 * n
    --> ⊢ 2 * (ζ k * yv b k q p * if 4 ≤ q then f p q else 0) = ζ k * (2 * (cut (y1 b k) p q * msk f p q))
    by_cases c : 4 ≤ p
    --> c : 4 ≤ p
    · simp only [msk, c, true_and, yv]; /-> ⊢ 2 * (ζ k * cut (y1 b k) p q * if 4 ≤ q then f p q else 0) = ζ k * (2 * (cut (y1 b k) p q * if 4 ≤ q then f p q else 0)) -/ ring
    --> c : ¬4 ≤ p
    · simp [msk, c, yv0 _ _ _ (not_le.1 c)]
  --> ⊢ ∑ x ∈ range (2 * n), ((Gx (2 * n) b) (∑ k ∈ range (nk b), ζ k • yv b k x)) (∑ k ∈ range (nk b), ζ k • yv b k x) = qf (nk b) (Ga1 b) ζ ζ
  · simp only [map_sum (Gx _ _), LinearMap.sum_apply]; rw [sum_comm]; refine scg fun k _ => ?_
    --> k : ℕ;  x✝ : k < nk b
    --> ⊢ ∑ x ∈ range (2 * n), ((Gx (2 * n) b) (ζ k • yv b k x)) … = ∑ j ∈ range (nk b), ζ k * Ga1 b k j * ζ j
    bil; rw [sum_comm]; refine scg fun l hl => ?_
    --> l : ℕ;  hl : l < nk b
    --> ⊢ ∑ x ∈ range (2 * n), ζ l * (ζ k * ((Gx (2 * n) b) (yv b k x)) (yv b l x)) = ζ k * Ga1 b k l * ζ l
    rw [← Gx_tr h.K hl]; merge; /-> ⊢ … = ∑ i ∈ range (2 * n), ζ k * ((Gx (2 * n) b) (yv b k i)) (yv b l i) * ζ l -/ exact scg fun _ _ => by ring
lemma Fr.tailS {n φ} (h : Fr n φ) {b} (t : two b = 1) {f} (a : AS f) : 2*(dt (2*n) (Sol.yF φ b 0) f-dt N (yH b 0) f) ≤ ∑ q ∈ range (2*n), To n φ (f · q) (f · q)+2*eta0 (ge b) := by
  let L (q) := ∑ p ∈ Ico N (2*n), sB (gb (ge b)) φ p q*f p q
  have e : dt (2*n) (Sol.yF φ b 0) f-dt N (yH b 0) f = ∑ q ∈ range (2*n), L q+∑ q ∈ range N, L q := by
    have l (q) : L q = ∑ p ∈ range (2*n), Sol.yF φ b 0 q p*f q p-∑ p ∈ range N, Sol.yF φ b 0 q p*f q p := by
      rw [← sum_Ico_eq_sub _ h.K]; /-> ⊢ L q = ∑ k ∈ Ico N (2 * n), Sol.yF φ b 0 q k * f q k -/ exact sum_congr rfl fun p hp => by rw [yF_as, a q p]; /-> p : ℕ;  hp : p ∈ Ico N (2 * n)  ⊢ sB (gb (ge b)) φ p q * f p q = -Sol.yF φ b 0 p q * -f p q -/ simp [Sol.yF, cut, t, not_lt.2 (mem_Ico.1 hp).1]
    have c : ∑ q ∈ range (2*n), ∑ p ∈ range N, Sol.yF φ b 0 q p*f q p = ∑ q ∈ range N, ∑ p ∈ range (2*n), Sol.yF φ b 0 q p*f q p := by
      rw [sum_comm]; /-> ⊢ ∑ y ∈ range N, ∑ x ∈ range (2 * n), Sol.yF φ b 0 x y * f x y = … -/ exact scg fun p _ => scg fun q _ => by rw [yF_as, a q p]; /-> p : ℕ;  x✝¹ : p < N;  q : ℕ;  x✝ : q < 2 * n  ⊢ -Sol.yF φ b 0 p q * -f p q = Sol.yF φ b 0 p q * f p q -/ ring
    rw [show dt N (yH b 0) f = dt N (Sol.yF φ b 0) f from scg fun p hp => scg fun q hq => by rw [h.yF b 0 hp hq]]
    --> ⊢ dt (2 * n) (Sol.yF φ b 0) f - dt N (Sol.yF φ b 0) f = ∑ q ∈ range (2 * n), L q + ∑ q ∈ range N, L q
    simp only [l, sum_sub_distrib, dt, c]; /-> ⊢ ∑ p ∈ range (2 * n), ∑ q ∈ range (2 * n), Sol.yF φ b 0 p q * f p q - ∑ p ∈ range N, ∑ q ∈ range N, Sol.yF φ b 0 p q * f p q = ∑ p ∈ range (2 * n), ∑ q ∈ range (2 * n), Sol.yF φ b 0 p q * f p q - ∑ p ∈ range N, ∑ q ∈ range (2 * n), Sol.yF φ b 0 p q * f p q + (∑ p ∈ range N, ∑ q ∈ range (2 * n), Sol.yF φ b 0 p q * f p q - ∑ p ∈ range N, ∑ q ∈ range N, Sol.yF φ b 0 p q * f p q) -/ ring
  have l (q) : L (2*q)+L (2*q+1) = gb (ge b) (-outL n φ 1 (f · (2*q))) (φ q)+gb (ge b) (outL n φ 0 (f · (2*q+1))) (φ q) := by
    simp only [L, sum_Ico_eq_sub _ h.K]; simp only [N2, sum2, ← sum_Ico_eq_sub _ h.le, outL_ap]; bil; merge
    --> ⊢ ∑ x ∈ Ico M n, (sB (gb (ge b)) φ (2 * x) (2 * q) * f (2 * x) (2 * q) + sB (gb (ge b)) φ (2 * x + 1) (2 * q) * f (2 * x + 1) (2 * q) + (sB (gb (ge b)) φ (2 * x) (2 * q + 1) * f (2 * x) (2 * q + 1) + sB (gb (ge b)) φ (2 * x + 1) (2 * q + 1) * f (2 * x + 1) (2 * q + 1))) = ∑ x ∈ Ico M n, (-(f (2 * x + 1) (2 * q) * ((gb (ge b)) (φ x)) (φ q)) + f (2 * x + 0) (2 * q + 1) * ((gb (ge b)) (φ x)) (φ q))
    exact sum_congr rfl fun p _ => by simp [sB, sg]; /-> p : ℕ;  x✝ : p ∈ Ico M n  ⊢ -(((gb (ge b)) (φ p)) (φ q) * f (2 * p + 1) (2 * q)) + ((gb (ge b)) (φ p)) (φ q) * f (2 * p) (2 * q + 1) = -(f (2 * p + 1) (2 * q) * ((gb (ge b)) (φ p)) (φ q)) + f (2 * p) (2 * q + 1) * ((gb (ge b)) (φ p)) (φ q) -/ ring
  have A := h.tail (ge b) (fun q => -outL n φ 1 (f · (2*q))) fun q a ha => by simp [(h.out _ _).1 a ha]
  --> A : 2 * (∑ b_1 ∈ range n, ((gb (ge b)) (-(outL n φ 1) fun x => f x (2 * b_1))) (φ b_1) + ∑ b_1 ∈ range M, ((gb (ge b)) (-(outL n φ 1) fun x => f x (2 * b_1))) (φ b_1)) ≤ ∑ b ∈ range n, (Tb (-(outL n φ 1) fun x => f x (2 * b))) (-(outL n φ 1) fun x => f x (2 * b)) + eta0 (ge b)
  have B := h.tail (ge b) (fun q => outL n φ 0 (f · (2*q+1))) fun q => (h.out _ _).1
  --> B : 2 * (∑ b_1 ∈ range n, ((gb (ge b)) ((outL n φ 0) fun x => f x (2 * b_1 + 1))) (φ b_1) + ∑ b_1 ∈ range M, ((gb (ge b)) ((outL n φ 0) fun x => f x (2 * b_1 + 1))) (φ b_1)) ≤ ∑ b ∈ range n, (Tb ((outL n φ 0) fun x => f x (2 * b + 1))) ((outL n φ 0) fun x => f x (2 * b + 1)) + eta0 (ge b)
  have C (g : ℕ → 𝒟) := sum_nonneg (s := range n) fun q _ => Tb_nn (g q)
  --> C : ∀ (g : ℕ → 𝒟), 0 ≤ ∑ i ∈ range n, (Tb (g i)) (g i)
  rw [e]; simp only [N2, sum2, l, To_ap]; simp only [sum_add_distrib, map_neg, LinearMap.neg_apply, neg_neg] at A ⊢
  --> A : 2 * (∑ x ∈ range n, -((gb (ge b)) ((outL n φ 1) fun x_1 => f x_1 (2 * x))) (φ x) + ∑ x ∈ range M, -((gb (ge b)) ((outL n φ 1) fun x_1 => f x_1 (2 * x))) (φ x)) ≤ ∑ x ∈ range n, (Tb ((outL n φ 1) fun x_1 => f x_1 (2 * x))) ((outL n φ 1) fun x_1 => f x_1 (2 * x)) + eta0 (ge b)
  --> ⊢ (long)
  linarith [C fun q => outL n φ 0 (f · (2*q)), C fun q => outL n φ 1 (f · (2*q+1))]
lemma Fr.hole2 {n φ} (h : Fr n φ) {b} (hb : b < 15) (t : two b = 1) (Φ : ℕ → Mx) (a1 : ∀ p q e, Φ p q e = -Φ q p e) (a2 : ∀ p, AS (Φ p)) (z : ∀ i < 4, bit b i = 1 → ∀ q e, Φ i q e = 0) (x : ℕ → ℝ) (x0 : ∀ i < 4, x i = 0) :
    0 ≤ (∑ q ∈ Ico 4 (2*n), ∑ e ∈ Ico 4 (2*n), QO n φ b (Φ · q e))/2+∑ e ∈ Ico 4 (2*n), x e*dt (2*n) (Sol.yF φ b 0) (msk (Φ · · e))+qf N (Ga2 b) x x+(Ga0 b+un b/2/dO b)*ou (2*n) x x := by
  have k : 0 < nk b := by have := two_c b; omega
  have K := h.K
  --> K : N ≤ 2 * n
  have t1 := h.F.2.2.2.2.2.2.2.2.2.1.2.1
  --> t1 : 0 < tt 1
  let v (q e p : ℕ) := if 4 ≤ q ∧ 4 ≤ e then Φ p q e else 0
  let g : Mx := fun p q => ∑ e ∈ range (2*n), x e*Φ p q e
  have ga : AS g := fun p q => by simp [g, a1 p q]
  have ua : AS (cut (uu b)) := fun p q => by unfold cut uu; /-> p q : ℕ  ⊢ (if p < N then if q < N then ↑(two b) * (hV (vm b 1) 0 1 p q - hV (vm b 1) 0 1 q p) else 0 else 0) = -if q < N then if p < N then ↑(two b) * (hV (vm b 1) 0 1 q p - hV (vm b 1) 0 1 p q) else 0 else 0 -/ split_ifs <;> ring
  have A := sum_le_sum (s := range (2*n)) fun q _ => sum_le_sum (s := range (2*n)) fun e _ => h.sect hb (v q e) (x e•yv b 0 q-x q•yv b 0 e+cut (uu b) q e•x) (fun i c d => by simp [v, z i c d]) fun i c => by simp [yv0 _ _ _ c, x0 i c]
  --> A : ∑ i ∈ range (2 * n), ∑ i_1 ∈ range (2 * n), tt (two b) * ((To n φ) (v i i_1)) (v i i_1) ≤ ∑ i ∈ range (2 * n), ∑ i_1 ∈ range (2 * n), (QO n φ b (v i i_1) + 2 * ∑ p ∈ range (2 * n), (x i_1 • yv b 0 i - x i • yv b 0 i_1 + cut (uu b) i i_1 • x) p * v i i_1 p + ((Gx (2 * n) b) (x i_1 • yv b 0 i - x i • yv b 0 i_1 + cut (uu b) i i_1 • x)) (x i_1 • yv b 0 i - x i • yv b 0 i_1 + cut (uu b) i i_1 • x))
  simp only [sum_add_distrib, ← mul_sum, t] at A
  --> A : tt 1 * ∑ i ∈ range (2 * n), ∑ i_1 ∈ range (2 * n), ((To n φ) (v i i_1)) (v i i_1) ≤ ∑ x ∈ range (2 * n), ∑ x_1 ∈ range (2 * n), QO n φ b (v x x_1) + 2 * ∑ i ∈ range (2 * n), ∑ i_1 ∈ range (2 * n), … + ∑ x_1 ∈ range (2 * n), ∑ x_2 ∈ range (2 * n), ((Gx (2 * n) b) (x x_2 • yv b 0 x_1 - x x_1 • yv b 0 x_2 + cut (uu b) x_1 x_2 • x)) (x x_2 • yv b 0 x_1 - x x_1 • yv b 0 x_2 + cut (uu b) x_1 x_2 • x)
  obtain ⟨X, hX⟩ : ∃ X, X = ∑ p ∈ range (2*n), x p*x p := ⟨_, rfl⟩
  have e1 : ∑ q ∈ Ico 4 (2*n), ∑ e ∈ Ico 4 (2*n), QO n φ b (Φ · q e) = ∑ q ∈ range (2*n), ∑ e ∈ range (2*n), QO n φ b (v q e) := by
    simp only [sum_ge]; refine scg fun q _ => ?_; split_ifs with c
    --> q : ℕ;  x✝ : q < 2 * n;  c : 4 ≤ q
    --> ⊢ (∑ p ∈ range (2 * n), if 4 ≤ p then QO n φ b fun x => Φ x q p else 0) = ∑ e ∈ range (2 * n), QO n φ b (v q e)
    · exact scg fun e _ => by split_ifs with d <;> simp [v, c, d, QO_0]
    --> q : ℕ;  x✝ : q < 2 * n;  c : ¬4 ≤ q  ⊢ 0 = ∑ e ∈ range (2 * n), QO n φ b (v q e)
    · simp [v, c, QO_0]
  have e2 : ∑ e ∈ Ico 4 (2*n), x e*dt (2*n) (Sol.yF φ b 0) (msk (Φ · · e)) = dt (2*n) (Sol.yF φ b 0) (msk g) := by
    simp only [dt_comm _ (Sol.yF _ _ _)]; rw [show msk g = ∑ e ∈ range (2*n), x e•msk (Φ · · e) by ext; simp [msk, g], dt_sum, sum_ge]
    --> ⊢ (∑ p ∈ range (2 * n), if 4 ≤ p then x p * dt (2 * n) (msk fun x1 x2 => Φ x1 x2 p) (Sol.yF φ b 0) else 0) = ∑ k ∈ range (2 * n), dt (2 * n) (x k • msk fun x1 x2 => Φ x1 x2 k) (Sol.yF φ b 0)
    exact scg fun e _ => by rw [dt_smul]; split_ifs with c; rfl; /-> e : ℕ;  x✝ : e < 2 * n;  c : ¬4 ≤ e  ⊢ 0 = x e * dt (2 * n) (msk fun x1 x2 => Φ x1 x2 e) (Sol.yF φ b 0) -/ simp [x0 e (not_le.1 c)]
  have e3 : ∑ q ∈ range (2*n), ∑ e ∈ range (2*n), ∑ p ∈ range (2*n), (x e•yv b 0 q-x q•yv b 0 e+cut (uu b) q e•x) p*v q e p = dt N (yH b 0) (msk g) := by
    rw [← y1_dt b 0 ga, ← dt_cut K, ← dt_cut K (uu b)]; simp only [Pi.add_apply, add_mul, sum_add_distrib]; congr 1
    --> ⊢ ∑ x_1 ∈ range (2 * n), ∑ x_2 ∈ range (2 * n), ∑ x_3 ∈ range (2 * n), (x x_2 • yv b 0 x_1 - x x_1 • yv b 0 x_2) x_3 * v x_1 x_2 x_3 = 2 * dt (2 * n) (cut (y1 b 0)) (msk g)
    · rw [scg fun _ _ => sum_comm, sum_comm, dt, mul_sum]; refine scg fun p _ => ?_
      --> p : ℕ;  x✝ : p < 2 * n
      --> ⊢ ∑ x_1 ∈ range (2 * n), ∑ x_2 ∈ range (2 * n), … p * v x_1 x_2 p = 2 * ∑ q ∈ range (2 * n), cut (y1 b 0) p q * msk g p q
      by_cases c : 4 ≤ p
      --> c : 4 ≤ p
      · have m (q) : msk g p q = ∑ e ∈ range (2*n), x e*v q e p := by
          by_cases d : 4 ≤ q <;> simp [msk, c, d, v, g]
          --> d : 4 ≤ q
          --> ⊢ ∑ e ∈ range (2 * n), x e * Φ p q e = ∑ x_1 ∈ range (2 * n), if 4 ≤ x_1 then x x_1 * Φ p q x_1 else 0
          exact scg fun e _ => by split_ifs with c; rfl; /-> e : ℕ;  x✝ : e < 2 * n;  c : ¬4 ≤ e  ⊢ x e * Φ p q e = 0 -/ simp [x0 e (not_le.1 c)]
        simp only [m, Pi.sub_apply, Pi.smul_apply, smul_eq_mul, yv]; merge; refine ssym fun q _ e _ => ?_
        --> q : ℕ;  x✝¹ : q < 2 * n;  e : ℕ;  x✝ : e < 2 * n
        --> ⊢ (x e * cut (y1 b 0) p q - x q * cut (y1 b 0) p e) * v q e p + (x q * cut (y1 b 0) p e - x e * cut (y1 b 0) p q) * v e q p = 2 * (cut (y1 b 0) p q * (x e * v q e p)) + 2 * (cut (y1 b 0) p e * (x q * v e q p))
        simp only [v, a2 p e q, and_comm (a := 4 ≤ e)]; /-> ⊢ ((… * if 4 ≤ q ∧ 4 ≤ e then Φ p q e else 0) + … * if 4 ≤ q ∧ 4 ≤ e then -Φ p q e else 0) = 2 * (cut (y1 b 0) p q * (x e * if 4 ≤ q ∧ 4 ≤ e then Φ p q e else 0)) + 2 * (cut (y1 b 0) p e * (x q * if 4 ≤ q ∧ 4 ≤ e then -Φ p q e else 0)) -/ split_ifs <;> ring
      --> c : ¬4 ≤ p
      · simp [msk, c, yv0 _ _ _ (not_le.1 c)]
    --> ⊢ ∑ x_1 ∈ range (2 * n), ∑ x_2 ∈ range (2 * n), ∑ x_3 ∈ range (2 * n), (cut (uu b) x_1 x_2 • x) x_3 * v x_1 x_2 x_3 = dt (2 * n) (cut (uu b)) (msk g)
    · refine scg fun q _ => scg fun e _ => ?_
      --> q : ℕ;  x✝¹ : q < 2 * n;  e : ℕ;  x✝ : e < 2 * n
      --> ⊢ ∑ x_1 ∈ range (2 * n), (cut (uu b) q e • x) x_1 * v q e x_1 = cut (uu b) q e * msk g q e
      simp only [v, msk, g, Pi.smul_apply, smul_eq_mul]; split_ifs
      --> h✝ : 4 ≤ q ∧ 4 ≤ e
      --> ⊢ ∑ x_1 ∈ range (2 * n), cut (uu b) q e * x x_1 * Φ x_1 q e = cut (uu b) q e * ∑ e_1 ∈ range (2 * n), x e_1 * Φ q e e_1
      · rw [mul_sum]; /-> ⊢ … = ∑ i ∈ range (2 * n), cut (uu b) q e * (x i * Φ q e i) -/ exact scg fun p _ => by rw [a1 p q e, a2 q p e]; /-> p : ℕ;  x✝ : p < 2 * n  ⊢ cut (uu b) q e * x p * - -Φ q e p = cut (uu b) q e * (x p * Φ q e p) -/ ring
      --> h✝ : ¬(4 ≤ q ∧ 4 ≤ e)  ⊢ ∑ x_1 ∈ range (2 * n), cut (uu b) q e * x x_1 * 0 = cut (uu b) q e * 0
      · simp
  have e4 : ∑ q ∈ range (2*n), ∑ e ∈ range (2*n), Gx (2*n) b (x e•yv b 0 q-x q•yv b 0 e+cut (uu b) q e•x) (x e•yv b 0 q-x q•yv b 0 e+cut (uu b) q e•x) = 2*(Ga1 b 0 0*X)-2*dt N (fun r q => ∑ p ∈ range N, y1 b 0 p r*Gy b 0 p q) (fun p q => x p*x q)+dt N (uu b) (cut (uu b))*Gx (2*n) b x x+4*dt N (uu b) (fun q e => x e*Gx (2*n) b x (yv b 0 q)) := by
    simp only [← dt_cut K]; rw [← Gx_tr K k, hX, sum_mul_sum]; simp only [dt, ← Gx_yy (2*n) k]; merge
    --> ⊢ … = ∑ x_1 ∈ range (2 * n), ∑ x_2 ∈ range (2 * n), (2 * (((Gx (2 * n) b) (yv b 0 x_1)) (yv b 0 x_1) * (x x_2 * x x_2)) - 2 * (((Gx (2 * n) b) (yv b 0 x_1)) (yv b 0 x_2) * (x x_1 * x x_2)) + cut (uu b) x_1 x_2 * cut (uu b) x_1 x_2 * ((Gx (2 * n) b) x) x + 4 * (cut (uu b) x_1 x_2 * (x x_2 * ((Gx (2 * n) b) x) (yv b 0 x_1))))
    refine ssym fun q _ e _ => ?_
    --> q : ℕ;  x✝¹ : q < 2 * n;  e : ℕ;  x✝ : e < 2 * n  ⊢ (long)
    bil; simp only [Gx_comm _ _ (yv _ _ _) x, ua e q]; ring
  have e5 : dt N (uu b) (cut (uu b)) = un b := scg fun p a => scg fun q b => by simp [cut, a, b, sq]
  have e6 : qf N (Ga2 b) x x = Ga0 b*(X-ou (2*n) x x)-dt N (fun r q => ∑ p ∈ range N, y1 b 0 p r*Gy b 0 p q) (fun p q => x p*x q)+un b/2*qf N (GG b) x x+2*dt N (uu b) (fun q e => x e*Gx (2*n) b x (yv b 0 q)) := by
    have a : X-ou (2*n) x x = qf N dl x x := by rw [hX, ou, sum_Ico_eq_sub _ K, sub_sub_cancel]; /-> ⊢ ∑ k ∈ range N, x k * x k = qf N dl x x -/ exact scg fun p hp => by simp [dl, hp]
    have c : dt N (uu b) (fun q e => x e*Gx (2*n) b x (yv b 0 q)) = qf N (fun p q => ∑ r ∈ range N, Gy b 0 p r*uu b r q) x x := by
      rw [dt_cg fun q hq e _ => by rw [Gx_yv _ k, if_pos hq]]; unfold dt qf; merge
      --> ⊢ ∑ x_1 ∈ range N, ∑ x_2 ∈ range N, ∑ i ∈ range N, uu b x_1 x_2 * (x x_2 * (x i * Gy b 0 i x_1)) = ∑ x_1 ∈ range N, ∑ x_2 ∈ range N, ∑ i ∈ range N, x x_1 * (Gy b 0 x_1 i * uu b i x_2) * x x_2
      rw [sum_comm, scg fun _ _ => sum_comm, sum_comm]; /-> ⊢ ∑ y ∈ range N, ∑ x_1 ∈ range N, ∑ x_2 ∈ range N, uu b x_2 x_1 * (x x_1 * (x y * Gy b 0 y x_2)) = … -/ exact scg fun _ _ => scg fun _ _ => scg fun _ _ => by ring
    rw [a, c]
    --> ⊢ qf N (Ga2 b) x x = (Ga0 b * qf N dl x x - …) + un b / 2 * qf N (GG b) x x + 2 * qf N (fun p q => ∑ r ∈ range N, Gy b 0 p r * uu b r q) x x
    have key (A B : Mx) : qf N (fun p q => Ga0 b*dl p q-A p q+un b/2*GG b p q+2*B p q) x x = Ga0 b*qf N dl x x-dt N A (fun p q => x p*x q)+un b/2*qf N (GG b) x x+2*qf N B x x := by
      unfold qf dt; merge; /-> ⊢ ∑ x_1 ∈ range N, ∑ x_2 ∈ range N, x x_1 * (Ga0 b * dl x_1 x_2 - A x_1 x_2 + un b / 2 * GG b x_1 x_2 + 2 * B x_1 x_2) * x x_2 = ∑ x_1 ∈ range N, ∑ x_2 ∈ range N, (Ga0 b * (x x_1 * dl x_1 x_2 * x x_2) - A x_1 x_2 * (x x_1 * x x_2) + un b / 2 * (x x_1 * GG b x_1 x_2 * x x_2) + 2 * (x x_1 * B x_1 x_2 * x x_2)) -/ exact scg fun _ _ => scg fun _ _ => by ring
    exact key ..
  set T := ∑ q ∈ range (2*n), ∑ e ∈ range (2*n), To n φ (v q e) (v q e) with hT
  have T0 : 0 ≤ T := sum_nonneg fun _ _ => sum_nonneg fun _ _ => To_nn ..
  have e7 : dt N (yH b 0) (msk g)-dt (2*n) (Sol.yF φ b 0) (msk g) ≤ tt 1*T/2+X*(eta0 (ge b)/(2*tt 1)) := by
    clear A e1 e2 e3 e4 e5 e6
    rcases (show 0 ≤ X from hX ▸ sum_nonneg fun _ _ => mul_self_nonneg _).eq_or_lt with X0|X0
    --> X0 : 0 = X
    · have := (sum_mul_self_eq_zero_iff ..).1 (X0.trans hX).symm
      --> this : ∀ i ∈ range (2 * n), x i = 0
      have g0 (p q) : g p q = 0 := sum_eq_zero fun e he => by simp [this e he]
      simp [dt, msk, g0, ← X0]; /-> ⊢ 0 ≤ tt 1 * T / 2 -/ positivity
    --> X0 : 0 < X
    let ξ (q) := ∑ e ∈ range (2*n), x e•v q e
    have va (q e) : v q e = -v e q := by ext p; simp only [v, Pi.neg_apply, a2 p q e, and_comm (a := 4 ≤ e)]; /-> p : ℕ  ⊢ (if 4 ≤ q ∧ 4 ≤ e then -Φ p e q else 0) = -if 4 ≤ q ∧ 4 ≤ e then Φ p e q else 0 -/ split_ifs <;> simp
    have tc (u w) : To n φ u w = To n φ w u := by simp only [To_ap, Tb_comm (outL _ _ _ u)]
    have x1 (w q) : To n φ w (ξ q) = ∑ e ∈ range (2*n), x e*To n φ w (v q e) := by simp only [ξ]; /-> ⊢ ((To n φ) w) (∑ e ∈ range (2 * n), x e • v q e) = ∑ e ∈ range (2 * n), x e * ((To n φ) w) (v q e) -/ bil
    have x2 (c : ℝ) (q) : To n φ ((c•msk g) · q) ((c•msk g) · q) = c^2*To n φ (ξ q) (ξ q) := by
      have o (s) : outL n φ s ((c•msk g) · q) = outL n φ s (c•ξ q) := by
        simp only [outL_ap]; refine sum_congr rfl fun a ha => ?_
        --> a : ℕ;  ha : a ∈ Ico M n  ⊢ (c • msk g) (2 * a + s) q • φ a = (c • ξ q) (2 * a + s) • φ a
        have : 4 ≤ 2*a+s := by have := (mem_Ico.1 ha).1; have := h.F.1.1; /-> this✝ : M ≤ a;  this : 5 ≤ M -/ omega
        simp only [Pi.smul_apply]; congr 2
        --> ⊢ msk g (2 * a + s) q = ξ q (2 * a + s)
        by_cases d : 4 ≤ q <;> simp [msk, this, d, v, g, ξ]
        --> d : 4 ≤ q
        --> ⊢ ∑ e ∈ range (2 * n), x e * Φ (2 * a + s) q e = ∑ x_1 ∈ range (2 * n), if 4 ≤ x_1 then x x_1 * Φ (2 * a + s) q x_1 else 0
        exact scg fun e _ => by split_ifs with c; rfl; /-> e : ℕ;  x✝ : e < 2 * n;  c : ¬4 ≤ e  ⊢ x e * Φ (2 * a + s) q e = 0 -/ simp [x0 e (not_le.1 c)]
      simp only [To_ap, o]; bil; /-> ⊢ c * (c * (Tb ((outL n φ 0) (ξ q))) ((outL n φ 0) (ξ q))) + c * (c * (Tb ((outL n φ 1) (ξ q))) ((outL n φ 1) (ξ q))) = c ^ 2 * ((Tb ((outL n φ 0) (ξ q))) ((outL n φ 0) (ξ q)) + (Tb ((outL n φ 1) (ξ q))) ((outL n φ 1) (ξ q))) -/ ring
    clear_value ξ
    have B : 2*∑ q ∈ range (2*n), To n φ (ξ q) (ξ q) ≤ X*T := by
      have p := sum_nonneg (s := range (2*n)) fun q _ => sum_nonneg (s := range (2*n)) fun e _ => To_nn n φ (X•v q e-x e•ξ q+x q•ξ e)
      --> p : 0 ≤ ∑ i ∈ range (2 * n), ∑ i_1 ∈ range (2 * n), ((To n φ) (X • v i i_1 - x i_1 • ξ i + x i • ξ i_1)) (X • v i i_1 - x i_1 • ξ i + x i • ξ i_1)
      have r := To_nn n φ (∑ q ∈ range (2*n), x q•ξ q)
      --> r : 0 ≤ ((To n φ) (∑ q ∈ range (2 * n), x q • ξ q)) (∑ q ∈ range (2 * n), x q • ξ q)
      have : 0 ≤ X^2*T-4*X*∑ q ∈ range (2*n), ∑ e ∈ range (2*n), x e*To n φ (ξ q) (v q e)+2*((∑ q ∈ range (2*n), To n φ (ξ q) (ξ q))*∑ p ∈ range (2*n), x p*x p) := by
        refine (add_nonneg p (add_nonneg r r)).trans_eq ?_
        --> ⊢ ∑ i ∈ range (2 * n), ∑ i_1 ∈ range (2 * n), ((To n φ) (X • v i i_1 - x i_1 • ξ i + x i • ξ i_1)) (X • v i i_1 - x i_1 • ξ i + x i • ξ i_1) + (((To n φ) (∑ q ∈ range (2 * n), x q • ξ q)) (∑ q ∈ range (2 * n), x q • ξ q) + ((To n φ) (∑ q ∈ range (2 * n), x q • ξ q)) (∑ q ∈ range (2 * n), x q • ξ q)) = …
        rw [hT]; bil; merge; refine ssym fun q _ e _ => ?_
        --> q : ℕ;  x✝¹ : q < 2 * n;  e : ℕ;  x✝ : e < 2 * n  ⊢ (long)
        rw [va e q]; bil; simp only [tc (v q e) (ξ _)]; ring
      simp only [← x1, ← hX] at this
      --> this : 0 ≤ X ^ 2 * T - 4 * X * ∑ x ∈ range (2 * n), ((To n φ) (ξ x)) (ξ x) + 2 * ((∑ x ∈ range (2 * n), ((To n φ) (ξ x)) (ξ x)) * X)
      exact le_of_mul_le_mul_left (by linarith) X0
    have C := h.tailS t (f := (-(2*tt 1/X))•msk g) fun p q => by simp only [Pi.smul_apply, msk, ga p q, and_comm (a := 4 ≤ p)]; /-> p q : ℕ  ⊢ (-(2 * tt 1 / X) • if 4 ≤ q ∧ 4 ≤ p then -g q p else 0) = -(-(2 * tt 1 / X) • if 4 ≤ q ∧ 4 ≤ p then g q p else 0) -/ split_ifs <;> simp
    --> C : 2 * (dt (2 * n) (Sol.yF φ b 0) (-(2 * tt 1 / X) • msk g) - dt N (yH b 0) (-(2 * tt 1 / X) • msk g)) ≤ (∑ q ∈ range (2 * n), ((To n φ) fun x => (-(2 * tt 1 / X) • msk g) x q) fun x => (-(2 * tt 1 / X) • msk g) x q) + 2 * eta0 (ge b)
    simp only [x2, dt_comm _ _ (_•_), dt_smul, dt_comm _ (msk g), ← mul_sum] at C
    --> C : 2 * (-(2 * tt 1 / X) * dt (2 * n) (Sol.yF φ b 0) (msk g) - -(2 * tt 1 / X) * dt N (yH b 0) (msk g)) ≤ (-(2 * tt 1 / X)) ^ 2 * ∑ i ∈ range (2 * n), ((To n φ) (ξ i)) (ξ i) + 2 * eta0 (ge b)
    have D := mul_le_mul_of_nonneg_left C (show 0 ≤ X/(4*tt 1) by positivity)
    --> D : X / (4 * tt 1) * (2 * (-(2 * tt 1 / X) * dt (2 * n) (Sol.yF φ b 0) (msk g) - -(2 * tt 1 / X) * dt N (yH b 0) (msk g))) ≤ X / (4 * tt 1) * ((-(2 * tt 1 / X)) ^ 2 * ∑ i ∈ range (2 * n), ((To n φ) (ξ i)) (ξ i) + 2 * eta0 (ge b))
    have E := mul_le_mul_of_nonneg_left B (show 0 ≤ tt 1/(2*X) by positivity)
    --> E : tt 1 / (2 * X) * (2 * ∑ q ∈ range (2 * n), ((To n φ) (ξ q)) (ξ q)) ≤ tt 1 / (2 * X) * (X * T)
    refine le_of_sub_nonneg ((sub_nonneg.2 (add_le_add D E)).trans_eq ?_); field_simp; /-> ⊢ 2 ^ 2 * (tt 1 ^ 2 * 2 * ∑ i ∈ range (2 * n), ((To n φ) (ξ i)) (ξ i) + X ^ 2 * eta0 (ge b)) + X * 4 * tt 1 ^ 2 * T - tt 1 * 2 * (X * 2 ^ 2 * (-dt (2 * n) (Sol.yF φ b 0) (msk g) - -dt N (yH b 0) (msk g)) + 4 * tt 1 * ∑ i ∈ range (2 * n), ((To n φ) (ξ i)) (ξ i)) = X * 4 * (tt 1 ^ 2 * T + X * eta0 (ge b) - tt 1 * 2 * (dt N (yH b 0) (msk g) - dt (2 * n) (Sol.yF φ b 0) (msk g))) -/ ring
  rw [e3, e4, e5, Gx_ap _ _ x x] at A; rw [e1, e2, e6, Ga0]; /-> A : tt 1 * T ≤ … + 2 * dt N (yH b 0) (msk g) + ((2 * (Ga1 b 0 0 * X) - 2 * dt N (fun r q => ∑ p ∈ range N, y1 b 0 p r * Gy b 0 p q) fun p q => x p * x q) + un b * (qf N (GG b) x x + ou (2 * n) x x / dO b) + 4 * dt N (uu b) fun q e => x e * ((Gx (2 * n) b) x) (yv b 0 q))  ⊢ (long) -/ linear_combination A/2+e7

end
section
-- Sect
abbrev Ten := ℕ → ℕ → ℕ → ℕ → ℕ → ℝ
structure A5 (Ψ : Ten) : Prop where
  a : ∀ a b c d e, Ψ b a c d e = -Ψ a b c d e
  b : ∀ b c a d e, Ψ a c b d e = -Ψ a b c d e
  c : ∀ c d a b e, Ψ a b d c e = -Ψ a b c d e
  d : ∀ d e a b c, Ψ a b c e d = -Ψ a b c d e
def Sz (Ψ : Ten) : Prop := ∀ a b c d e, a%2+b%2+c%2+d%2+e%2 ≠ 2 → Ψ a b c d e = 0
lemma A5.nd {Ψ} (h : A5 Ψ) {a b c d e} (n : Ψ a b c d e ≠ 0) : [a,b,c,d,e].Nodup := by
  have p (a c d e) : Ψ a a c d e = 0 := by linarith [h.a a a c d e]
  have q (a c d e) : Ψ a c a d e = 0 := by rw [h.b, p, neg_zero]
  have r (a c d e) : Ψ a c d a e = 0 := by rw [h.c, q, neg_zero]
  have s (a c d e) : Ψ a c d e a = 0 := by rw [h.d, r, neg_zero]
  have t {a b c d e} (n : Ψ a b c d e ≠ 0) : (a ≠ b ∧ a ≠ c ∧ a ≠ d ∧ a ≠ e) ∧ Ψ b c d e a ≠ 0 := by
    refine ⟨?_, by rwa [h.d, h.c, h.b, h.a, neg_neg, neg_neg]⟩
    --> ⊢ a ≠ b ∧ a ≠ c ∧ a ≠ d ∧ a ≠ e
    refine ⟨?_, ?_, ?_, ?_⟩ <;> rintro rfl <;> simp [p, q, r, s] at n
  obtain ⟨_, n⟩ := t n; obtain ⟨_, n⟩ := t n; obtain ⟨_, n⟩ := t n; obtain ⟨_, n⟩ := t n
  --> left✝³ : a ≠ b ∧ a ≠ c ∧ a ≠ d ∧ a ≠ e;  n✝² : Ψ b c d e a ≠ 0
  --> left✝² : b ≠ c ∧ b ≠ d ∧ b ≠ e ∧ b ≠ a;  n✝¹ : Ψ c d e a b ≠ 0
  --> left✝¹ : c ≠ d ∧ c ≠ e ∧ c ≠ a ∧ c ≠ b;  n✝ : Ψ d e a b c ≠ 0;  left✝ : d ≠ e ∧ d ≠ a ∧ d ≠ b ∧ d ≠ c
  --> n : Ψ e a b c d ≠ 0
  simp; /-> ⊢ (¬a = b ∧ ¬a = c ∧ ¬a = d ∧ ¬a = e) ∧ (¬b = c ∧ ¬b = d ∧ ¬b = e) ∧ (¬c = d ∧ ¬c = e) ∧ ¬d = e -/ omega
lemma A5.z {Ψ} (h : A5 Ψ) {a b c d e} (n : ¬[a,b,c,d,e].Nodup) : Ψ a b c d e = 0 := by_contra fun x => n (h.nd x)
def su3 (K : ℕ) (g : ℕ → Mx) : ℝ := ∑ a ∈ range K, ∑ b ∈ range K, ∑ c ∈ range K, g a b c
def su4 (K : ℕ) (g : ℕ → ℕ → Mx) : ℝ := ∑ a ∈ range K, ∑ b ∈ range K, ∑ c ∈ range K, ∑ d ∈ range K, g a b c d
def su5 {V} [AddCommMonoid V] (K : ℕ) (g : ℕ → ℕ → ℕ → ℕ → ℕ → V) : V := ∑ a ∈ range K, ∑ b ∈ range K, ∑ c ∈ range K, ∑ d ∈ range K, ∑ e ∈ range K, g a b c d e
section
variable {V : Type} [AddCommMonoid V] (K : ℕ) (g : ℕ → ℕ → ℕ → ℕ → ℕ → V)
lemma su5a : su5 K g = su5 K fun a b c d e => g b a c d e := sum_comm
lemma su5b : su5 K g = su5 K fun a b c d e => g a c b d e := scg fun _ _ => sum_comm
lemma su5c : su5 K g = su5 K fun a b c d e => g a b d c e := scg fun _ _ => scg fun _ _ => sum_comm
lemma su5d : su5 K g = su5 K fun a b c d e => g a b c e d := scg fun _ _ => scg fun _ _ => scg fun _ _ => sum_comm
end
lemma su4a (K g) : su4 K g = su4 K fun a b c d => g b a c d := sum_comm
lemma su4b (K g) : su4 K g = su4 K fun a b c d => g a c b d := scg fun _ _ => sum_comm
lemma su4c (K g) : su4 K g = su4 K fun a b c d => g a b d c := scg fun _ _ => scg fun _ _ => sum_comm
lemma su54 (K) (g : Ten) : su5 K g = su4 K fun b c d e => ∑ a ∈ range K, g a b c d e := by rw [su5a, su5b, su5c, su5d]; /-> ⊢ (su5 K fun a b c d e => g e a b c d) = su4 K fun b c d e => ∑ a ∈ range K, g a b c d e -/ rfl
lemma su43 (K g) : su4 K g = su3 K fun b c d => ∑ a ∈ range K, g a b c d := by rw [su4a, su4b, su4c]; /-> ⊢ (su4 K fun a b c d => g d a b c) = su3 K fun b c d => ∑ a ∈ range K, g a b c d -/ rfl
lemma sle {s : Finset ℕ} {f g : ℕ → ℝ} (h : ∀ i, f i ≤ g i) : ∑ i ∈ s, f i ≤ ∑ i ∈ s, g i := sum_le_sum fun i _ => h i
lemma snn {s : Finset ℕ} {g : ℕ → ℝ} (h : ∀ i, 0 ≤ g i) : 0 ≤ ∑ i ∈ s, g i := sum_nonneg fun i _ => h i
lemma A5.sym {Ψ} (h : A5 Ψ) (K) (w : Ten) : su5 K (fun a b c d e => (w a b c d e+w b a c d e+w c a b d e+w d a b c e+w e a b c d)*Ψ a b c d e^2) = 5*su5 K fun a b c d e => w a b c d e*Ψ a b c d e^2 := by
  set T := fun w : Ten => su5 K fun a b c d e => w a b c d e*Ψ a b c d e^2
  have a : T w = T fun a b c d e => w b a c d e := (su5a ..).trans (by simp only [T]; congr! 7 with a b c d e; /-> a b c d e : ℕ  ⊢ Ψ b a c d e ^ 2 = Ψ a b c d e ^ 2 -/ rw [h.a, neg_sq])
  have b : (T fun a b c d e => w b a c d e) = T fun a b c d e => w c a b d e := (su5b ..).trans (by simp only [T]; congr! 7 with a b c d e; /-> a b c d e : ℕ  ⊢ Ψ a c b d e ^ 2 = Ψ a b c d e ^ 2 -/ rw [h.b, neg_sq])
  have c : (T fun a b c d e => w c a b d e) = T fun a b c d e => w d a b c e := (su5c ..).trans (by simp only [T]; congr! 7 with a b c d e; /-> a b c d e : ℕ  ⊢ Ψ a b d c e ^ 2 = Ψ a b c d e ^ 2 -/ rw [h.c, neg_sq])
  have d : (T fun a b c d e => w d a b c e) = T fun a b c d e => w e a b c d := (su5d ..).trans (by simp only [T]; congr! 7 with a b c d e; /-> a b c d e : ℕ  ⊢ Ψ a b c e d ^ 2 = Ψ a b c d e ^ 2 -/ rw [h.d, neg_sq])
  simp only [T, su5, add_mul, sum_add_distrib] at *; linarith
lemma spl4 {K} (h : 4 ≤ K) (f : ℕ → ℝ) : ∑ i ∈ range K, f i = f 0+f 1+f 2+f 3+∑ i ∈ Ico 4 K, f i := by
  rw [← sum_range_add_sum_Ico f h]; /-> ⊢ ∑ k ∈ range 4, f k + ∑ k ∈ Ico 4 K, f k = f 0 + f 1 + f 2 + f 3 + ∑ i ∈ Ico 4 K, f i -/ simp [sum_range_succ]
structure Sy4 (g : ℕ → ℕ → Mx) : Prop where
  a : ∀ a b c d, g a b c d = g b a c d
  b : ∀ a b c d, g a b c d = g a c b d
  c : ∀ a b c d, g a b c d = g a b d c
  z : ∀ a c d, g a a c d = 0
lemma Sy4.dec {g} (h : Sy4 g) {K} (l : 4 ≤ K) : su4 K g = 24*g 0 1 2 3+24*∑ q ∈ Ico 4 K, (g q 0 1 2+g q 0 1 3+g q 0 2 3+g q 1 2 3)+12*∑ q ∈ Ico 4 K, ∑ e ∈ Ico 4 K, (g q e 0 1+g q e 2 3)+∑ q ∈ Ico 4 K, ∑ e ∈ Ico 4 K, (12*(g q e 0 2+g q e 0 3+g q e 1 2+g q e 1 3)+∑ f ∈ Ico 4 K, (4*(g q e f 0+g q e f 1+g q e f 2+g q e f 3)+∑ r ∈ Ico 4 K, g q e f r)) := by
  have z2 (a c d) : g c a a d = 0 := by rw [h.a, h.b, h.z]
  have z3 (a c d) : g c d a a = 0 := by rw [h.b, h.c, z2]
  simp only [su4, spl4 l, sum_add_distrib, ← mul_sum]
  simp (maxSteps := 1000000) only [h.a, h.b, h.c, h.z, z2, z3, sum_const_zero, add_zero, zero_add]; ring
lemma Sy4.ge {g} (h : Sy4 g) {K} (l : 4 ≤ K) (p : ∀ a b c d, 0 ≤ g a b c d) : 24*g 0 1 2 3 ≤ su4 K g := by
  rw [h.dec l, add_assoc, add_assoc, le_add_iff_nonneg_right]
  --> ⊢ 0 ≤ 24 * ∑ q ∈ Ico 4 K, (g q 0 1 2 + g q 0 1 3 + g q 0 2 3 + g q 1 2 3) + (12 * ∑ q ∈ Ico 4 K, ∑ e ∈ Ico 4 K, (g q e 0 1 + g q e 2 3) + ∑ q ∈ Ico 4 K, ∑ e ∈ Ico 4 K, (12 * (g q e 0 2 + g q e 0 3 + g q e 1 2 + g q e 1 3) + ∑ f ∈ Ico 4 K, (4 * (g q e f 0 + g q e f 1 + g q e f 2 + g q e f 3) + ∑ r ∈ Ico 4 K, g q e f r)))
  obtain ⟨G, rfl⟩ : ∃ G : ℕ → ℕ → Mx, g = fun a b c d => |G a b c d| := ⟨g, by simp [abs_of_nonneg, p]⟩
  positivity
lemma dec3 (g : ℕ → Mx) (a : ∀ a b c, g a b c = g b a c) (b : ∀ a b c, g a b c = g a c b) (z : ∀ a c, g a a c = 0) {K} (l : 4 ≤ K) : su3 K g = 6*(g 0 1 2+g 0 1 3+g 0 2 3+g 1 2 3)+6*∑ e ∈ Ico 4 K, (g e 0 1+g e 2 3)+∑ e ∈ Ico 4 K, (6*(g e 0 2+g e 0 3+g e 1 2+g e 1 3)+∑ f ∈ Ico 4 K, (3*(g e f 0+g e f 1+g e f 2+g e f 3)+∑ r ∈ Ico 4 K, g e f r)) := by
  have z2 (x c) : g c x x = 0 := by rw [a, b, z]
  simp only [su3, spl4 l, sum_add_distrib, ← mul_sum]
  simp only [a, b, z, z2, sum_const_zero]; ring
def cls (a : ℕ) : ℕ := if a < 4 then 2^a else 0
lemma A5.sy {Ψ} (h : A5 Ψ) (Q : ℕ → (ℕ → ℝ) → ℝ) (n : ∀ b (v : ℕ → ℝ), Q b (fun p => -v p) = Q b v) (z : ∀ b, Q b (fun _ => 0) = 0) : Sy4 fun b c d e => Q (cls b+cls c+cls d+cls e) (Ψ · b c d e) := by
  refine ⟨fun a b c d => ?_, fun a b c d => ?_, fun a b c d => ?_, fun a c d => ?_⟩
  --> a b c d : ℕ
  --> ⊢ (Q (cls a + cls b + cls c + cls d) fun x => Ψ x a b c d) = Q (cls b + cls a + cls c + cls d) fun x => Ψ x b a c d
  · simp only [h.b a b, n]; congr 1; /-> ⊢ cls a + cls b + cls c + cls d = cls b + cls a + cls c + cls d -/ omega
  --> a b c d : ℕ
  --> ⊢ (Q (cls a + cls b + cls c + cls d) fun x => Ψ x a b c d) = Q (cls a + cls c + cls b + cls d) fun x => Ψ x a c b d
  · simp only [h.c b c, n]; congr 1; /-> ⊢ cls a + cls b + cls c + cls d = cls a + cls c + cls b + cls d -/ omega
  --> a b c d : ℕ
  --> ⊢ (Q (cls a + cls b + cls c + cls d) fun x => Ψ x a b c d) = Q (cls a + cls b + cls d + cls c) fun x => Ψ x a b d c
  · simp only [h.d c d, n]; congr 1; /-> ⊢ cls a + cls b + cls c + cls d = cls a + cls b + cls d + cls c -/ omega
  --> a c d : ℕ  ⊢ (Q (cls a + cls a + cls c + cls d) fun x => Ψ x a a c d) = 0
  · simp only [fun p => @A5.z _ h p a a c d (by simp), z]
lemma lsum {V} [AddCommMonoid V] {l : List ℕ} (h : l.Nodup) (G : ℕ → V) : (l.map fun x => if x < 4 then G x else 0).sum = ∑ i ∈ range 4, if i ∈ l then G i else 0 := by
  rw [← List.sum_toFinset _ h, ← sum_filter, ← sum_filter]; congr 1; ext; /-> a✝ : ℕ  ⊢ a✝ ∈ {a ∈ l.toFinset | a < 4} ↔ a✝ ∈ {a ∈ range 4 | a ∈ l} -/ simp [and_comm]
lemma comb {l : List ℕ} (h : l.Nodup) {O} (e : O = (l.map cls).sum) : O < 16 ∧ (∀ i < 4, bit O i = 1 ↔ i ∈ l) ∧ ∀ G : ℕ → ℕ → ℝ, ∑ i ∈ range 4, (if bit O i = 1 then G (O-2^i) i else 0) = (l.map fun x => if x < 4 then G (O-cls x) x else 0).sum := by
  have : O < 16 ∧ ∀ i < 4, bit O i = 1 ↔ i ∈ l := by
    rw [e.trans (lsum h _)]; simp only [sum_range_succ, Nat.forall_lt_succ_right]
    by_cases a : 0 ∈ l <;> by_cases b : 1 ∈ l <;> by_cases c : 2 ∈ l <;> by_cases d : 3 ∈ l <;> simp [a, b, c, d, bit]
  refine ⟨this.1, this.2, fun G => ?_⟩
  --> G : ℕ → ℕ → ℝ
  rw [lsum h]; /-> ⊢ … = ∑ i ∈ range 4, if i ∈ l then G (O - cls i) i else 0 -/ exact scg fun i hi => by simp only [this.2 i hi, cls, hi, if_true]
lemma Fr.N4 {n φ} (h : Fr n φ) : 10 ≤ N ∧ N ≤ 2*n := by have := h.le; have := h.F.1.1; rw [N2]; /-> this✝ : M ≤ n;  this : 5 ≤ M  ⊢ 10 ≤ 2 * M ∧ 2 * M ≤ 2 * n -/ omega
lemma tp_neg (K b i) (v : ℕ → ℝ) : tp K b i (fun p => -v p) = tp K b i v := by simp [tp, qf, ou]
lemma tp_0 (K b i) : tp K b i (fun _ => 0) = 0 := by simp [tp, qf, ou]
lemma spc_neg (K φ b) (f : Mx) : spc K φ b (fun p q => -f p q) = spc K φ b f := by
  have (p q : ℕ) : msk (fun p q => -f p q) p q = -msk f p q := by unfold msk; /-> ⊢ (if 4 ≤ p ∧ 4 ≤ q then (fun p q => -f p q) p q else 0) = -if 4 ≤ p ∧ 4 ≤ q then f p q else 0 -/ split_ifs <;> simp
  simp [spc, zt, dt, this]
lemma spc_0 (K φ b) : spc K φ b (fun _ _ => 0) = 0 := by simp [spc, zt]
lemma Fr.QO_le {n φ} (h : Fr n φ) (O v) : QO n φ O v+∑ a ∈ range (2*n), ee O (if a < 4 then a else 4)*v a^2 ≤ qf (2*n) (sO hb φ) v v+∑ i ∈ range 4, if bit O i = 1 then tp (2*n) (O-2^i) i v else 0 := by
  have a := h.one (two2 O) v
  --> a : qf N (spn (sy (two O))) v v + c0 (two O) * ou (2 * n) v v + tt (two O) * ((To n φ) v) v ≤ qf (2 * n) (sO hb φ) v v
  have b : ∑ a ∈ Ico N (2*n), ee O (if a < 4 then a else 4)*v a^2 = ee O 4*ou (2*n) v v := by
    rw [ou, mul_sum]; refine sum_congr rfl fun a ha => ?_
    --> a : ℕ;  ha : a ∈ Ico N (2 * n)  ⊢ ee O (if a < 4 then a else 4) * v a ^ 2 = ee O 4 * (v a * v a)
    rw [if_neg (by have := h.N4; have := mem_Ico.1 ha; omega), sq]
  have c : qf N (fun p q => dl p q*ee O (if p < 4 then p else 4)) v v = ∑ a ∈ range N, ee O (if a < 4 then a else 4)*v a^2 := scg fun a ha => by simp [dl, ha]; /-> a : ℕ;  ha : a < N  ⊢ v a * ee O (if a < 4 then a else 4) * v a = ee O (if a < 4 then a else 4) * v a ^ 2 -/ ring
  have d : qf N (tO O) v v = qf N (spn (sy (two O))) v v+∑ i ∈ range 4, qf N (fun p q => if bit O i = 1 then tm (O-2^i) i p q else 0) v v-qf N (fun p q => dl p q*ee O (if p < 4 then p else 4)) v v := by
    simp only [qf, tO, spn, sum_range_succ, sum_range_zero, zero_add, mul_add, add_mul, mul_sub, sub_mul, sum_add_distrib, sum_sub_distrib]
  have e (i) : (if bit O i = 1 then tp (2*n) (O-2^i) i v else 0) = qf N (fun p q => if bit O i = 1 then tm (O-2^i) i p q else 0) v v-(if bit O i = 1 then two (O-2^i)*kap0 else 0)*ou (2*n) v v := by split_ifs <;> simp [tp, qf]
  rw [← sum_range_add_sum_Ico _ h.N4.2, b, QO, d, c, dO]; simp only [e, sum_sub_distrib, ← sum_mul]; linarith
lemma Fr.m1 {n φ} (h : Fr n φ) {Ψ} (A : A5 Ψ) : su4 (2*n) (fun b c d e => QO n φ (cls b+cls c+cls d+cls e) (Ψ · b c d e))+4*su3 (2*n) (fun c d e => spc (2*n) φ (cls c+cls d+cls e) (Ψ · · c d e))+Es*su5 (2*n) (fun a b c d e => Ψ a b c d e^2)/5 ≤ su4 (2*n) (fun b c d e => qf (2*n) (sO hb φ) (Ψ · b c d e) (Ψ · b c d e))+2*su3 (2*n) fun c d e => Wf (2*n) φ 0 (Ψ · · c d e) (Ψ · · c d e) := by
  let w : Ten := fun a b c d e => ee (cls b+cls c+cls d+cls e) (if a < 4 then a else 4)
  let t := fun b c d e => if b < 4 then tp (2*n) (cls c+cls d+cls e) b (Ψ · b c d e) else 0
  have h1 : Es*su5 (2*n) (fun a b c d e => Ψ a b c d e^2) ≤ 5*su5 (2*n) fun a b c d e => w a b c d e*Ψ a b c d e^2 := by
    rw [← A.sym]; simp only [su5, mul_sum]; refine sle fun a => sle fun b => sle fun c => sle fun d => sle fun e => ?_
    --> a b c d e : ℕ
    --> ⊢ Es * Ψ a b c d e ^ 2 ≤ (w a b c d e + w b a c d e + w c a b d e + w d a b c e + w e a b c d) * Ψ a b c d e ^ 2
    by_cases z : Ψ a b c d e = 0; /-> z : Ψ a b c d e = 0 -/ simp [z]
    --> z : ¬Ψ a b c d e = 0
    obtain ⟨O, o⟩ : ∃ O, O = cls a+cls b+cls c+cls d+cls e := ⟨_, rfl⟩
    obtain ⟨l, -, s⟩ := comb (A.nd z) (O := O) (by simp; /-> ⊢ O = cls a + (cls b + (cls c + (cls d + cls e))) -/ omega)
    --> l : O < 16
    --> s : ∀ (G : ℕ → ℕ → ℝ), (∑ i ∈ range 4, if bit O i = 1 then G (O - 2 ^ i) i else 0) = (List.map (fun x => if x < 4 then G (O - cls x) x else 0) [a, b, c, d, e]).sum
    have f := h.F.2.2.2.2.2.2.2.2.2.2.2.2.1 O l
    --> f : Es ≤ ee O 4 + ∑ i ∈ range 4, if bit O i = 1 then ee (O - 2 ^ i) i else ee O 4
    have s := s fun b i => ee b i-ee O 4
    --> s : (∑ i ∈ range 4, if bit O i = 1 then ee (O - 2 ^ i) i - ee O 4 else 0) = (List.map (fun x => if x < 4 then ee (O - cls x) x - ee O 4 else 0) [a, b, c, d, e]).sum
    have k (a b c d e) (o : O = cls a+cls b+cls c+cls d+cls e) : w a b c d e = ee O 4+if a < 4 then ee (O-cls a) a-ee O 4 else 0 := by
      simp only [w]; rw [show cls b+cls c+cls d+cls e = O-cls a by omega]; /-> ⊢ ee (O - cls a) (if a < 4 then a else 4) = ee O 4 + if a < 4 then ee (O - cls a) a - ee O 4 else 0 -/ split_ifs with x <;> simp [cls, x]
    have j (i) : (if bit O i = 1 then ee (O-2^i) i else ee O 4) = (if bit O i = 1 then ee (O-2^i) i-ee O 4 else 0)+ee O 4 := by split_ifs <;> simp
    simp [j, sum_add_distrib, s] at f
    --> f : Es ≤ ee O 4 + ((if a < 4 then ee (O - cls a) a - ee O 4 else 0) + ((if b < 4 then ee (O - cls b) b - ee O 4 else 0) + ((if c < 4 then ee (O - cls c) c - ee O 4 else 0) + ((if d < 4 then ee (O - cls d) d - ee O 4 else 0) + if e < 4 then ee (O - cls e) e - ee O 4 else 0))) + 4 * ee O 4)
    refine mul_le_mul_of_nonneg_right ?_ (sq_nonneg _)
    --> ⊢ Es ≤ w a b c d e + w b a c d e + w c a b d e + w d a b c e + w e a b c d
    rw [k, k, k, k, k]; linarith; /-> ⊢ O = cls e + cls a + cls b + cls c + cls d -/ all_goals omega
  have h2 : su4 (2*n) (fun b c d e => QO n φ (cls b+cls c+cls d+cls e) (Ψ · b c d e))+su5 (2*n) (fun a b c d e => w a b c d e*Ψ a b c d e^2) ≤ su4 (2*n) (fun b c d e => qf (2*n) (sO hb φ) (Ψ · b c d e) (Ψ · b c d e))+(su4 (2*n) t+(su4 (2*n) (fun b c d e => t c b d e)+(su4 (2*n) (fun b c d e => t d b c e)+su4 (2*n) fun b c d e => t e b c d))) := by
    simp only [su54, su4, ← sum_add_distrib]; refine sle fun b => sle fun c => sle fun d => sle fun e => ?_
    --> b c d e : ℕ
    --> ⊢ (QO n φ (cls b + cls c + cls d + cls e) fun x => Ψ x b c d e) + ∑ a ∈ range (2 * n), w a b c d e * Ψ a b c d e ^ 2 ≤ (qf (2 * n) (sO hb φ) (fun x => Ψ x b c d e) fun x => Ψ x b c d e) + (t b c d e + (t c b d e + (t d b c e + t e b c d)))
    refine (h.QO_le _ _).trans_eq ?_; congr 1
    --> ⊢ (∑ i ∈ range 4, if bit (cls b + cls c + cls d + cls e) i = 1 then tp (2 * n) (cls b + cls c + cls d + cls e - 2 ^ i) i fun x => Ψ x b c d e else 0) = t b c d e + …
    by_cases z : [b,c,d,e].Nodup
    --> z : [b, c, d, e].Nodup
    · rw [(comb z (by simp; omega)).2.2 fun o i => tp (2*n) o i (Ψ · b c d e)]
      --> ⊢ (List.map (fun x => if x < 4 then tp (2 * n) (cls b + cls c + cls d + cls e - cls x) x fun x => Ψ x b c d e else 0) [b, c, d, e]).sum = …
      simp only [t, List.map, List.sum_cons, List.sum_nil, add_zero, A.b b c, A.b b d, A.b b e, A.c c d, A.c c e, A.d d e, tp_neg]
      congr 4 <;> first | omega | (congr 1; omega)
    --> z : ¬[b, c, d, e].Nodup
    · have z (a) := @A5.z _ A a b c d e fun x => z x.of_cons
      --> z : ∀ (a : ℕ), Ψ a b c d e = 0
      simp [t, A.b b c, A.b b d, A.b b e, A.c c d, A.c c e, A.d d e, z, tp_0]
  have h3 : su4 (2*n) t+su3 (2*n) (fun c d e => spc (2*n) φ (cls c+cls d+cls e) (Ψ · · c d e)) ≤ (su3 (2*n) fun c d e => Wf (2*n) φ 0 (Ψ · · c d e) (Ψ · · c d e))/2 := by
    simp only [su43, su3, sum_div, ← sum_add_distrib]; refine sle fun c => sle fun d => sle fun e => ?_
    --> c d e : ℕ
    --> ⊢ (∑ a ∈ range (2 * n), t a c d e + …) ≤ (Wf (2 * n) φ 0 (fun x1 x2 => Ψ x1 x2 c d e) fun x1 x2 => Ψ x1 x2 c d e) / 2
    simp only [t]; rw [sum_lt (by have := h.N4; /-> this : 10 ≤ N ∧ N ≤ 2 * n  ⊢ 4 ≤ 2 * n -/ omega)]
    --> ⊢ ((∑ i ∈ range 4, tp (2 * n) (cls c + cls d + cls e) i fun x => Ψ x i c d e) + …) ≤ …
    by_cases z : [c,d,e].Nodup
    --> z : [c, d, e].Nodup
    · obtain ⟨l, m, -⟩ := comb z (O := cls c+cls d+cls e) (by simp; /-> ⊢ cls c + cls d + cls e = cls c + (cls d + cls e) -/ omega)
      --> l : cls c + cls d + cls e < 16;  m : ∀ i < 4, bit (cls c + cls d + cls e) i = 1 ↔ i ∈ [c, d, e]
      have k (c) : cls c = 0 ∨ cls c = 1 ∨ cls c = 2 ∨ cls c = 4 ∨ cls c = 8 := by
        unfold cls; split_ifs; interval_cases c <;> simp; /-> h✝ : ¬c < 4  ⊢ 0 = 0 ∨ False ∨ False ∨ False ∨ False -/ simp
      refine h.pair (f := (Ψ · · c d e)) (by have := k c; have := k d; have := k e; omega) (fun p q => A.a ..) fun i hi x p => A.z fun y => ?_
      --> i : ℕ;  hi : i < 4;  x : bit (cls c + cls d + cls e) i = 1;  p : ℕ;  y : [p, i, c, d, e].Nodup
      --> ⊢ False
      exact (List.nodup_cons.1 y.of_cons).1 ((m i hi).1 x)
    --> z : ¬[c, d, e].Nodup
    · have z (a b) := @A5.z _ A a b c d e fun x => z x.of_cons.of_cons
      --> z : ∀ (a b : ℕ), Ψ a b c d e = 0
      simp [z, tp_0, spc_0, Wf, dt]
  linarith [su4a (2*n) t, su4b (2*n) fun b c d e => t c b d e, su4c (2*n) fun b c d e => t d b c e]
def xx (Ψ : Ten) (i : ℕ) : ℝ := Ψ (4+2*i) 0 1 2 3
lemma qf_lt {m n} (h : m ≤ n) (A : Mx) (v) : qf n (fun i j => if i < m ∧ j < m then A i j else 0) v v = qf m A v v := by
  simp only [qf, ite_and, mul_ite, ite_mul, mul_zero, zero_mul, sum_ite_irrel, sum_const_zero, sum_lt h]
lemma Fr.m2 {n φ} (h : Fr n φ) {Ψ} (A : A5 Ψ) (S : Sz Ψ) : 24*qf NX Lx (xx Ψ) (xx Ψ) ≤ su4 (2*n) (fun b c d e => QO n φ (cls b+cls c+cls d+cls e) (Ψ · b c d e))+4*su3 (2*n) (fun c d e => spc (2*n) φ (cls c+cls d+cls e) (Ψ · · c d e)) := by
  have l : 4 ≤ 2*n := by have := h.N4; /-> this : 10 ≤ N ∧ N ≤ 2 * n -/ omega
  rw [(A.sy (QO n φ) (fun b v => by rw [QO, QO, show (fun p => -v p) = -v from rfl]; simp [qf, ou]) (QO_0 n φ)).dec l, dec3 _ (fun a b c => by simp only [A.c a b, spc_neg]; congr 1; omega) (fun a b c => by simp only [A.d b c, spc_neg]; congr 1; omega) (fun a c => by simp only [fun p q => @A5.z _ A p q a a c (by simp), spc_0]) l]
  have c (q) (h : q ∈ Ico 4 (2*n)) : cls q = 0 := if_neg (by have := mem_Ico.1 h; /-> q : ℕ;  h : q ∈ Ico 4 (2 * n);  this : 4 ≤ q ∧ q < 2 * n  ⊢ ¬q < 4 -/ omega)
  have s0 (b f) (h : nk b = 0) : spc (2*n) φ b f = 0 := by simp [spc, h]
  simp (config := {contextual := true}) only [c, show cls 0 = 1 from rfl, show cls 1 = 2 from rfl, show cls 2 = 4 from rfl, show cls 3 = 8 from rfl, Nat.reduceAdd]
  simp only [s0 0 _ rfl, s0 1 _ rfl, s0 2 _ rfl, s0 4 _ rfl, s0 8 _ rfl, s0 5 _ rfl, s0 9 _ rfl, s0 6 _ rfl, s0 10 _ rfl, add_zero, mul_zero, sum_const_zero]
  rw [add_right_comm]; refine le_add_of_le_of_nonneg ?_ ?_; swap
  · repeat' first | (with_reducible refine snn fun _ => ?_) | (with_reducible refine add_nonneg ?_ ?_) | (with_reducible refine mul_nonneg (by norm_num) ?_)
    --> ⊢ 0 ≤ QO n φ 5 fun x => Ψ x x✝¹ x✝ 0 2
    all_goals exact h.QO_nn (by norm_num) _ fun i hi => by interval_cases i <;> first | (intro x; exact absurd x (by decide)) | exact fun _ => A.z (by simp)
  set x := (Ψ · 0 1 2 3) with hx
  have x0 : ∀ i < 4, x i = 0 := fun i hi => A.z (by interval_cases i <;> simp)
  have o (b c d e) (hb : b < 15) (t : two b = 0) (z : ∀ i < 4, bit b i = 1 → i ∈ [c,d,e]) (s : ℝ) (s2 : s*s = 1) (y : ∀ k, Ψ (yn b k) (yi b) c d e = s*xx Ψ k) : 0 ≤ ∑ q ∈ Ico 4 (2*n), QO n φ b (Ψ · q c d e)+spc (2*n) φ b (Ψ · · c d e)+qf (nk b) (Ga1 b) (xx Ψ) (xx Ψ) := by
    refine (h.hole1 hb t (f := (Ψ · · c d e)) (fun p q => A.a ..) fun i hi x q => A.z fun y => (List.nodup_cons.1 y).1 (.tail _ (z i hi x))).trans_eq ?_
    --> ⊢ … + qf (nk b) (Ga1 b) (zt b fun x1 x2 => Ψ x1 x2 c d e) (zt b fun x1 x2 => Ψ x1 x2 c d e) = ((∑ q ∈ Ico 4 (2 * n), QO n φ b fun x => Ψ x q c d e) + spc (2 * n) φ b fun x1 x2 => Ψ x1 x2 c d e) + qf (nk b) (Ga1 b) (xx Ψ) (xx Ψ)
    congr 1; refine scg fun i _ => scg fun j _ => ?_
    --> i : ℕ;  x✝¹ : i < nk b;  j : ℕ;  x✝ : j < nk b
    --> ⊢ zt b (fun x1 x2 => Ψ x1 x2 c d e) i * Ga1 b i j * zt b (fun x1 x2 => Ψ x1 x2 c d e) j = xx Ψ i * Ga1 b i j * xx Ψ j
    simp only [zt, y]; /-> ⊢ s * xx Ψ i * Ga1 b i j * (s * xx Ψ j) = xx Ψ i * Ga1 b i j * xx Ψ j -/ linear_combination xx Ψ i*Ga1 b i j*xx Ψ j*s2
  have o1 := o 7 0 1 2 (by decide) rfl (by decide) (-1) (by simp) fun k => by simp [yn, yi, xx, A.b 0 3, A.c 1 3, A.d 2 3]
  --> o1 : 0 ≤ ((∑ q ∈ Ico 4 (2 * n), QO n φ 7 fun x => Ψ x q 0 1 2) + spc (2 * n) φ 7 fun x1 x2 => Ψ x1 x2 0 1 2) + qf (nk 7) (Ga1 7) (xx Ψ) (xx Ψ)
  --> ⊢ (long)
  have o2 := o 11 0 1 3 (by decide) rfl (by decide) 1 (by simp) fun k => by simp [yn, yi, xx, A.b 0 2, A.c 1 2]
  --> o2 : 0 ≤ ((∑ q ∈ Ico 4 (2 * n), QO n φ 11 fun x => Ψ x q 0 1 3) + spc (2 * n) φ 11 fun x1 x2 => Ψ x1 x2 0 1 3) + qf (nk 11) (Ga1 11) (xx Ψ) (xx Ψ)
  --> ⊢ (long)
  have o3 := o 13 0 2 3 (by decide) rfl (by decide) (-1) (by simp) fun k => by simp [yn, yi, xx, A.b 0 1]
  --> o3 : 0 ≤ ((∑ q ∈ Ico 4 (2 * n), QO n φ 13 fun x => Ψ x q 0 2 3) + spc (2 * n) φ 13 fun x1 x2 => Ψ x1 x2 0 2 3) + qf (nk 13) (Ga1 13) (xx Ψ) (xx Ψ)
  --> ⊢ (long)
  have o4 := o 14 1 2 3 (by decide) rfl (by decide) 1 (by simp) fun k => by simp [yn, yi, xx]
  --> o4 : 0 ≤ ((∑ q ∈ Ico 4 (2 * n), QO n φ 14 fun x => Ψ x q 1 2 3) + spc (2 * n) φ 14 fun x1 x2 => Ψ x1 x2 1 2 3) + qf (nk 14) (Ga1 14) (xx Ψ) (xx Ψ)
  --> ⊢ (long)
  rw [show nk 7 = NV from rfl] at o1; rw [show nk 11 = NV from rfl] at o2; rw [show nk 13 = NV from rfl] at o3; rw [show nk 14 = NV from rfl] at o4
  --> o1 : 0 ≤ … + qf NV (Ga1 7) (xx Ψ) (xx Ψ);  o2 : 0 ≤ … + qf NV (Ga1 11) (xx Ψ) (xx Ψ)
  --> o3 : 0 ≤ … + qf NV (Ga1 13) (xx Ψ) (xx Ψ);  o4 : 0 ≤ … + qf NV (Ga1 14) (xx Ψ) (xx Ψ)  ⊢ (long)
  have t (b c d) (hb : b < 15) (t : two b = 1) (k : nk b = 1) (z : ∀ i < 4, bit b i = 1 → i ∈ [c,d]) (y : ∀ e, Ψ (yn b 0) (yi b) e c d = x e) : 0 ≤ (∑ q ∈ Ico 4 (2*n), ∑ e ∈ Ico 4 (2*n), QO n φ b (Ψ · q e c d))/2+∑ e ∈ Ico 4 (2*n), spc (2*n) φ b (Ψ · · e c d)+qf N (Ga2 b) x x+(Ga0 b+un b/2/dO b)*ou (2*n) x x := by
    simp only [spc, k, sum_range_one, zt, y]
    --> ⊢ 0 ≤ … + ∑ e ∈ Ico 4 (2 * n), x e * dt (2 * n) (Sol.yF φ b 0) (msk fun x1 x2 => Ψ x1 x2 e c d) + qf N (Ga2 b) x x + …
    exact h.hole2 hb t (Ψ · · · c d) (fun _ _ _ => A.a ..) (fun _ _ _ => A.b ..) (fun i hi x q e => A.z fun y => (List.nodup_cons.1 y).1 (.tail _ (.tail _ (z i hi x)))) x x0
  have t1 := t 3 0 1 (by decide) rfl rfl (by decide) fun e => by simp [yn, yi, x, A.b e 3, A.a e 2, A.c 0 3, A.d 1 3, A.b 0 2, A.c 1 2]
  --> t1 : 0 ≤ ((∑ q ∈ Ico 4 (2 * n), ∑ e ∈ Ico 4 (2 * n), QO n φ 3 fun x => Ψ x q e 0 1) / 2 + ∑ e ∈ Ico 4 (2 * n), spc (2 * n) φ 3 fun x1 x2 => Ψ x1 x2 e 0 1) + qf N (Ga2 3) x x + (Ga0 3 + un 3 / 2 / dO 3) * ou (2 * n) x x
  --> ⊢ (long)
  have t2 := t 12 2 3 (by decide) rfl rfl (by decide) fun e => by simp [yn, yi, x, A.b e 1, A.a e 0]
  --> t2 : 0 ≤ ((∑ q ∈ Ico 4 (2 * n), ∑ e ∈ Ico 4 (2 * n), QO n φ 12 fun x => Ψ x q e 2 3) / 2 + ∑ e ∈ Ico 4 (2 * n), spc (2 * n) φ 12 fun x1 x2 => Ψ x1 x2 e 2 3) + qf N (Ga2 12) x x + (Ga0 12 + un 12 / 2 / dO 12) * ou (2 * n) x x
  --> ⊢ (long)
  obtain ⟨-, -, v1, v2, -⟩ := h.F.2.2.2.2.2.2.2.2.2.1
  --> v1 : NV + 2 ≤ M;  v2 : NX + 2 ≤ M  ⊢ (long)
  obtain ⟨f1, f2⟩ := h.F.2.2.2.2.2.2.2.2.2.2.2.2.2.1
  --> f1 : psd (M - 2) fun i j => FM i j;  f2 : Ga0 3 + un 3 / 2 / dO 3 + Ga0 12 + un 12 / 2 / dO 12 ≤ dO 15
  --> ⊢ (long)
  have r (g : ℕ → ℝ) (z : ∀ p, x p = 0 → g p = 0) : ∑ p ∈ range N, g p = ∑ i ∈ range (M-2), g (4+2*i) := by
    rw [N2, sum2, ← sum_range_add_sum_Ico _ (show 2 ≤ M by omega), sum_Ico_eq_sum_range]
    --> ⊢ ∑ k ∈ range 2, (g (2 * k) + g (2 * k + 1)) + ∑ k ∈ range (M - 2), (g (2 * (2 + k)) + g (2 * (2 + k) + 1)) = ∑ i ∈ range (M - 2), g (4 + 2 * i)
    simp only [fun a => z (2*a+1) (S _ _ _ _ _ (by omega))]
    --> ⊢ ∑ x ∈ range 2, (g (2 * x) + 0) + ∑ x ∈ range (M - 2), (g (2 * (2 + x)) + 0) = ∑ i ∈ range (M - 2), g (4 + 2 * i)
    simp [sum_range_succ, z 0 (x0 0 (by decide)), z 2 (x0 2 (by decide)), mul_add]
  have q (B) : qf N B x x = qf (M-2) (fun i j => B (4+2*i) (4+2*j)) (xx Ψ) (xx Ψ) :=
    (r _ fun p z => by simp [z]).trans (scg fun i _ => r _ fun p z => by simp [z])
  have f : 0 ≤ qf N (tO 15) x x-qf N (Ga2 3) x x-qf N (Ga2 12) x x-qf NV Gs1 (xx Ψ) (xx Ψ)-qf NX Lx (xx Ψ) (xx Ψ) := by
    rw [q, q, q, ← qf_lt (show NV ≤ M-2 by omega), ← qf_lt (show NX ≤ M-2 by omega)]
    --> ⊢ 0 ≤ qf (M - 2) (fun i j => tO 15 (4 + 2 * i) (4 + 2 * j)) (xx Ψ) (xx Ψ) - qf (M - 2) (fun i j => Ga2 3 (4 + 2 * i) (4 + 2 * j)) (xx Ψ) (xx Ψ) - qf (M - 2) (fun i j => Ga2 12 (4 + 2 * i) (4 + 2 * j)) (xx Ψ) (xx Ψ) - qf (M - 2) (fun i j => if i < NV ∧ j < NV then Gs1 i j else 0) (xx Ψ) (xx Ψ) - qf (M - 2) (fun i j => if i < NX ∧ j < NX then Lx i j else 0) (xx Ψ) (xx Ψ)
    simpa only [qf, FM, mul_sub, sub_mul, sum_sub_distrib] using f1 (xx Ψ)
  have g (v) : qf NV Gs1 v v = qf NV (Ga1 7) v v+qf NV (Ga1 11) v v+qf NV (Ga1 13) v v+qf NV (Ga1 14) v v := by simp only [qf, Gs1, mul_add, add_mul, sum_add_distrib]
  have := mul_le_mul_of_nonneg_right f2 (show 0 ≤ ou (2*n) x x from snn fun _ => mul_self_nonneg _)
  --> this : (Ga0 3 + un 3 / 2 / dO 3 + Ga0 12 + un 12 / 2 / dO 12) * ou (2 * n) x x ≤ dO 15 * ou (2 * n) x x
  --> ⊢ (long)
  have := mul_nonneg (tt_nn h.F 15) (To_nn n φ x)
  --> this : 0 ≤ tt (two 15) * ((To n φ) x) x  ⊢ (long)
  rw [g] at f; simp only [sum_add_distrib]; rw [QO]; /-> f : 0 ≤ … - (qf NV (Ga1 7) (xx Ψ) (xx Ψ) + qf NV (Ga1 11) (xx Ψ) (xx Ψ) + qf NV (Ga1 13) (xx Ψ) (xx Ψ) + qf NV (Ga1 14) (xx Ψ) (xx Ψ)) - qf NX Lx (xx Ψ) (xx Ψ)  ⊢ (long) -/ linarith

end
section
-- Many
def ob (w : ℕ) : BF := if w = 0 then (1/20:ℝ)•Sb else if w = 1 then (1/4:ℝ)•Vb else (1/4:ℝ)•(Tb-Nb)
def Op (w : ℕ) (φ : ℕ → 𝒟) (p q r s : ℕ) : ℝ := sO (ob w) φ p r*dl q s+dl p r*sO (ob w) φ q s+dl w 2*Is φ 0 p q r s
lemma Op_sw (w φ p q r s) : Op w φ p q r s = Op w φ q p s r := by rw [Op, Op, Is_sw]; /-> ⊢ sO (ob w) φ p r * dl q s + dl p r * sO (ob w) φ q s + dl w 2 * Is φ 0 q p s r = sO (ob w) φ q s * dl p r + dl q s * sO (ob w) φ p r + dl w 2 * Is φ 0 q p s r -/ ring
def Th (K w : ℕ) (φ : ℕ → 𝒟) (Ψ : Ten) : Ten := fun p q c d e => dt K (Ψ · · c d e) (Op w φ p q)
def d5 (K : ℕ) (Ψ Θ : Ten) : ℝ := su5 K fun a b c d e => Ψ a b c d e*Θ a b c d e
def Bt (K w : ℕ) (φ : ℕ → 𝒟) (Ψ Φ : Ten) : ℝ := d5 K Ψ (Th K w φ Φ)/12
def OB (K : ℕ) (φ : ℕ → 𝒟) (Ψ : Ten) : BF →ₗ[ℝ] ℝ where
  toFun B := su4 K fun b c d e => qf K (sO B φ) (Ψ · b c d e) (Ψ · b c d e)
  map_add' A B := by
    --> ⊢ (su4 K fun b c d e => qf K (sO (A + B) φ) (fun x => Ψ x b c d e) fun x => Ψ x b c d e) = (su4 K fun b c d e => qf K (sO A φ) (fun x => Ψ x b c d e) fun x => Ψ x b c d e) + su4 K fun b c d e => qf K (sO B φ) (fun x => Ψ x b c d e) fun x => Ψ x b c d e
    simp only [su4, qf]; merge; (repeat refine scg fun _ _ => ?_); simp only [sO, spn]; bil; split_ifs <;> ring
  map_smul' A B := by
    --> ⊢ (su4 K fun b c d e => qf K (sO (A • B) φ) (fun x => Ψ x b c d e) fun x => Ψ x b c d e) = (RingHom.id ℝ) A • su4 K fun b c d e => qf K (sO B φ) (fun x => Ψ x b c d e) fun x => Ψ x b c d e
    simp only [su4, qf, smul_eq_mul, RingHom.id_apply]; merge; (repeat refine scg fun _ _ => ?_); simp only [sO, spn]; bil; /-> x✝¹⁰ : x✝¹¹ < K;  x✝⁸ : x✝⁹ < K;  x✝⁶ : x✝⁷ < K;  x✝⁴ : x✝⁵ < K;  x✝² : x✝³ < K;  x✝ : x✝¹ < K  ⊢ (Ψ x✝³ x✝¹¹ x✝⁹ x✝⁷ x✝⁵ * if x✝³ % 2 = x✝¹ % 2 then A * (B (φ (x✝³ / 2))) (φ (x✝¹ / 2)) else 0) * Ψ x✝¹ x✝¹¹ x✝⁹ x✝⁷ x✝⁵ = A * ((Ψ x✝³ x✝¹¹ x✝⁹ x✝⁷ x✝⁵ * if x✝³ % 2 = x✝¹ % 2 then (B (φ (x✝³ / 2))) (φ (x✝¹ / 2)) else 0) * Ψ x✝¹ x✝¹¹ x✝⁹ x✝⁷ x✝⁵) -/ split_ifs <;> ring
lemma Bt_eq {Ψ} (A : A5 Ψ) (K w φ) : Bt K w φ Ψ Ψ = OB K φ Ψ (ob w)/6+dl w 2*(su3 K fun c d e => Wf K φ 0 (Ψ · · c d e) (Ψ · · c d e))/12 := by
  let g : Ten := fun a b c d e => Ψ a b c d e*∑ r ∈ range K, Ψ r b c d e*sO (ob w) φ a r
  have h1 : OB K φ Ψ (ob w) = su5 K g := by
    rw [su54]; iterate 5 refine scg fun _ _ => ?_
    --> x✝⁸ : x✝⁹ < K;  x✝⁶ : x✝⁷ < K;  x✝⁴ : x✝⁵ < K;  x✝² : x✝³ < K;  x✝ : x✝¹ < K
    --> ⊢ ∑ j ∈ range K, (fun x => Ψ x x✝⁹ x✝⁷ x✝⁵ x✝³) x✝¹ * sO (ob w) φ x✝¹ j * (fun x => Ψ x x✝⁹ x✝⁷ x✝⁵ x✝³) j = g x✝¹ x✝⁹ x✝⁷ x✝⁵ x✝³
    simp only [g, mul_sum]; /-> ⊢ ∑ x ∈ range K, Ψ x✝¹ x✝⁹ x✝⁷ x✝⁵ x✝³ * sO (ob w) φ x✝¹ x * Ψ x x✝⁹ x✝⁷ x✝⁵ x✝³ = ∑ i ∈ range K, Ψ x✝¹ x✝⁹ x✝⁷ x✝⁵ x✝³ * (Ψ i x✝⁹ x✝⁷ x✝⁵ x✝³ * sO (ob w) φ x✝¹ i) -/ exact scg fun _ _ => by ring
  have h2 : (su3 K fun c d e => Wf K φ 0 (Ψ · · c d e) (Ψ · · c d e)) = su5 K fun a b c d e => Ψ a b c d e*dt K (Ψ · · c d e) (Is φ 0 a b) := by rw [su5a, su54, su43]; /-> ⊢ … = su3 K fun b c d => ∑ a ∈ range K, ∑ a_1 ∈ range K, Ψ a a_1 b c d * dt K (fun x1 x2 => Ψ x1 x2 b c d) (Is φ 0 a a_1) -/ rfl
  have : d5 K Ψ (Th K w φ Ψ) = su5 K g+su5 K (fun a b c d e => g b a c d e)+dl w 2*su3 K fun c d e => Wf K φ 0 (Ψ · · c d e) (Ψ · · c d e) := by
    rw [h2]; simp only [d5, su5]; merge
    --> ⊢ ∑ x ∈ range K, ∑ x_1 ∈ range K, ∑ x_2 ∈ range K, ∑ x_3 ∈ range K, ∑ x_4 ∈ range K, Ψ x x_1 x_2 x_3 x_4 * Th K w φ Ψ x x_1 x_2 x_3 x_4 = ∑ x ∈ range K, ∑ x_1 ∈ range K, ∑ x_2 ∈ range K, ∑ x_3 ∈ range K, ∑ x_4 ∈ range K, (g x x_1 x_2 x_3 x_4 + g x_1 x x_2 x_3 x_4 + dl w 2 * (Ψ x x_1 x_2 x_3 x_4 * dt K (fun x1 x2 => Ψ x1 x2 x_2 x_3 x_4) (Is φ 0 x x_1)))
    refine scg fun a ha => scg fun b hb => scg fun c _ => scg fun d _ => scg fun e _ => ?_
    --> a : ℕ;  ha : a < K;  b : ℕ;  hb : b < K;  c : ℕ;  x✝² : c < K;  d : ℕ;  x✝¹ : d < K;  e : ℕ
    --> x✝ : e < K
    --> ⊢ Ψ a b c d e * Th K w φ Ψ a b c d e = g a b c d e + g b a c d e + dl w 2 * (Ψ a b c d e * dt K (fun x1 x2 => Ψ x1 x2 c d e) (Is φ 0 a b))
    simp only [g, Th, dt, Op, mul_add, sum_add_distrib, mul_left_comm _ (dl w 2), ← mul_sum]
    generalize dl w 2 = t
    --> t : ℝ  ⊢ (long)
    simp [dl, ha, hb, fun r => A.a a r c d e]
  rw [Bt, this, ← su5a K g, h1]; /-> ⊢ (su5 K g + su5 K g + dl w 2 * …) / 12 = su5 K g / 6 + (dl w 2 * su3 K fun c d e => Wf K φ 0 (fun x1 x2 => Ψ x1 x2 c d e) fun x1 x2 => Ψ x1 x2 c d e) / 12 -/ ring
def Pos (b x : ℕ → ℝ) : Prop := 0 ≤ b 0-qf NX (Xm 0) x x ∧ 0 ≤ b 1-qf NX (Xm 1) x x+eps*(b 0-qf NX (Xm 0) x x) ∧ 0 ≤ b 2-qf NX (Xm 2) x x-lam*(b 1-qf NX (Xm 1) x x)-Es*(b 0-qf NX (Xm 0) x x)
lemma qf_half (n) (A : Mx) (x) : qf n (fun i j => (A i j+A j i)/2) x x = qf n A x x := by
  have : qf n (fun i j => A j i) x x = qf n A x x := by rw [qf, sum_comm]; /-> ⊢ ∑ y ∈ range n, ∑ x_1 ∈ range n, x x_1 * A y x_1 * x y = qf n A x x -/ exact scg fun _ _ => scg fun _ _ => by ring
  have h : qf n (fun i j => (A i j+A j i)/2) x x = (qf n A x x+qf n (fun i j => A j i) x x)/2 := by
    simp only [qf]; merge; /-> ⊢ ∑ x_1 ∈ range n, ∑ x_2 ∈ range n, x x_1 * ((A x_1 x_2 + A x_2 x_1) / 2) * x x_2 = ∑ x_1 ∈ range n, ∑ i ∈ range n, (x x_1 * A x_1 i * x i + x x_1 * A i x_1 * x i) / 2 -/ exact scg fun _ _ => scg fun _ _ => by ring
  linarith
lemma Vb_pos (f) : 0 ≤ Vb f f := (Sb_hi (gV.d*f) f).nn fun x => by
  --> ⊢ 0 ≤ ↑(gV.d * f) x * ↑f x
  show 0 ≤ gV.fn x*f x*f x
  rw [gV_fn, mul_assoc]; /-> ⊢ 0 ≤ Real.exp (-1.2 * ‖x - Rn 2‖ ^ 2) * (↑f x * ↑f x) -/ exact mul_nonneg (Real.exp_pos _).le (mul_self_nonneg _)
lemma vlow (o : ON NX fun i => mo (2+i)) (e : 0 < eps) (f : 𝒟) (x : ℕ → ℝ) (hx : ∀ i < NX, Sb f (mo (2+i)) = x i) : ∑ i ∈ range NX, x i*x i ≤ Sb f f ∧ qf NX Vq x x ≤ Vb f f+eps*(Sb f f-∑ i ∈ range NX, x i*x i) := by
  set χ := fun i => mo (2+i)
  set u := lc NX χ x with hu
  obtain ⟨g, rfl⟩ : ∃ g, f = u+g := ⟨f-u, by abel⟩
  --> ⊢ ∑ i ∈ range NX, x i * x i ≤ (Sb (u + g)) (u + g) ∧ qf NX Vq x x ≤ (Vb (u + g)) (u + g) + eps * ((Sb (u + g)) (u + g) - ∑ i ∈ range NX, x i * x i)
  have z (c) : Sb g (lc NX χ c) = 0 := by
    rw [lc_r]; refine sum_eq_zero fun i hi => ?_
    --> i : ℕ;  hi : i ∈ range NX  ⊢ c i * (Sb g) (χ i) = 0
    have a := hx i (mem_range.1 hi); have b : Sb u (mo (2+i)) = _ := o.co x (mem_range.1 hi)
    --> a : (Sb (u + g)) (mo (2 + i)) = x i;  b : (Sb u) (mo (2 + i)) = x i
    bil at a; /-> a : (Sb u) (mo (2 + i)) + (Sb g) (mo (2 + i)) = x i -/ rw [show Sb g (χ i) = 0 by simp only [χ]; linarith, mul_zero]
  let c := fun k => Vb u (χ k)
  set p := lc NX χ c
  have z1 : Sb g u = 0 := z _
  have z2 : Sb g p = 0 := z _
  have p1 : Sb p p = _ := o.dot c c
  --> p1 : (Sb p) p = ∑ a ∈ range NX, c a * c a
  have p2 : Sb (gV.d*u) p = Sb p p := by rw [p1, lc_r]; /-> ⊢ ∑ a ∈ range NX, c a * (Sb (gV.d * u)) (χ a) = ∑ a ∈ range NX, c a * c a -/ rfl
  have q : qf NX Vq x x = Vb u u-(Sb (gV.d*u) (gV.d*u)-Sb p p)/eps := by
    have a : Sb (gV.d*u) (gV.d*u) = qf NX (fun i j => Sb (gV.d*χ i) (gV.d*χ j)) x x := lc_qf (Sb.compl₁₂ (LinearMap.mulLeft ℝ gV.d) (LinearMap.mulLeft ℝ gV.d)) ..
    have b : Sb p p = qf NX (fun i j => ∑ k ∈ range NX, Vb (χ i) (χ k)*Vb (χ j) (χ k)) x x := by
      simp only [p1, c, hu, lc_l, sum_mul_sum, qf]; rw [sum_comm]; refine scg fun _ _ => ?_
      --> x✝¹ : ℕ;  x✝ : x✝¹ < NX
      --> ⊢ ∑ x_1 ∈ range NX, ∑ j ∈ range NX, x x✝¹ * (Vb (χ x✝¹)) (χ x_1) * (x j * (Vb (χ j)) (χ x_1)) = ∑ x_1 ∈ range NX, (x x✝¹ * ∑ k ∈ range NX, (Vb (χ x✝¹)) (χ k) * (Vb (χ x_1)) (χ k)) * x x_1
      rw [sum_comm]; merge; /-> ⊢ ∑ y ∈ range NX, ∑ x_1 ∈ range NX, x x✝¹ * (Vb (χ x✝¹)) (χ x_1) * (x y * (Vb (χ y)) (χ x_1)) = ∑ x_1 ∈ range NX, ∑ i ∈ range NX, x x✝¹ * ((Vb (χ x✝¹)) (χ i) * (Vb (χ x_1)) (χ i)) * x x_1 -/ exact scg fun _ _ => scg fun _ _ => by ring
    rw [a, b, hu, lc_qf]; simp only [qf, ← sum_sub_distrib, sum_div]
    --> ⊢ ∑ i ∈ range NX, ∑ j ∈ range NX, x i * Vq i j * x j = ∑ x_1 ∈ range NX, ∑ x_2 ∈ range NX, (x x_1 * (Vb (χ x_1)) (χ x_2) * x x_2 - (x x_1 * (Sb (gV.d * χ x_1)) (gV.d * χ x_2) * x x_2 - (x x_1 * ∑ k ∈ range NX, (Vb (χ x_1)) (χ k) * (Vb (χ x_2)) (χ k)) * x x_2) / eps)
    exact scg fun _ _ => scg fun _ _ => by simp only [Vq, Vv_eq, V2_eq, χ]; /-> x✝³ : ℕ;  x✝² : x✝³ < NX;  x✝¹ : ℕ;  x✝ : x✝¹ < NX  ⊢ (long) -/ ring
  have s : Sb (u+g) (u+g)-∑ i ∈ range NX, x i*x i = Sb g g := by rw [← o.dot, ← hu]; bil; /-> ⊢ (Sb u) u + (Sb g) u + ((Sb u) g + (Sb g) g) - (Sb u) u = (Sb g) g -/ linarith [Sb_comm u g]
  refine ⟨by linarith [Sb_nn g], ?_⟩
  --> ⊢ qf NX Vq x x ≤ (Vb (u + g)) (u + g) + eps * ((Sb (u + g)) (u + g) - ∑ i ∈ range NX, x i * x i)
  have n := Sb_nn (gV.d*u-p+eps•g); bil at n
  --> n : 0 ≤ (Sb (gV.d * u)) (gV.d * u) - (Sb p) (gV.d * u) + eps * (Sb g) (gV.d * u) - ((Sb (gV.d * u)) p - (Sb p) p + eps * (Sb g) p) + eps * ((Sb (gV.d * u)) g - (Sb p) g + eps * (Sb g) g)
  rw [Sb_comm p g, Sb_comm p (_*_), Sb_comm g (_*_), z2, p2, ← Vb_ap u g] at n
  --> n : 0 ≤ (Sb (gV.d * u)) (gV.d * u) - (Sb p) p + eps * (Vb u) g - ((Sb p) p - (Sb p) p + eps * 0) + eps * ((Vb u) g - 0 + eps * (Sb g) g)
  have : -(2*Vb u g+eps*Sb g g) ≤ (Sb (gV.d*u) (gV.d*u)-Sb p p)/eps := by rw [le_div_iff₀ e]; /-> ⊢ -(2 * (Vb u) g + eps * (Sb g) g) * eps ≤ (Sb (gV.d * u)) (gV.d * u) - (Sb p) p -/ linarith
  rw [s, q]; bil; /-> ⊢ (Vb u) u - ((Sb (gV.d * u)) (gV.d * u) - (Sb p) p) / eps ≤ (Vb u) u + (Vb g) u + ((Vb u) g + (Vb g) g) + eps * (Sb g) g -/ linarith [Vb_pos g, Vb_comm u g]
lemma A5.core {Ψ} (A : A5 Ψ) {K} (l : 4 ≤ K) : 120*∑ a ∈ range K, Ψ a 0 1 2 3^2 ≤ su5 K fun a b c d e => Ψ a b c d e^2 := by
  let w : Ten := fun a b c d e => if 4 ≤ a ∧ b < 4 ∧ c < 4 ∧ d < 4 ∧ e < 4 then 1 else 0
  have s : Sy4 fun b c d e => ∑ a ∈ range K, w a b c d e*Ψ a b c d e^2 := by
    refine ⟨fun a b c d => ?_, fun a b c d => ?_, fun a b c d => ?_, fun a c d => ?_⟩
    --> a b c d : ℕ
    --> ⊢ ∑ a_1 ∈ range K, w a_1 a b c d * Ψ a_1 a b c d ^ 2 = ∑ a_1 ∈ range K, w a_1 b a c d * Ψ a_1 b a c d ^ 2
    · simp only [A.b a b, neg_sq, w, and_comm, and_left_comm, and_assoc]
    --> a b c d : ℕ
    --> ⊢ ∑ a_1 ∈ range K, w a_1 a b c d * Ψ a_1 a b c d ^ 2 = ∑ a_1 ∈ range K, w a_1 a c b d * Ψ a_1 a c b d ^ 2
    · simp only [A.c b c, neg_sq, w, and_comm, and_left_comm, and_assoc]
    --> a b c d : ℕ
    --> ⊢ ∑ a_1 ∈ range K, w a_1 a b c d * Ψ a_1 a b c d ^ 2 = ∑ a_1 ∈ range K, w a_1 a b d c * Ψ a_1 a b d c ^ 2
    · simp only [A.d c d, neg_sq, w, and_comm, and_left_comm, and_assoc]
    --> a c d : ℕ  ⊢ ∑ a_1 ∈ range K, w a_1 a a c d * Ψ a_1 a a c d ^ 2 = 0
    · simp [fun p => @A5.z _ A p a a c d (by simp)]
  have a := s.ge l fun _ _ _ _ => by simp only [w]; /-> ⊢ 0 ≤ ∑ x ∈ range K, (if 4 ≤ x ∧ x✝³ < 4 ∧ x✝² < 4 ∧ x✝¹ < 4 ∧ x✝ < 4 then 1 else 0) * Ψ x x✝³ x✝² x✝¹ x✝ ^ 2 -/ positivity
  --> a : 24 * ∑ a ∈ range K, w a 0 1 2 3 * Ψ a 0 1 2 3 ^ 2 ≤ su4 K fun b c d e => ∑ a ∈ range K, w a b c d e * Ψ a b c d e ^ 2
  have b : ∑ a ∈ range K, w a 0 1 2 3*Ψ a 0 1 2 3^2 = ∑ a ∈ range K, Ψ a 0 1 2 3^2 := scg fun i _ => by
    --> i : ℕ;  x✝ : i < K  ⊢ w i 0 1 2 3 * Ψ i 0 1 2 3 ^ 2 = Ψ i 0 1 2 3 ^ 2
    by_cases h : 4 ≤ i; simp [w, h]; rw [A.z (by interval_cases i <;> simp)]; /-> h : ¬4 ≤ i  ⊢ w i 0 1 2 3 * 0 ^ 2 = 0 ^ 2 -/ simp
  rw [b, ← su54] at a
  --> a : 24 * ∑ a ∈ range K, Ψ a 0 1 2 3 ^ 2 ≤ su5 K fun a b c d e => w a b c d e * Ψ a b c d e ^ 2
  refine le_trans (b := 5*su5 K fun a b c d e => w a b c d e*Ψ a b c d e^2) (by linarith) ?_
  --> ⊢ (5 * su5 K fun a b c d e => w a b c d e * Ψ a b c d e ^ 2) ≤ su5 K fun a b c d e => Ψ a b c d e ^ 2
  rw [← A.sym]; iterate 5 refine sle fun _ => ?_
  --> ⊢ (fun a b c d e => (w a b c d e + w b a c d e + w c a b d e + w d a b c e + w e a b c d) * Ψ a b c d e ^ 2) x✝⁴ x✝³ x✝² x✝¹ x✝ ≤ (fun a b c d e => Ψ a b c d e ^ 2) x✝⁴ x✝³ x✝² x✝¹ x✝
  refine mul_le_of_le_one_left (sq_nonneg _) ?_
  --> ⊢ w x✝⁴ x✝³ x✝² x✝¹ x✝ + w x✝³ x✝⁴ x✝² x✝¹ x✝ + w x✝² x✝⁴ x✝³ x✝¹ x✝ + w x✝¹ x✝⁴ x✝³ x✝² x✝ + w x✝ x✝⁴ x✝³ x✝² x✝¹ ≤ 1
  simp only [w]; /-> ⊢ (((((if 4 ≤ x✝⁴ ∧ x✝³ < 4 ∧ x✝² < 4 ∧ x✝¹ < 4 ∧ x✝ < 4 then 1 else 0) + if 4 ≤ x✝³ ∧ x✝⁴ < 4 ∧ x✝² < 4 ∧ x✝¹ < 4 ∧ x✝ < 4 then 1 else 0) + if 4 ≤ x✝² ∧ x✝⁴ < 4 ∧ x✝³ < 4 ∧ x✝¹ < 4 ∧ x✝ < 4 then 1 else 0) + if 4 ≤ x✝¹ ∧ x✝⁴ < 4 ∧ x✝³ < 4 ∧ x✝² < 4 ∧ x✝ < 4 then 1 else 0) + if 4 ≤ x✝ ∧ x✝⁴ < 4 ∧ x✝³ < 4 ∧ x✝² < 4 ∧ x✝¹ < 4 then 1 else 0) ≤ 1 -/ split_ifs <;> first | omega | norm_num
lemma Fr.pos {n φ} (h : Fr n φ) {Ψ} (A : A5 Ψ) (S : Sz Ψ) : Pos (fun w => Bt (2*n) w φ Ψ Ψ) (xx Ψ) := by
  have l : 4 ≤ 2*n := by have := h.N4; omega
  obtain ⟨-, -, -, v2, -⟩ := h.F.2.2.2.2.2.2.2.2.2.1
  --> v2 : NX + 2 ≤ M
  have le := h.le
  --> le : M ≤ n
  have e : 0 < eps := by have := h.F.1; /-> this : 5 ≤ M ∧ M ≤ M1 ∧ 0 ≤ lam ∧ 0 < eps ∧ ∀ i < M1, 0 < Bs i -/ tauto
  set f := lc n φ fun a => Ψ (2*a) 0 1 2 3
  obtain ⟨a, b⟩ := vlow (fun i _ j _ => by simpa [h.eq (2+i) (by omega), h.eq (2+j) (by omega)] using h.on (2+i) (by omega) (2+j) (by omega)) e f (xx Ψ) fun i _ => by rw [← h.eq _ (by omega), h.on.co _ (by omega), mul_add]; /-> i : ℕ;  x✝ : i < NX  ⊢ Ψ (2 * 2 + 2 * i) 0 1 2 3 = xx Ψ i -/ rfl
  --> a : ∑ i ∈ range NX, xx Ψ i * xx Ψ i ≤ (Sb f) f
  --> b : qf NX Vq (xx Ψ) (xx Ψ) ≤ (Vb f) f + eps * ((Sb f) f - ∑ i ∈ range NX, xx Ψ i * xx Ψ i)
  have s0 : OB (2*n) φ Ψ Sb = su5 (2*n) fun a b c d e => Ψ a b c d e^2 := by
    rw [su54]; iterate 4 refine scg fun _ _ => ?_
    --> x✝⁶ : x✝⁷ < 2 * n;  x✝⁴ : x✝⁵ < 2 * n;  x✝² : x✝³ < 2 * n;  x✝ : x✝¹ < 2 * n
    --> ⊢ (fun b c d e => qf (2 * n) (sO Sb φ) (fun x => Ψ x b c d e) fun x => Ψ x b c d e) x✝⁷ x✝⁵ x✝³ x✝¹ = (fun b c d e => ∑ a ∈ range (2 * n), Ψ a b c d e ^ 2) x✝⁷ x✝⁵ x✝³ x✝¹
    simp only [sO, qf_spn, ← lc_qf, h.on.dot, sum2, sum_add_distrib, sq]
  have s : 120*Sb f f ≤ OB (2*n) φ Ψ Sb := by
    rw [s0, h.on.dot]; refine le_trans ?_ (A.core l); rw [sum2]; gcongr; rw [← sq]; /-> a : ℕ;  a✝ : a ∈ range n  ⊢ Ψ (2 * a) 0 1 2 3 ^ 2 ≤ Ψ (2 * a) 0 1 2 3 ^ 2 + Ψ (2 * a + 1) 0 1 2 3 ^ 2 -/ exact le_add_of_nonneg_right (sq_nonneg _)
  have v : 24*Vb f f ≤ OB (2*n) φ Ψ Vb := by
    refine le_trans ?_ ((A.sy (fun _ v => qf (2*n) (sO Vb φ) v v) (by simp [qf]) (by simp [qf])).ge l fun _ _ _ _ => ?_) <;> simp only [sO, qf_spn, ← lc_qf]
    --> ⊢ 24 * (Vb f) f ≤ 24 * ((Vb (lc n φ fun a => Ψ (2 * a) 0 1 2 3)) (lc n φ fun a => Ψ (2 * a) 0 1 2 3) + (Vb (lc n φ fun a => Ψ (2 * a + 1) 0 1 2 3)) (lc n φ fun a => Ψ (2 * a + 1) 0 1 2 3))
    · gcongr; /-> ⊢ (Vb f) f ≤ … + … -/ exact le_add_of_nonneg_right (Vb_pos _)
    --> ⊢ 0 ≤ (Vb (lc n φ fun a => Ψ (2 * a) x✝³ x✝² x✝¹ x✝)) (lc n φ fun a => Ψ (2 * a) x✝³ x✝² x✝¹ x✝) + (Vb (lc n φ fun a => Ψ (2 * a + 1) x✝³ x✝² x✝¹ x✝)) (lc n φ fun a => Ψ (2 * a + 1) x✝³ x✝² x✝¹ x✝)
    · exact add_nonneg (Vb_pos _) (Vb_pos _)
  have m : _ ≤ OB (2*n) φ Ψ hb+_ := h.m1 A
  --> m : ((su4 (2 * n) fun b c d e => QO n φ (cls b + cls c + cls d + cls e) fun x => Ψ x b c d e) + 4 * su3 (2 * n) fun c d e => spc (2 * n) φ (cls c + cls d + cls e) fun x1 x2 => Ψ x1 x2 c d e) + (Es * su5 (2 * n) fun a b c d e => Ψ a b c d e ^ 2) / 5 ≤ (OB (2 * n) φ Ψ) hb + 2 * su3 (2 * n) fun c d e => Wf (2 * n) φ 0 (fun x1 x2 => Ψ x1 x2 c d e) fun x1 x2 => Ψ x1 x2 c d e
  have m2 := h.m2 A S
  --> m2 : 24 * qf NX Lx (xx Ψ) (xx Ψ) ≤ (su4 (2 * n) fun b c d e => QO n φ (cls b + cls c + cls d + cls e) fun x => Ψ x b c d e) + 4 * su3 (2 * n) fun c d e => spc (2 * n) φ (cls c + cls d + cls e) fun x1 x2 => Ψ x1 x2 c d e
  have x0 (x) : qf NX (Xm 0) x x = ∑ i ∈ range NX, x i*x i := scg fun i hi => by simp [Xm, dl, hi]
  have x1 (x) : qf NX (Xm 1) x x = qf NX Vq x x := qf_half ..
  have x2 (x) : qf NX (Xm 2) x x = lam*qf NX (Xm 1) x x+Es*qf NX (Xm 0) x x+qf NX Lx x x := by
    rw [← qf_half _ Lx]; simp only [qf]; merge; /-> ⊢ ∑ i ∈ range NX, ∑ j ∈ range NX, x i * Xm 2 i j * x j = ∑ x_1 ∈ range NX, ∑ x_2 ∈ range NX, (lam * (x x_1 * Xm 1 x_1 x_2 * x x_2) + Es * (x x_1 * Xm 0 x_1 x_2 * x x_2) + x x_1 * ((Lx x_1 x_2 + Lx x_2 x_1) / 2) * x x_2) -/ exact scg fun _ _ => scg fun _ _ => by simp [Xm]; /-> x✝² : x✝³ < NX;  x✝ : x✝¹ < NX  ⊢ x x✝³ * (lam * ((Vq x✝³ x✝¹ + Vq x✝¹ x✝³) / 2) + Es * dl x✝³ x✝¹ + (Lx x✝³ x✝¹ + Lx x✝¹ x✝³) / 2) * x x✝¹ = lam * (x x✝³ * ((Vq x✝³ x✝¹ + Vq x✝¹ x✝³) / 2) * x x✝¹) + Es * (x x✝³ * dl x✝³ x✝¹ * x x✝¹) + x x✝³ * ((Lx x✝³ x✝¹ + Lx x✝¹ x✝³) / 2) * x x✝¹ -/ ring
  have os (a b : BF) : OB (2*n) φ Ψ (a-b) = OB (2*n) φ Ψ a-OB (2*n) φ Ψ b := by rw [eq_sub_iff_add_eq, ← map_add]; congr 1; ext; /-> ⊢ ((a - b + b) x✝) y✝ = (a x✝) y✝ -/ simp
  rw [← s0, hb, os, os] at m; bil at m
  --> m : … + Es * (OB (2 * n) φ Ψ) Sb / 5 ≤ (OB (2 * n) φ Ψ) Tb - (OB (2 * n) φ Ψ) Nb - lam * (OB (2 * n) φ Ψ) Vb + …
  have := mul_le_mul_of_nonneg_left s e.le
  --> this : eps * (120 * (Sb f) f) ≤ eps * (OB (2 * n) φ Ψ) Sb
  simp only [Pos, Bt_eq A, x2, x1, x0, ob, dl, Nat.reduceEqDiff, if_true, if_false, one_ne_zero]; bil; try rw [os]
  exact ⟨by linarith, by linarith, by linarith⟩

end
section
-- Form
structure A23 (Ψ : Ten) : Prop where
  a : ∀ a b c d e, Ψ b a c d e = -Ψ a b c d e
  c : ∀ c d a b e, Ψ a b d c e = -Ψ a b c d e
  d : ∀ d e a b c, Ψ a b c e d = -Ψ a b c d e
def shf (G : Ten) : Ten := fun a b c d e => G a b c d e-G a c b d e+G a d b c e-G a e b c d+G b c a d e-G b d a c e+G b e a c d+G c d a b e-G c e a b d+G d e a b c
lemma A23.sh {G} (h : A23 G) : A5 (shf G) := by
  constructor <;> intro a b c d e <;> simp only [shf] <;> linarith [h.a a b c d e, h.c a b c d e, h.c a b c e d, h.c a b d e c, h.d a b c d e, h.d a b c e d, h.d a b d e c]
lemma A5.th {Ψ} (A : A5 Ψ) (K w φ) : A23 (Th K w φ Ψ) := by
  constructor <;> intro a b c d e <;> simp only [Th, dt, ← sum_neg_distrib]
  --> a b c d e : ℕ
  --> ⊢ ∑ x ∈ range K, ∑ x_1 ∈ range K, Ψ x x_1 c d e * Op w φ b a x x_1 = ∑ x ∈ range K, ∑ x_1 ∈ range K, -(Ψ x x_1 c d e * Op w φ a b x x_1)
  · rw [sum_comm]; /-> ⊢ ∑ y ∈ range K, ∑ x ∈ range K, Ψ x y c d e * Op w φ b a x y = … -/ exact scg fun _ _ => scg fun _ _ => by rw [A.a, Op_sw]; /-> x✝² : x✝³ < K;  x✝ : x✝¹ < K  ⊢ -Ψ x✝³ x✝¹ c d e * Op w φ a b x✝³ x✝¹ = -(Ψ x✝³ x✝¹ c d e * Op w φ a b x✝³ x✝¹) -/ ring
  --> a b c d e : ℕ
  --> ⊢ ∑ x ∈ range K, ∑ x_1 ∈ range K, Ψ x x_1 b a e * Op w φ c d x x_1 = ∑ x ∈ range K, ∑ x_1 ∈ range K, -(Ψ x x_1 a b e * Op w φ c d x x_1)
  · exact scg fun _ _ => scg fun _ _ => by rw [A.c]; /-> x✝² : x✝³ < K;  x✝ : x✝¹ < K  ⊢ -Ψ x✝³ x✝¹ a b e * Op w φ c d x✝³ x✝¹ = -(Ψ x✝³ x✝¹ a b e * Op w φ c d x✝³ x✝¹) -/ ring
  --> a b c d e : ℕ
  --> ⊢ ∑ x ∈ range K, ∑ x_1 ∈ range K, Ψ x x_1 e b a * Op w φ c d x x_1 = ∑ x ∈ range K, ∑ x_1 ∈ range K, -(Ψ x x_1 e a b * Op w φ c d x x_1)
  · exact scg fun _ _ => scg fun _ _ => by rw [A.d]; /-> x✝² : x✝³ < K;  x✝ : x✝¹ < K  ⊢ -Ψ x✝³ x✝¹ e a b * Op w φ c d x✝³ x✝¹ = -(Ψ x✝³ x✝¹ e a b * Op w φ c d x✝³ x✝¹) -/ ring
lemma sh_adj (K) (G T : Ten) : d5 K (shf G) T = d5 K G fun p q x y z => T p q x y z-T p x q y z+T p x y q z-T p x y z q+T x p q y z-T x p y q z+T x p y z q+T x y p q z-T x y p z q+T x y z p q := by
  simp only [d5, shf, add_mul, sub_mul, mul_add, mul_sub]
  have a (f g : Ten) : su5 K (fun a b c d e => f a b c d e+g a b c d e) = su5 K f+su5 K g := by simp only [su5, sum_add_distrib]
  have b (f g : Ten) : su5 K (fun a b c d e => f a b c d e-g a b c d e) = su5 K f-su5 K g := by simp only [su5, sum_sub_distrib]
  simp only [a, b]
  refine congr(_-$(?_)+$(?_)-$(?_)+$(?_)-$(?_)+$(?_)+$(?_)-$(?_)+$(?_))
  --> ⊢ (su5 K fun a b c d e => G a c b d e * T a b c d e) = su5 K fun a b c d e => G a b c d e * T a c b d e
  · rw [su5b]
  --> ⊢ (su5 K fun a b c d e => G a d b c e * T a b c d e) = su5 K fun a b c d e => G a b c d e * T a c d b e
  · rw [su5c, su5b]
  --> ⊢ (su5 K fun a b c d e => G a e b c d * T a b c d e) = su5 K fun a b c d e => G a b c d e * T a c d e b
  · rw [su5d, su5c, su5b]
  --> ⊢ (su5 K fun a b c d e => G b c a d e * T a b c d e) = su5 K fun a b c d e => G a b c d e * T c a b d e
  · rw [su5a, su5b]
  --> ⊢ (su5 K fun a b c d e => G b d a c e * T a b c d e) = su5 K fun a b c d e => G a b c d e * T c a d b e
  · rw [su5a, su5c, su5b]
  --> ⊢ (su5 K fun a b c d e => G b e a c d * T a b c d e) = su5 K fun a b c d e => G a b c d e * T c a d e b
  · rw [su5a, su5d, su5c, su5b]
  --> ⊢ (su5 K fun a b c d e => G c d a b e * T a b c d e) = su5 K fun a b c d e => G a b c d e * T c d a b e
  · rw [su5b, su5a, su5c, su5b]
  --> ⊢ (su5 K fun a b c d e => G c e a b d * T a b c d e) = su5 K fun a b c d e => G a b c d e * T c d a e b
  · rw [su5b, su5a, su5d, su5c, su5b]
  --> ⊢ (su5 K fun a b c d e => G d e a b c * T a b c d e) = su5 K fun a b c d e => G a b c d e * T c d e a b
  · rw [su5c, su5b, su5a, su5d, su5c, su5b]
lemma tu_as (k p q) : tu k p q = -tu k q p := by simp [tu, mkU]
lemma e3_eq (x y z a b c) : e3 x y z a b c = dl x a*dl y b*dl z c := by simp only [e3, dl]; /-> ⊢ (if x = a ∧ y = b ∧ z = c then 1 else 0) = ((if x = a then 1 else 0) * if y = b then 1 else 0) * if z = c then 1 else 0 -/ grind
lemma wedge_eq (k a b c) : wedge k a b c = shf fun p q x y z => tu k p q*det3 x y z a b c := rfl
lemma wedge_A5 (k a b c) : A5 (wedge k a b c) := by
  rw [wedge_eq]; refine A23.sh ⟨?_, ?_, ?_⟩ <;> intros
  --> ⊢ tu k b✝ a✝ * det3 c✝ d✝ e✝ a b c = -(tu k a✝ b✝ * det3 c✝ d✝ e✝ a b c)
  · rw [tu_as]; /-> ⊢ -tu k a✝ b✝ * det3 c✝ d✝ e✝ a b c = -(tu k a✝ b✝ * det3 c✝ d✝ e✝ a b c) -/ ring
  --> ⊢ tu k a✝ b✝ * det3 d✝ c✝ e✝ a b c = -(tu k a✝ b✝ * det3 c✝ d✝ e✝ a b c)
  all_goals simp only [det3, e3_eq]; ring
lemma Psi_A5 (v) : A5 (Psi v) := by
  constructor <;> intros <;> simp only [Psi, ← sum_neg_distrib] <;> refine scg fun _ _ => ?_
  --> x✝ : x✝¹ < 6
  --> ⊢ wedge (tk v x✝¹) (tor v x✝¹ 0) (tor v x✝¹ 1) (tor v x✝¹ 2) b✝ a✝ c✝ d✝ e✝ = -wedge (tk v x✝¹) (tor v x✝¹ 0) (tor v x✝¹ 1) (tor v x✝¹ 2) a✝ b✝ c✝ d✝ e✝
  exacts [(wedge_A5 ..).a .., (wedge_A5 ..).b .., (wedge_A5 ..).c .., (wedge_A5 ..).d ..]
lemma Psi_Sz (F : Facts) {v} (hv : v < 3) : Sz (Psi v) := fun a b c d e h => sum_eq_zero fun t ht => by
  --> ⊢ wedge (tk v t) (tor v t 0) (tor v t 1) (tor v t 2) a b c d e = 0
  obtain ⟨-, s, -⟩ := F.2.2.2.2.2.2.2.2.2.2.2.2.2.2.1 v hv t (mem_range.1 ht)
  --> s : us (tk v t) + ut (tk v t) + tor v t 0 % 2 + tor v t 1 % 2 + tor v t 2 % 2 = 2
  have z (a b c d e) (h : a%2+b%2+c%2+d%2+e%2 ≠ 2) : tu (tk v t) a b*det3 c d e (tor v t 0) (tor v t 1) (tor v t 2) = 0 := by
    by_cases x : a%2+b%2 = us (tk v t)+ut (tk v t)
    --> x : a % 2 + b % 2 = us (tk v t) + ut (tk v t)
    · simp only [det3, e3]; (repeat rw [if_neg (by omega)]); /-> ⊢ tu (tk v t) a b * (0 - 0 + 0 - 0 + 0 - 0) = 0 -/ simp
    --> x : ¬a % 2 + b % 2 = us (tk v t) + ut (tk v t)
    · simp only [tu, mkU, hU]; (repeat rw [if_neg (by omega)]); /-> ⊢ (0 - 0) * det3 c d e (tor v t 0) (tor v t 1) (tor v t 2) = 0 -/ simp
  simp (disch := omega) only [wedge, z]; /-> ⊢ 0 - 0 + 0 - 0 + 0 - 0 + 0 + 0 - 0 + 0 = 0 -/ simp
lemma one_eq (F : Facts) (w) {p q} (a : p < N) (b : q < N) : Numerics.one w p q = sO (ob w) mo p q := by
  simp only [Numerics.one, sO, spn, ob]; split_ifs <;> (try bil)
  --> h✝¹ : p % 2 = q % 2;  h✝ : w = 0  ⊢ dl (p / 2) (q / 2) / 20 = 1 / 20 * (Sb (mo (p / 2))) (mo (q / 2))
  · rw [(mo_on F).mono F.1.2.1 _ (hf a) _ (hf b), dl]; /-> ⊢ (if p / 2 = q / 2 then 1 else 0) / 20 = 1 / 20 * if p / 2 = q / 2 then 1 else 0 -/ ring
  --> h✝² : p % 2 = q % 2;  h✝¹ : ¬w = 0;  h✝ : w = 1
  --> ⊢ Vv (p / 2) (q / 2) / 4 = 1 / 4 * (Vb (mo (p / 2))) (mo (q / 2))
  · rw [Vv_eq]; /-> ⊢ (Vb (mo (p / 2))) (mo (q / 2)) / 4 = 1 / 4 * (Vb (mo (p / 2))) (mo (q / 2)) -/ ring
  --> h✝² : p % 2 = q % 2;  h✝¹ : ¬w = 0;  h✝ : ¬w = 1
  --> ⊢ (Tk (p / 2) (q / 2) - Vn (p / 2) (q / 2)) / 4 = 1 / 4 * ((Tb (mo (p / 2))) (mo (q / 2)) - (Nb (mo (p / 2))) (mo (q / 2)))
  · rw [Tk_eq, Vn_eq]; /-> ⊢ … / 4 = 1 / 4 * ((Tb (mo (p / 2))) (mo (q / 2)) - (Nb (mo (p / 2))) (mo (q / 2))) -/ ring
lemma O1_eq (F : Facts) (w) {p q r s} (a : p < N) (b : q < N) (c : r < N) (d : s < N) : O1 w p q r s = Op w mo p q r s := by
  simp [O1, Op, dl, one_eq F, I1_eq F, a, b, c, d]
lemma OA_eq (F : Facts) (w) {p q r s} (a : p < N) (b : q < N) (c : r < N) (d : s < N) : OA w p q r s = Op w mo p q r s-Op w mo p q s r := by
  simp [OA, O1_eq F, Op, dl, one_eq F, I2_eq F, a, b, c, d]
lemma rho_eq (k l p r) : rho k l p r = ∑ q ∈ range N, tu k p q*tu l r q := by
  simp only [rho, rhoH]; split_ifs; omega; simp only [mul_comm]; /-> h✝ : ¬l < k  ⊢ ∑ q ∈ range N, tu k p q * tu l r q = ∑ q ∈ range N, tu k p q * tu l r q -/ rfl
lemma tK_eq (F : Facts) (w) {k p q} (h : Numerics.ker (um k) = 0 ∧ us k < 2 ∧ ut k < 2) (a : p < N) (b : q < N) : tK w k p q = dt N (tu k) (Op w mo p q) := by
  have e (p q) (a : p < N) : tKh w k p q = ∑ r ∈ range N, tu k q r*sO (ob w) mo p r := scg fun r hr => by rw [one_eq F w a hr, mul_comm]
  rw [tK, e _ _ a, e _ _ b, ← mkK_eq F _ h.2.1 h.2.2 a b, h.1, show mkU (um k) (us k) (ut k) = tu k from rfl]
  --> ⊢ (∑ r ∈ range N, tu k p r * sO (ob w) mo q r - ∑ r ∈ range N, tu k q r * sO (ob w) mo p r + if w = 2 then dt N (tu k) (Is mo 0 p q) else 0) = dt N (tu k) (Op w mo p q)
  simp [dt, Op, mul_add, sum_add_distrib, dl, a, b, tu_as k q]; /-> ⊢ … + ∑ x ∈ range N, tu k x q * sO (ob w) mo p x = ∑ x ∈ range N, tu k x q * sO (ob w) mo p x + ∑ r ∈ range N, tu k p r * sO (ob w) mo q r -/ ring
def Te (w l a b c : ℕ) : Ten := fun p o x y z => tK w l p o*(dl x a*dl y b*dl z c)-LL w l p o a x*dl y b*dl z c+LL w l p o a y*dl x b*dl z c-LL w l p o a z*dl x b*dl y c+tu l x y*O1 w p o a b*dl z c-tu l x z*O1 w p o a b*dl y c+tu l y z*O1 w p o a b*dl x c
lemma Te_eq (F : Facts) (w) {l a b p o} (h : Numerics.ker (um l) = 0 ∧ us l < 2 ∧ ut l < 2) (hp : p < N) (ho : o < N) (ha : a < N) (hb : b < N) (c x y z) : Te w l a b c p o x y z = Th N w mo (shf fun p q x y z => tu l p q*e3 x y z a b c) p o x y z := by
  have L (x) : LL w l p o a x = ∑ r ∈ range N, tu l r x*Op w mo p o r a-∑ r ∈ range N, tu l r x*Op w mo p o a r := by
    rw [← sum_sub_distrib]; /-> ⊢ LL w l p o a x = ∑ x_1 ∈ range N, (tu l x_1 x * Op w mo p o x_1 a - tu l x_1 x * Op w mo p o a x_1) -/ exact scg fun r hr => by rw [OA_eq F w hp ho hr ha]; /-> r : ℕ;  hr : r < N  ⊢ (Op w mo p o r a - Op w mo p o a r) * tu l r x = tu l r x * Op w mo p o r a - tu l r x * Op w mo p o a r -/ ring
  simp only [Te, L, tK_eq F w h hp ho, O1_eq F w hp ho ha hb, Th, dt, shf, e3_eq, add_mul, sub_mul, sum_add_distrib, sum_sub_distrib]
  simp only [dl, mul_ite, ite_mul, mul_one, mul_zero, zero_mul, sum_ite_irrel, sum_const_zero, sum_ite_eq', mem_range, ha, hb, if_true]; ring
lemma T2_eq (w k l x y z) {a b c} (ha : a < N) (hb : b < N) (hc : c < N) : T2 w k l x y z a b c = dt N (tu k) fun p q => Te w l a b c p x q y z := by
  have e : ∑ p ∈ range N, ∑ r ∈ range N, OA w p x r a*rho k l p r = ∑ p ∈ range N, ∑ q ∈ range N, tu k p q*LL w l p x a q := scg fun _ _ => by
    --> x✝ : x✝¹ < N
    --> ⊢ ∑ r ∈ range N, OA w x✝¹ x r a * rho k l x✝¹ r = ∑ q ∈ range N, tu k x✝¹ q * LL w l x✝¹ x a q
    simp only [rho_eq, LL, mul_sum]; rw [sum_comm]; /-> ⊢ ∑ y ∈ range N, ∑ x_1 ∈ range N, OA w x✝¹ x x_1 a * (tu k x✝¹ y * tu l x_1 y) = ∑ q ∈ range N, ∑ i ∈ range N, tu k x✝¹ q * (OA w x✝¹ x i a * tu l i q) -/ exact scg fun _ _ => scg fun _ _ => by ring
  have f (p y) : O1 w p x a b*rho k l p y = ∑ q ∈ range N, tu k p q*(tu l q y*O1 w p x a b)*(-1) := by
    rw [rho_eq, mul_sum]; /-> ⊢ ∑ i ∈ range N, O1 w p x a b * (tu k p i * tu l y i) = ∑ q ∈ range N, tu k p q * (tu l q y * O1 w p x a b) * -1 -/ exact scg fun _ _ => by rw [tu_as l]; /-> x✝ : x✝¹ < N  ⊢ O1 w p x a b * (tu k p x✝¹ * -tu l x✝¹ y) = tu k p x✝¹ * (tu l x✝¹ y * O1 w p x a b) * -1 -/ ring
  simp only [T2, e, f, dt, Te, mul_add, mul_sub, sum_add_distrib, sum_sub_distrib, mul_neg, sum_neg_distrib]
  simp only [dl, mul_ite, ite_mul, mul_one, mul_zero, zero_mul, sum_ite_irrel, sum_const_zero, sum_ite_eq', mem_range, ha, hb, hc, if_true, ite_and]
  rw [mul_sum, scg (g := fun p => tu k p c*(tu l y z*O1 w p x a b)) (f := fun p => tu l y z*_) fun _ _ => by ring]
  split_ifs <;> ring
lemma T3_eq (w k l x y z) {a b c} (ha : a < N) (hb : b < N) (hc : c < N) : T3 w k l x y z a b c = dt N (tu k) fun p q => Te w l a b c x y p q z := by
  simp only [T3, rho_eq, dt, Te, mul_add, mul_sub, sum_add_distrib, sum_sub_distrib]
  simp only [dl, mul_ite, ite_mul, mul_one, mul_zero, zero_mul, sum_ite_irrel, sum_const_zero, sum_ite_eq', mem_range, ha, hb, hc, if_true]
  have e (b) (f : ℕ → ℝ) : ∑ p ∈ range N, tu k b p*f p = -∑ p ∈ range N, tu k p b*f p := by simp [tu_as k b]
  simp only [e b, e c]; simp only [tu_as l z, ← mul_assoc, ← sum_mul, mul_neg, sum_neg_distrib]
  split_ifs <;> ring
lemma d5_wedge {T} (A : A23 T) (k) {a b c} (ha : a < N) (hb : b < N) (hc : c < N) (t : ℕ → Mx) (h : ∀ x < N, ∀ y < N, ∀ z, t x y z = dt N (tu k) (fun p q => T x y p q z)-2*dt N (tu k) fun p q => T p x q y z) : d5 N (wedge k a b c) T = 6*(dt N (tu k) (T · · a b c)+t a b c+t b c a+t c a b) := by
  have e (f : ℕ → Mx) : ∑ x ∈ range N, ∑ y ∈ range N, ∑ z ∈ range N, det3 x y z a b c*f x y z = f a b c-f a c b+f b c a-f b a c+f c a b-f c b a := by
    simp only [det3, e3_eq, add_mul, sub_mul, sum_add_distrib, sum_sub_distrib]; simp [dl, ha, hb, hc]
  have g (p q x y z) : T p q x y z-T p x q y z+T p x y q z-T p x y z q+T x p q y z-T x p y q z+T x p y z q+T x y p q z-T x y p z q+T x y z p q = T p q x y z-6*T p x q y z+3*T x y p q z := by
    rw [A.a p x, A.a p x, A.a p x]; /-> ⊢ … + -T p x q y z - -T p x y q z + -T p x y z q + T x y p q z - T x y p z q + T x y z p q = … -/ linarith [A.c q y p x z, A.d q z p x y, A.d q z x y p, A.c p z x y q]
  rw [wedge_eq, sh_adj, h a ha b hb, h b hb c hc, h c hc a ha]; simp only [g, d5, su5, mul_assoc, ← mul_sum, e, dt]; merge
  refine scg fun p _ => scg fun q _ => ?_
  --> p : ℕ;  x✝¹ : p < N;  q : ℕ;  x✝ : q < N  ⊢ (long)
  rw [A.d a b p q c, A.c a c p q b, A.d b c p q a, A.d a c p q b, A.c a b p q c, A.d b c p a, A.d c a p b, A.d a b p c, A.a c a p, A.a a b p, A.a b c p]; ring
lemma ob_comm (w f g) : ob w f g = ob w g f := by
  unfold ob; split_ifs <;> bil; rw [Sb_comm]; rw [Vb_comm]; /-> h✝¹ : ¬w = 0;  h✝ : ¬w = 1  ⊢ 1 / 4 * ((Tb f) g - (Nb f) g) = 1 / 4 * ((Tb g) f - (Nb g) f) -/ rw [Tb_comm, Nb_comm]
lemma Op_tr (w φ p q r s) : Op w φ p q r s = Op w φ r s p q := by
  rw [Op, Is_tr]; /-> ⊢ sO (ob w) φ p r * dl q s + dl p r * sO (ob w) φ q s + dl w 2 * Is φ 0 r s p q = Op w φ r s p q -/ simp only [Op, sO, spn, dl, eq_comm, ob_comm]
lemma Bm_eq (F : Facts) (w) {u v} (hu : u < 3) (hv : v < 3) : Bt N w mo (Psi u) (Psi v) = Bm w u v := by
  have f := F.2.2.2.2.2.2.2.2.2.2.2.2.2.2.1
  --> f : ∀ v < 3, ∀ t < 6, (Numerics.ker (um (tk v t)) = 0 ∧ us (tk v t) < 2 ∧ ut (tk v t) < 2) ∧ us (tk v t) + ut (tk v t) + tor v t 0 % 2 + tor v t 1 % 2 + tor v t 2 % 2 = 2 ∧ ∀ i < 3, tor v t i < 10
  have o {v t} (hv : v < 3) (ht : t < 6) : tor v t 0 < N ∧ tor v t 1 < N ∧ tor v t 2 < N := by
    have := (f v hv t ht).2.2; have := F.1.1; simp only [Nat.forall_lt_succ_right (n := 2), Nat.forall_lt_succ_right (n := 1), Nat.forall_lt_succ_right (n := 0), N2] at *; /-> this✝ : 5 ≤ M;  this : (((∀ m < 0, tor v t m < 10) ∧ tor v t 0 < 10) ∧ tor v t 1 < 10) ∧ tor v t 2 < 10  ⊢ tor v t 0 < 2 * M ∧ tor v t 1 < 2 * M ∧ tor v t 2 < 2 * M -/ omega
  have th (p q x y z) : Th N w mo (Psi v) p q x y z = ∑ s ∈ range 6, Th N w mo (wedge (tk v s) (tor v s 0) (tor v s 1) (tor v s 2)) p q x y z := by
    simp only [Th, dt, Psi, sum_mul, sum_comm (t := range 6)]
  have t6 (k) : ∀ x < N, ∀ y < N, ∀ z, T6 w k v x y z = dt N (tu k) (fun p q => Th N w mo (Psi v) x y p q z)-2*dt N (tu k) fun p q => Th N w mo (Psi v) p x q y z := fun x hx y hy z => by
    --> k x : ℕ;  hx : x < N;  y : ℕ;  hy : y < N;  z : ℕ
    --> ⊢ T6 w k v x y z = (dt N (tu k) fun p q => Th N w mo (Psi v) x y p q z) - 2 * dt N (tu k) fun p q => Th N w mo (Psi v) p x q y z
    simp only [th, dt]; merge; simp only [sum_comm (t := range 6)]; refine scg fun s hs => ?_
    --> s : ℕ;  hs : s < 6
    --> ⊢ T5 w k (tk v s) x y z (tor v s 0) (tor v s 1) (tor v s 2) = ∑ x_1 ∈ range N, ∑ x_2 ∈ range N, (tu k x_1 x_2 * Th N w mo (wedge (tk v s) (tor v s 0) (tor v s 1) (tor v s 2)) x y x_1 x_2 z - 2 * (tu k x_1 x_2 * Th N w mo (wedge (tk v s) (tor v s 0) (tor v s 1) (tor v s 2)) x_1 x x_2 y z))
    obtain ⟨a, b, c⟩ := o hv hs
    --> a : tor v s 0 < N;  b : tor v s 1 < N;  c : tor v s 2 < N
    simp only [T5, T4, T2_eq, T3_eq, a, b, c, dt]; merge; refine scg fun p hp => scg fun q _ => ?_
    --> p : ℕ;  hp : p < N;  q : ℕ;  x✝ : q < N  ⊢ (long)
    simp only [Te_eq F w (f v hv s hs).1, a, b, c, hx, hy, hp, Th, dt]; merge
    exact scg fun _ _ => scg fun _ _ => by simp only [wedge, shf, det3]; /-> x✝² : x✝³ < N;  x✝ : x✝¹ < N  ⊢ (long) -/ ring
  have : d5 N (Psi u) (Th N w mo (Psi v)) = ∑ s ∈ range 6, d5 N (wedge (tk u s) (tor u s 0) (tor u s 1) (tor u s 2)) (Th N w mo (Psi v)) := by
    generalize Th N w mo (Psi v) = T; /-> T : Ten  ⊢ d5 N (Psi u) T = ∑ s ∈ range 6, d5 N (wedge (tk u s) (tor u s 0) (tor u s 1) (tor u s 2)) T -/ simp only [d5, su5, Psi, sum_mul, sum_comm (t := range 6)]
  rw [Bt, this, Bm, sum_div, sum_div]; refine scg fun t ht => ?_
  --> t : ℕ;  ht : t < 6
  --> ⊢ d5 N (wedge (tk u t) (tor u t 0) (tor u t 1) (tor u t 2)) (Th N w mo (Psi v)) / 12 = (∑ p ∈ range N, ∑ q ∈ range N, tK w (tk u t) p q * PsT u t v p q + T6 w (tk u t) v (tor u t 0) (tor u t 1) (tor u t 2) + T6 w (tk u t) v (tor u t 1) (tor u t 2) (tor u t 0) + T6 w (tk u t) v (tor u t 2) (tor u t 0) (tor u t 1)) / 2
  obtain ⟨a, b, c⟩ := o hu ht
  --> a : tor u t 0 < N;  b : tor u t 1 < N;  c : tor u t 2 < N
  have : dt N (tu (tk u t)) (Th N w mo (Psi v) · · (tor u t 0) (tor u t 1) (tor u t 2)) = ∑ p ∈ range N, ∑ q ∈ range N, tK w (tk u t) p q*PsT u t v p q := by
    simp only [Th, dt, mul_sum]; rw [comm22]; refine scg fun p hp => scg fun q hq => ?_
    --> p : ℕ;  hp : p < N;  q : ℕ;  hq : q < N
    --> ⊢ ∑ a ∈ range N, ∑ b ∈ range N, tu (tk u t) a b * (Psi v p q (tor u t 0) (tor u t 1) (tor u t 2) * Op w mo a b p q) = tK w (tk u t) p q * PsT u t v p q
    rw [tK_eq F w (f u hu t ht).1 hp hq, dt, PsT]; merge; /-> ⊢ … = ∑ x ∈ range N, ∑ i ∈ range N, tu (tk u t) x i * Op w mo p q x i * Psi v p q (tor u t 0) (tor u t 1) (tor u t 2) -/ exact scg fun _ _ => scg fun _ _ => by rw [Op_tr]; /-> x✝² : x✝³ < N;  x✝ : x✝¹ < N  ⊢ tu (tk u t) x✝³ x✝¹ * (… * Op w mo p q x✝³ x✝¹) = tu (tk u t) x✝³ x✝¹ * Op w mo p q x✝³ x✝¹ * … -/ ring
  rw [d5_wedge ((Psi_A5 v).th ..) _ a b c _ (t6 _), this]; /-> ⊢ 6 * … / 12 = (∑ p ∈ range N, ∑ q ∈ range N, tK w (tk u t) p q * PsT u t v p q + T6 w (tk u t) v (tor u t 0) (tor u t 1) (tor u t 2) + T6 w (tk u t) v (tor u t 1) (tor u t 2) (tor u t 0) + T6 w (tk u t) v (tor u t 2) (tor u t 0) (tor u t 1)) / 2 -/ ring

end
section
-- Form
structure Model (Z : Type) [AddCommGroup Z] [Module ℝ Z] where
  B : ℕ → Z →ₗ[ℝ] Z →ₗ[ℝ] ℝ
  x : Z →ₗ[ℝ] ℕ → ℝ
  ψ : ℕ → Z
  sy : ∀ w z y, B w z y = B w y z
  pos : ∀ z, Pos (B · z z) (x z)
  bm : ∀ w < 3, ∀ a < 3, ∀ b < 3, B w (ψ a) (ψ b) = Bm w a b
  xe : ∀ a < 3, ∀ i < NX, x (ψ a) i = xp a i
def qB (n : ℕ) (A : Mx) : (ℕ → ℝ) →ₗ[ℝ] (ℕ → ℝ) →ₗ[ℝ] ℝ := LinearMap.mk₂ ℝ (qf n A) (by simp [qf, add_mul, sum_add_distrib]) (by simp [qf, mul_sum, mul_assoc]) (by simp [qf, mul_add, sum_add_distrib]) (by simp [qf, mul_sum, mul_assoc, mul_left_comm])
lemma Xm_sy (w i j) : Xm w i j = Xm w j i := by simp only [Xm, dl, eq_comm (a := i), add_comm]
lemma box2 (f : ℝ → ℝ → ℝ) (h : ∀ E v, f E v = f 0 0+E*(f 1 0-f 0 0)+v*(f 0 1-f 0 0)) {n E v} (a : rlo n 0 ≤ E ∧ E ≤ rhi n 0) (b : rlo n 1 ≤ v ∧ v ≤ rhi n 1) (c : ∀ i < 2, ∀ j < 2, 0 ≤ f (rc n 0 i) (rc n 1 j)) : 0 ≤ f E v := by
  have o {d E} (a : rlo n d ≤ E ∧ E ≤ rhi n d) (t) : ∃ i < 2, rc n d i*t ≤ E*t := by
    rcases le_total 0 t with h | h
    --> h : 0 ≤ t
    exacts [⟨0, by omega, mul_le_mul_of_nonneg_right a.1 h⟩, ⟨1, by omega, mul_le_mul_of_nonpos_right a.2 h⟩]
  obtain ⟨i, hi, x⟩ := o a (f 1 0-f 0 0); obtain ⟨j, hj, y⟩ := o b (f 0 1-f 0 0)
  --> i : ℕ;  hi : i < 2;  x : rc n 0 i * (f 1 0 - f 0 0) ≤ E * (f 1 0 - f 0 0);  j : ℕ;  hj : j < 2
  --> y : rc n 1 j * (f 0 1 - f 0 0) ≤ v * (f 0 1 - f 0 0)
  have := c i hi j hj; rw [h] at this ⊢; /-> this : 0 ≤ f 0 0 + rc n 0 i * (f 1 0 - f 0 0) + rc n 1 j * (f 0 1 - f 0 0)  ⊢ 0 ≤ f 0 0 + E * (f 1 0 - f 0 0) + v * (f 0 1 - f 0 0) -/ linarith
section
variable {Z : Type} [AddCommGroup Z] [Module ℝ Z]
lemma bcs (B : Z →ₗ[ℝ] Z →ₗ[ℝ] ℝ) (s : ∀ z y, B z y = B y z) (p : ∀ z, 0 ≤ B z z) (z y) : B z y^2 ≤ B z z*B y y := by
  have := discrim_le_zero (a := B z z) (b := 2*B z y) (c := B y y) fun t => by have := p (t•z+y); bil at this; rw [s y z] at this; linarith
  rw [discrim] at this; linarith
lemma psd2 {A : Mx} (h : psd 2 A) {a b c : ℝ} (ha : 0 ≤ a) (hc : 0 ≤ c) (hb : b^2 ≤ a*c) : 0 ≤ A 0 0*a+(A 0 1+A 1 0)*b+A 1 1*c := by
  have p := h fun i => if i = 0 then a else b
  --> p : 0 ≤ ∑ i ∈ range 2, ∑ j ∈ range 2, (if i = 0 then a else b) * A i j * if j = 0 then a else b
  have q := h fun i => if i = 0 then 0 else 1
  --> q : 0 ≤ ∑ i ∈ range 2, ∑ j ∈ range 2, (if i = 0 then 0 else 1) * A i j * if j = 0 then 0 else 1
  simp [sum_range_succ] at p q
  --> p : 0 ≤ a * A 0 0 * a + a * A 0 1 * b + (b * A 1 0 * a + b * A 1 1 * b);  q : 0 ≤ A 1 1
  rcases ha.eq_or_lt with rfl | ha
  --> ha : 0 ≤ 0;  hb : b ^ 2 ≤ 0 * c
  --> p : 0 ≤ 0 * A 0 0 * 0 + 0 * A 0 1 * b + (b * A 1 0 * 0 + b * A 1 1 * b)
  --> ⊢ 0 ≤ A 0 0 * 0 + (A 0 1 + A 1 0) * b + A 1 1 * c
  · obtain rfl : b = 0 := by simpa using hb
    --> ⊢ 0 ≤ A 0 0 * 0 + (A 0 1 + A 1 0) * 0 + A 1 1 * c
    simp; /-> ⊢ 0 ≤ A 1 1 * c -/ positivity
  --> ha : 0 < a
  · exact nonneg_of_mul_nonneg_right (a := a) (by linarith [mul_le_mul_of_nonneg_left hb q]) ha
namespace Model
variable (m : Model Z)
def R (w : ℕ) : Z →ₗ[ℝ] Z →ₗ[ℝ] ℝ := m.B w-(qB NX (Xm w)).compl₁₂ m.x m.x
lemma R_ap (w z y) : m.R w z y = m.B w z y-qf NX (Xm w) (m.x z) (m.x y) := rfl
def Nk (k : ℕ) : Z →ₗ[ℝ] Z →ₗ[ℝ] ℝ := if k = 0 then m.R 0 else if k = 1 then m.R 1+eps•m.R 0 else m.R 2-lam•m.R 1-Es•m.R 0
lemma Nk_sy (k z y) : m.Nk k z y = m.Nk k y z := by
  have this (w) : m.R w z y = m.R w y z := by
    rw [R_ap, R_ap, m.sy, qf, sum_comm]; congr 1; /-> ⊢ ∑ y_1 ∈ range NX, ∑ x ∈ range NX, m.x z x * Xm w x y_1 * m.x y y_1 = qf NX (Xm w) (m.x y) (m.x z) -/ exact scg fun _ _ => scg fun _ _ => by rw [Xm_sy]; /-> x✝² : x✝³ < NX;  x✝ : x✝¹ < NX  ⊢ m.x z x✝¹ * Xm w x✝³ x✝¹ * m.x y x✝³ = m.x y x✝³ * Xm w x✝³ x✝¹ * m.x z x✝¹ -/ ring
  unfold Nk; /-> ⊢ ((if k = 0 then m.R 0 else if k = 1 then m.R 1 + eps • m.R 0 else m.R 2 - lam • m.R 1 - Es • m.R 0) z) y = ((if k = 0 then m.R 0 else if k = 1 then m.R 1 + eps • m.R 0 else m.R 2 - lam • m.R 1 - Es • m.R 0) y) z -/ split_ifs <;> (try bil) <;> simp only [this]
lemma Nk_nn (k z) : 0 ≤ m.Nk k z z := by
  unfold Nk; split_ifs; /-> h✝ : k = 0  ⊢ 0 ≤ ((m.R 0) z) z -/ exacts [(m.pos z).1, (m.pos z).2.1, (m.pos z).2.2]
lemma Nk_m (k a b) (ha : a < 3) (hb : b < 3) : m.Nk k (m.ψ a) (m.ψ b) = Nm k a b := by
  have this (w) (hw : w < 3) : m.R w (m.ψ a) (m.ψ b) = Br w a b := by
    rw [R_ap, Br, m.bm w hw a ha b hb]; congr 1; /-> ⊢ qf NX (Xm w) (m.x (m.ψ a)) (m.x (m.ψ b)) = ∑ i ∈ range NX, ∑ j ∈ range NX, xp a i * xp b j * Xm w i j -/ exact scg fun i hi => scg fun j hj => by rw [m.xe a ha i hi, m.xe b hb j hj]; /-> i : ℕ;  hi : i < NX;  j : ℕ;  hj : j < NX  ⊢ xp a i * Xm w i j * xp b j = xp a i * xp b j * Xm w i j -/ ring
  unfold Nk Nm; /-> ⊢ ((if k = 0 then m.R 0 else if k = 1 then m.R 1 + eps • m.R 0 else m.R 2 - lam • m.R 1 - Es • m.R 0) (m.ψ a)) (m.ψ b) = if k = 0 then Br 0 a b else if k = 1 then Br 1 a b + eps * Br 0 a b else Br 2 a b - lam * Br 1 a b - Es * Br 0 a b -/ split_ifs <;> simp [this]
lemma B_eq (w) (hw : w < 3) (z y) : m.B w z y = ∑ k ∈ range 3, cf w k*m.Nk k z y+qf NX (Xm w) (m.x z) (m.x y) := by
  interval_cases w <;> simp [sum_range_succ, cf, dl, Nk, R_ap] <;> ring
def Ft (z : Z) (f : ℕ) : ℝ := if f < NX then m.x z f else m.Nk ((f-NX)/3) (m.ψ ((f-NX)%3)) z
def pr (k : ℕ) (z : Z) : Z := z-∑ c ∈ range 3, (∑ a ∈ range 3, Ji k c a*m.Nk k (m.ψ a) z)•m.ψ c
lemma sND (f : ℕ → ℝ) : ∑ i ∈ range ND, f i = ∑ i : Fin NX, f i+∑ i ∈ range 9, f (NX+i) := by rw [ND, sum_range_add, Finset.sum_range]
lemma B_QQ (w) (hw : w < 3) (z y) : qf ND (QQ w) (m.Ft z) (m.Ft y) = m.B w z y-∑ k ∈ range 3, cf w k*m.Nk k (m.pr k z) (m.pr k y) := by
  have e (k) : m.Nk k (m.pr k z) (m.pr k y) = m.Nk k z y-∑ a ∈ range 3, ∑ b ∈ range 3, m.Nk k (m.ψ a) z*Gam k a b*m.Nk k (m.ψ b) y := by
    simp [pr, sum_range_succ, Gam, m.Nk_m, m.Nk_sy k z (m.ψ _)]; ring
  rw [m.B_eq w hw]; simp only [e, qf, sND, Finset.sum_range (n := NX)]
  simp [QQ, Ft, sum_range_succ, dl]; ring
lemma B_El (w) (hw : w < 3) (a) (ha : a < 3) (z) : m.B w (m.ψ a) z = ∑ f ∈ range ND, m.Ft z f*El w a f := by
  have : qf NX (Xm w) (m.x (m.ψ a)) (m.x z) = ∑ f ∈ range NX, m.Ft z f*El w a f := by
    rw [qf, sum_comm]; refine scg fun f hf => ?_
    --> f : ℕ;  hf : f < NX  ⊢ ∑ x ∈ range NX, m.x (m.ψ a) x * Xm w x f * m.x z f = m.Ft z f * El w a f
    simp only [Ft, El, hf, if_true, mul_sum]; /-> ⊢ ∑ x ∈ range NX, m.x (m.ψ a) x * Xm w x f * m.x z f = ∑ i ∈ range NX, m.x z f * (xp a i * Xm w i f) -/ exact scg fun i hi => by rw [m.xe a ha i hi]; /-> i : ℕ;  hi : i < NX  ⊢ xp a i * Xm w i f * m.x z f = m.x z f * (xp a i * Xm w i f) -/ ring
  rw [m.B_eq w hw, this, sND, add_comm, Finset.sum_range]; congr 1
  --> ⊢ ∑ k ∈ range 3, cf w k * ((m.Nk k) (m.ψ a)) z = ∑ i ∈ range 9, m.Ft z (NX + i) * El w a (NX + i)
  interval_cases a <;> simp [sum_range_succ, Ft, El, dl] <;> ring
def A (w : ℕ) (E : ℝ) : Z →ₗ[ℝ] Z →ₗ[ℝ] ℝ := m.B w-E•m.B 0
lemma A_ap (w E z y) : m.A w E z y = m.B w z y-E*m.B 0 z y := rfl
lemma A_sy (w E z y) : m.A w E z y = m.A w E y z := by simp only [A_ap, m.sy _ z]
lemma S_nn (z) : 0 ≤ m.B 0 z z := by
  have : qf NX (Xm 0) (m.x z) (m.x z) = ∑ i ∈ range NX, m.x z i^2 := scg fun i hi => by simp [Xm, dl, hi, sq]
  exact le_trans (by rw [this]; positivity) (sub_nonneg.1 (m.pos z).1)
lemma low (F : Facts) (z) : rlo 0 0*m.B 0 z z ≤ m.B 2 z z := by
  obtain ⟨-, -, -, -, -, a, b⟩ := F.2.2.2.2.2.2.2.2.2.2.2.2.2.2.2.1
  --> a : ∀ k < 3, 0 ≤ cf 2 k - rlo 0 0 * cf 0 k;  b : psd NX fun i j => Xm 2 i j - rlo 0 0 * Xm 0 i j
  have p : 0 ≤ qf NX (Xm 2) (m.x z) (m.x z)-rlo 0 0*qf NX (Xm 0) (m.x z) (m.x z) := (b (m.x z)).trans_eq (by simp only [qf]; merge; /-> ⊢ ∑ x ∈ range NX, ∑ x_1 ∈ range NX, m.x z x * (Xm 2 x x_1 - rlo 0 0 * Xm 0 x x_1) * m.x z x_1 = ∑ x ∈ range NX, ∑ x_1 ∈ range NX, (m.x z x * Xm 2 x x_1 * m.x z x_1 - rlo 0 0 * (m.x z x * Xm 0 x x_1 * m.x z x_1)) -/ exact scg fun _ _ => scg fun _ _ => by ring)
  have q := sum_nonneg fun k hk => mul_nonneg (a k (mem_range.1 hk)) (m.Nk_nn k z)
  --> q : 0 ≤ ∑ i ∈ range 3, (cf 2 i - rlo 0 0 * cf 0 i) * ((m.Nk i) z) z
  rw [m.B_eq 0 (by omega), m.B_eq 2 (by omega)]; simp only [sum_range_succ, sum_range_zero] at q ⊢; /-> q : 0 ≤ 0 + (cf 2 0 - rlo 0 0 * cf 0 0) * ((m.Nk 0) z) z + (cf 2 1 - rlo 0 0 * cf 0 1) * ((m.Nk 1) z) z + (cf 2 2 - rlo 0 0 * cf 0 2) * ((m.Nk 2) z) z  ⊢ rlo 0 0 * (0 + cf 0 0 * ((m.Nk 0) z) z + cf 0 1 * ((m.Nk 1) z) z + cf 0 2 * ((m.Nk 2) z) z + qf NX (Xm 0) (m.x z) (m.x z)) ≤ 0 + cf 2 0 * ((m.Nk 0) z) z + cf 2 1 * ((m.Nk 1) z) z + cf 2 2 * ((m.Nk 2) z) z + qf NX (Xm 2) (m.x z) (m.x z) -/ linarith
lemma q_w (c : ℕ → ℝ) (z y) : qf ND (fun f g => ∑ w ∈ range 3, c w*QQ w f g) (m.Ft z) (m.Ft y) = ∑ w ∈ range 3, c w*(m.B w z y-∑ k ∈ range 3, cf w k*m.Nk k (m.pr k z) (m.pr k y)) := by
  conv_lhs => simp only [qf, mul_sum, sum_mul, sum_comm (t := range 3)]
  --> ⊢ ∑ y_1 ∈ range 3, ∑ x ∈ range ND, ∑ x_1 ∈ range ND, m.Ft z x * (c y_1 * QQ y_1 x x_1) * m.Ft y x_1 = …
  refine scg fun w hw => ?_; rw [← m.B_QQ w hw, qf]; merge; /-> w : ℕ;  hw : w < 3  ⊢ ∑ x ∈ range ND, ∑ x_1 ∈ range ND, m.Ft z x * (c w * QQ w x x_1) * m.Ft y x_1 = ∑ x ∈ range ND, ∑ i ∈ range ND, c w * (m.Ft z x * QQ w x i * m.Ft y i) -/ exact scg fun _ _ => scg fun _ _ => by ring
lemma q_add (n) (A B : Mx) (x y) : qf n (fun i j => A i j+B i j) x y = qf n A x y+qf n B x y := by simp only [qf, mul_add, add_mul, sum_add_distrib]
lemma q_sub (n) (A B : Mx) (x y) : qf n (fun i j => A i j-B i j) x y = qf n A x y-qf n B x y := by simp only [qf, mul_sub, sub_mul, sum_sub_distrib]
lemma q_sum (n) (A : ℕ → Mx) (x y) : qf n (fun i j => ∑ a ∈ range 3, A a i j) x y = ∑ a ∈ range 3, qf n (A a) x y := by simp only [qf, mul_sum, sum_mul, sum_comm (t := range 3)]
def dd (x a : ℕ → ℝ) : ℝ := ∑ i ∈ range ND, x i*a i
lemma q_one (a b x y : ℕ → ℝ) : qf ND (fun i j => a i*b j) x y = dd x a*dd y b := by
  rw [dd, dd, sum_mul_sum]; /-> ⊢ qf ND (fun i j => a i * b j) x y = ∑ i ∈ range ND, ∑ j ∈ range ND, x i * a i * (y j * b j) -/ exact scg fun _ _ => scg fun _ _ => by ring
lemma dd_mul (x a : ℕ → ℝ) (c) : dd x (fun i => c*a i) = c*dd x a := by simp only [dd, mul_sum, mul_left_comm]
lemma dd_El (w a) (hw : w < 3) (ha : a < 3) (E z) : dd (m.Ft z) (fun f => El w a f-E*El 0 a f) = m.A w E (m.ψ a) z := by
  rw [A_ap, m.B_El w hw a ha, m.B_El 0 (by omega) a ha]; merge; /-> ⊢ … = ∑ x ∈ range ND, (m.Ft z x * El w a x - E * (m.Ft z x * El 0 a x)) -/ exact scg fun _ _ => by ring
lemma raw (F : Facts) {E v} (lo : rlo 0 0 ≤ E) (hA : ∀ z, 0 ≤ m.A 2 E z z) (v0 : 0 ≤ v) (v5 : v ≤ 5) {z} (s : m.B 0 z z = 1) (e : m.B 2 z z = E) (hv : m.B 1 z z = v) : (∀ y, m.Ft y 0 = 0 → 2*m.A 1 v y z-m.A 2 E y y+m.B 0 y y/1000000 ≤ Ub/2) ∧ ∃ y : ℕ → ℝ, Lb/2 ≤ 2*m.A 1 v (∑ a ∈ range 3, (y a : ℝ)•m.ψ a) z-m.A 2 E (∑ a ∈ range 3, y a•m.ψ a) (∑ a ∈ range 3, y a•m.ψ a) := by
  obtain ⟨⟨a, b, c, d, d', -⟩, t, l, -⟩ := F.2.2.2.2.2.2.2.2.2.2.2.2.2.2.2
  --> a : 0 < Bm 0 0 0;  b : Bm 2 0 0 ≤ rhi 0 0 * Bm 0 0 0;  c : 0 < NR;  d : rlo 0 1 ≤ 0;  d' : 5 ≤ rhi 0 1
  --> t : ∀ n < NR, rch n = 0 ∨ n < rch n ∧ rch n + 1 < NR ∧ rsd n < 2 ∧ rlo (rch n + 1) (rsd n) ≤ rhi (rch n) (rsd n) ∧ ∀ d < 2, rlo (rch n) d ≤ rlo n d ∧ rhi n d ≤ rhi (rch n + 1) d ∧ (d = rsd n ∨ rhi n d ≤ rhi (rch n) d ∧ rlo (rch n + 1) d ≤ rlo n d)
  --> l : ∀ n < NR, 0 < rch n ∨ ∀ i < 2, ∀ j < 2, (∀ k < 3, (psd 2 fun r s => ∑ w ∈ range 3, ZU n (rc n 0 i) (rc n 1 j) w r s * cf w k) ∧ 0 ≤ ∑ w ∈ range 3, ZL n (rc n 0 i) (rc n 1 j) w * cf w k) ∧ (psd (2 * ND) fun p q => MU n (rc n 0 i) (rc n 1 j) (p / ND) (p % ND) (q / ND) (q % ND)) ∧ psd ND fun f g => ML n (rc n 0 i) (rc n 1 j) f g
  have hi : E ≤ rhi 0 0 := by
    have := hA (m.ψ 0); simp [A_ap, m.bm] at this; /-> this : E * Bm 0 0 0 ≤ Bm 2 0 0 -/ exact le_of_mul_le_mul_right (this.trans b) a
  obtain ⟨n, hn, c0, bx⟩ := tree_leaf t (fun d => if d = 0 then E else v) 0 c fun d hd => by interval_cases d <;> simp <;> constructor <;> linarith
  --> n : ℕ;  hn : n < NR;  c0 : rch n = 0
  --> bx : ∀ d < 2, (rlo n d ≤ if d = 0 then E else v) ∧ (if d = 0 then E else v) ≤ rhi n d
  replace l := (l n hn).resolve_left (by omega)
  --> l : ∀ i < 2, ∀ j < 2, (∀ k < 3, (psd 2 fun r s => ∑ w ∈ range 3, ZU n (rc n 0 i) (rc n 1 j) w r s * cf w k) ∧ 0 ≤ ∑ w ∈ range 3, ZL n (rc n 0 i) (rc n 1 j) w * cf w k) ∧ (psd (2 * ND) fun p q => MU n (rc n 0 i) (rc n 1 j) (p / ND) (p % ND) (q / ND) (q % ND)) ∧ psd ND fun f g => ML n (rc n 0 i) (rc n 1 j) f g
  have b0 : _ ≤ E ∧ E ≤ _ := bx 0 (by omega)
  --> b0 : rlo n 0 ≤ E ∧ E ≤ rhi n 0
  have b1 : _ ≤ v ∧ v ≤ _ := bx 1 (by omega)
  --> b1 : rlo n 1 ≤ v ∧ v ≤ rhi n 1
  have n0 : 0 < ND := by rw [ND]; /-> ⊢ 0 < NX + 9 -/ omega
  clear t
  constructor
  --> ⊢ ∀ (y : Z), m.Ft y 0 = 0 → 2 * ((m.A 1 v) y) z - ((m.A 2 E) y) y + ((m.B 0) y) y / 1000000 ≤ Ub / 2
  · intro y hy
    --> y : Z;  hy : m.Ft y 0 = 0
    have := box2 (fun E v => ∑ w ∈ range 3, (ZU n E v w 0 0*m.B w z z+(ZU n E v w 0 1+ZU n E v w 1 0)*m.B w y z+ZU n E v w 1 1*m.B w y y)+∑ a ∈ range 3, m.A 2 E (m.ψ a) z*(dd (m.Ft z) (fun g => mU n a g)+dd (m.Ft y) fun g => mU n a (ND+g))) (fun E v => by simp [sum_range_succ, ZU, cA, cV, A_ap]; ring) b0 b1 fun i hi j hj => by
      --> i : ℕ;  hi : i < 2;  j : ℕ;  hj : j < 2
      --> ⊢ 0 ≤ ∑ w ∈ range 3, (ZU n (rc n 0 i) (rc n 1 j) w 0 0 * ((m.B w) z) z + (ZU n (rc n 0 i) (rc n 1 j) w 0 1 + ZU n (rc n 0 i) (rc n 1 j) w 1 0) * ((m.B w) y) z + ZU n (rc n 0 i) (rc n 1 j) w 1 1 * ((m.B w) y) y) + ∑ a ∈ range 3, ((m.A 2 (rc n 0 i)) (m.ψ a)) z * ((dd (m.Ft z) fun g => mU n a g) + dd (m.Ft y) fun g => mU n a (ND + g))
      obtain ⟨p, q, -⟩ := l i hi j hj
      --> p : ∀ k < 3, (psd 2 fun r s => ∑ w ∈ range 3, ZU n (rc n 0 i) (rc n 1 j) w r s * cf w k) ∧ 0 ≤ ∑ w ∈ range 3, ZL n (rc n 0 i) (rc n 1 j) w * cf w k
      --> q : psd (2 * ND) fun p q => MU n (rc n 0 i) (rc n 1 j) (p / ND) (p % ND) (q / ND) (q % ND)
      generalize rc n 0 i = E at p q; generalize rc n 1 j = v at p q
      --> lo : rlo 0 0 ≤ E✝;  hA : ∀ (z : Z), 0 ≤ ((m.A 2 E✝) z) z;  v0 : 0 ≤ v✝;  v5 : v✝ ≤ 5
      --> e : ((m.B 2) z) z = E✝;  hv : ((m.B 1) z) z = v✝;  hi✝ : E✝ ≤ rhi 0 0
      --> bx : ∀ d < 2, (rlo n d ≤ if d = 0 then E✝ else v✝) ∧ (if d = 0 then E✝ else v✝) ≤ rhi n d
      --> b0 : rlo n 0 ≤ E✝ ∧ E✝ ≤ rhi n 0;  b1 : rlo n 1 ≤ v✝ ∧ v✝ ≤ rhi n 1
      --> p : ∀ k < 3, (psd 2 fun r s => ∑ w ∈ range 3, ZU n E v w r s * cf w k) ∧ 0 ≤ ∑ w ∈ range 3, ZL n E v w * cf w k
      --> q : psd (2 * ND) fun p q => MU n E v (p / ND) (p % ND) (q / ND) (q % ND)
      --> ⊢ 0 ≤ ∑ w ∈ range 3, (ZU n E v w 0 0 * ((m.B w) z) z + (ZU n E v w 0 1 + ZU n E v w 1 0) * ((m.B w) y) z + ZU n E v w 1 1 * ((m.B w) y) y) + ∑ a ∈ range 3, ((m.A 2 E) (m.ψ a)) z * …
      have p := sum_nonneg fun k hk => psd2 (p k (mem_range.1 hk)).1 (m.Nk_nn k (m.pr k z)) (m.Nk_nn k (m.pr k y)) (bcs _ (m.Nk_sy k) (m.Nk_nn k) _ _)
      --> p : 0 ≤ ∑ i ∈ range 3, ((∑ w ∈ range 3, ZU n E v w 0 0 * cf w i) * ((m.Nk i) (m.pr i z)) (m.pr i z) + (∑ w ∈ range 3, ZU n E v w 0 1 * cf w i + ∑ w ∈ range 3, ZU n E v w 1 0 * cf w i) * ((m.Nk i) (m.pr i z)) (m.pr i y) + (∑ w ∈ range 3, ZU n E v w 1 1 * cf w i) * ((m.Nk i) (m.pr i y)) (m.pr i y))
      have q : 0 ≤ qf ND (MU n E v 0 · 0 ·) (m.Ft z) (m.Ft z)+qf ND (MU n E v 0 · 1 ·) (m.Ft z) (m.Ft y)+(qf ND (MU n E v 1 · 0 ·) (m.Ft y) (m.Ft z)+qf ND (MU n E v 1 · 1 ·) (m.Ft y) (m.Ft y)) := (q fun p => if p < ND then m.Ft z p else m.Ft y (p-ND)).trans_eq (by
        simp only [two_mul, sum_range_add, qf]; merge; refine scg fun f hf => scg fun g hg => ?_
        --> f : ℕ;  hf : f < ND;  g : ℕ;  hg : g < ND  ⊢ (long)
        simp [hf, hg, n0, Nat.div_eq_of_lt, Nat.mod_eq_of_lt])
      have d0 : dd (m.Ft y) (dl · 0) = 0 := by simp [dd, dl, hy]
      simp only [MU, if_true, one_ne_zero, if_false, q_add, q_w] at q
      simp only [q_sum, q_one, d0] at q
      simp (disch := omega) only [sum_range_succ, sum_range_zero, dd_El, zero_mul, zero_add, one_mul, m.sy _ z y, m.Nk_sy _ (m.pr _ y) (m.pr _ z)] at p q ⊢
      linarith
    --> this : 0 ≤ ∑ w ∈ range 3, (ZU n E v w 0 0 * ((m.B w) z) z + (ZU n E v w 0 1 + ZU n E v w 1 0) * ((m.B w) y) z + ZU n E v w 1 1 * ((m.B w) y) y) + ∑ a ∈ range 3, ((m.A 2 E) (m.ψ a)) z * ((dd (m.Ft z) fun g => mU n a g) + dd (m.Ft y) fun g => mU n a (ND + g))
    have az (y) : m.A 2 E y z = 0 := by simpa [m.A_ap 2 E z z, s, e] using bcs _ (m.A_sy 2 E) hA y z
    simp only [az] at this; simp [sum_range_succ, ZU, cA, cV, dl, s, e, hv] at this
    --> this : 0 ≤ Ub / 2 + -(mm n 0 * E) + -(mm n 1 * v) + (-(mm n 2 * E) + v + (-(mm n 2 * E) + v)) * ((m.B 0) y) z + (-E - 1000000⁻¹) * ((m.B 0) y) y + (mm n 1 * v + (-1 + -1) * ((m.B 1) y) z) + (mm n 0 * E + (mm n 2 + mm n 2) * ((m.B 2) y) z + ((m.B 2) y) y)
    have h := congr(mm n 2*$(az y)); simp only [A_ap] at h ⊢; /-> h : mm n 2 * (((m.B 2) y) z - E * ((m.B 0) y) z) = mm n 2 * 0  ⊢ 2 * (((m.B 1) y) z - v * ((m.B 0) y) z) - (((m.B 2) y) y - E * ((m.B 0) y) y) + ((m.B 0) y) y / 1000000 ≤ Ub / 2 -/ linarith
  --> ⊢ ∃ y, Lb / 2 ≤ 2 * ((m.A 1 v) (∑ a ∈ range 3, y a • m.ψ a)) z - ((m.A 2 E) (∑ a ∈ range 3, y a • m.ψ a)) (∑ a ∈ range 3, y a • m.ψ a)
  · refine ⟨fun a => dd (m.Ft z) (mC n a), ?_⟩
    --> ⊢ Lb / 2 ≤ 2 * ((m.A 1 v) (∑ a ∈ range 3, (fun a => dd (m.Ft z) (mC n a)) a • m.ψ a)) z - ((m.A 2 E) (∑ a ∈ range 3, (fun a => dd (m.Ft z) (mC n a)) a • m.ψ a)) (∑ a ∈ range 3, (fun a => dd (m.Ft z) (mC n a)) a • m.ψ a)
    set y := ∑ a ∈ range 3, dd (m.Ft z) (mC n a)•m.ψ a with hy
    --> ⊢ Lb / 2 ≤ 2 * ((m.A 1 v) y) z - ((m.A 2 E) y) y
    have := box2 (fun E v => ∑ w ∈ range 3, ZL n E v w*m.B w z z+2*m.A 1 v y z-m.A 2 E y y+∑ a ∈ range 3, m.A 2 E (m.ψ a) z*dd (m.Ft z) (mL n a)) (fun E v => by simp [sum_range_succ, ZL, cA, cV, A_ap]; ring) b0 b1 fun i hi j hj => by
      --> i : ℕ;  hi : i < 2;  j : ℕ;  hj : j < 2
      --> ⊢ 0 ≤ ∑ w ∈ range 3, ZL n (rc n 0 i) (rc n 1 j) w * ((m.B w) z) z + 2 * ((m.A 1 (rc n 1 j)) y) z - ((m.A 2 (rc n 0 i)) y) y + ∑ a ∈ range 3, ((m.A 2 (rc n 0 i)) (m.ψ a)) z * dd (m.Ft z) (mL n a)
      obtain ⟨p, -, q⟩ := l i hi j hj
      --> p : ∀ k < 3, (psd 2 fun r s => ∑ w ∈ range 3, ZU n (rc n 0 i) (rc n 1 j) w r s * cf w k) ∧ 0 ≤ ∑ w ∈ range 3, ZL n (rc n 0 i) (rc n 1 j) w * cf w k
      --> q : psd ND fun f g => ML n (rc n 0 i) (rc n 1 j) f g
      generalize rc n 0 i = E at p q; generalize rc n 1 j = v at p q
      --> lo : rlo 0 0 ≤ E✝;  hA : ∀ (z : Z), 0 ≤ ((m.A 2 E✝) z) z;  v0 : 0 ≤ v✝;  v5 : v✝ ≤ 5
      --> e : ((m.B 2) z) z = E✝;  hv : ((m.B 1) z) z = v✝;  hi✝ : E✝ ≤ rhi 0 0
      --> bx : ∀ d < 2, (rlo n d ≤ if d = 0 then E✝ else v✝) ∧ (if d = 0 then E✝ else v✝) ≤ rhi n d
      --> b0 : rlo n 0 ≤ E✝ ∧ E✝ ≤ rhi n 0;  b1 : rlo n 1 ≤ v✝ ∧ v✝ ≤ rhi n 1
      --> p : ∀ k < 3, (psd 2 fun r s => ∑ w ∈ range 3, ZU n E v w r s * cf w k) ∧ 0 ≤ ∑ w ∈ range 3, ZL n E v w * cf w k
      --> q : psd ND fun f g => ML n E v f g
      --> ⊢ 0 ≤ ∑ w ∈ range 3, ZL n E v w * ((m.B w) z) z + 2 * ((m.A 1 v) y) z - ((m.A 2 E) y) y + ∑ a ∈ range 3, ((m.A 2 E) (m.ψ a)) z * dd (m.Ft z) (mL n a)
      have p := sum_nonneg fun k hk => mul_nonneg (p k (mem_range.1 hk)).2 (m.Nk_nn k (m.pr k z))
      --> p : 0 ≤ ∑ i ∈ range 3, (∑ w ∈ range 3, ZL n E v w * cf w i) * ((m.Nk i) (m.pr i z)) (m.pr i z)
      have q : 0 ≤ qf ND (fun f g => ML n E v f g) (m.Ft z) (m.Ft z) := q _
      simp only [ML, q_add, q_w] at q
      --> q : 0 ≤ ∑ w ∈ range 3, ZL n E v w * (((m.B w) z) z - ∑ k ∈ range 3, cf w k * ((m.Nk k) (m.pr k z)) (m.pr k z)) + qf ND (fun i j => ∑ a ∈ range 3, ((El 2 a i - E * El 0 a i) * mL n a j + 2 * (El 1 a i - v * El 0 a i) * mC n a j - ∑ b ∈ range 3, (Bm 2 a b - E * Bm 0 a b) * mC n a i * mC n b j)) (m.Ft z) (m.Ft z)
      simp only [q_sum, q_add, q_sub, q_one, dd_mul] at q
      --> q : 0 ≤ … + ∑ x ∈ range 3, ((dd (m.Ft z) fun i => El 2 x i - E * El 0 x i) * dd (m.Ft z) (mL n x) + (2 * dd (m.Ft z) fun i => El 1 x i - v * El 0 x i) * dd (m.Ft z) (mC n x) - ∑ x_1 ∈ range 3, (Bm 2 x x_1 - E * Bm 0 x x_1) * dd (m.Ft z) (mC n x) * dd (m.Ft z) (mC n x_1))
      simp only [hy]; bil
      --> ⊢ 0 ≤ … + 2 * ∑ x ∈ range 3, dd (m.Ft z) (mC n x) * ((m.A 1 v) (m.ψ x)) z - ∑ x ∈ range 3, dd (m.Ft z) (mC n x) * ∑ x_1 ∈ range 3, dd (m.Ft z) (mC n x_1) * ((m.A 2 E) (m.ψ x_1)) (m.ψ x) + …
      simp (disch := omega) only [sum_range_succ, sum_range_zero, dd_El] at p q ⊢
      --> p : 0 ≤ 0 + (0 + ZL n E v 0 * cf 0 0 + ZL n E v 1 * cf 1 0 + ZL n E v 2 * cf 2 0) * ((m.Nk 0) (m.pr 0 z)) (m.pr 0 z) + (0 + ZL n E v 0 * cf 0 1 + ZL n E v 1 * cf 1 1 + ZL n E v 2 * cf 2 1) * ((m.Nk 1) (m.pr 1 z)) (m.pr 1 z) + (0 + ZL n E v 0 * cf 0 2 + ZL n E v 1 * cf 1 2 + ZL n E v 2 * cf 2 2) * ((m.Nk 2) (m.pr 2 z)) (m.pr 2 z)
      --> ⊢ (long)
      have e (a b) (ha : a < 3) (hb : b < 3) : m.A 2 E (m.ψ a) (m.ψ b) = Bm 2 a b-E*Bm 0 a b := by simp (disch := omega) only [A_ap, m.bm]
      simp (disch := omega) only [e]; linarith
    --> this : 0 ≤ ∑ w ∈ range 3, ZL n E v w * ((m.B w) z) z + 2 * ((m.A 1 v) y) z - ((m.A 2 E) y) y + ∑ a ∈ range 3, ((m.A 2 E) (m.ψ a)) z * dd (m.Ft z) (mL n a)
    have az (y) : m.A 2 E y z = 0 := by simpa [m.A_ap 2 E z z, s, e] using bcs _ (m.A_sy 2 E) hA y z
    simp only [az] at this; simp [sum_range_succ, ZL, cA, cV, dl, s, e, hv] at this; /-> this : ((m.A 2 E) y) y ≤ -(mm n 3 * E) + -(mm n 4 * v) - Lb / 2 + mm n 4 * v + mm n 3 * E + 2 * ((m.A 1 v) y) z -/ linarith
lemma resp (F : Facts) {E v} (lo : rlo 0 0 ≤ E) (hA : ∀ z, 0 ≤ m.A 2 E z z) (v0 : 0 ≤ v) (v5 : v ≤ 5) {z} (s : m.B 0 z z = 1) (e : m.B 2 z z = E) (hv : m.B 1 z z = v) (y) : 2*m.A 1 v y z-m.A 2 E y y ≤ Ub/2 ∧ m.B 0 y y-m.B 0 y z^2 ≤ 1000000*m.A 2 E y y := by
  have x0 (y) : m.Ft y 0 = m.x y 0 := if_pos (by have := F.2.2.2.2.2.2.2.2.2.1; /-> this : 0 < kap0 ∧ 0 < tt 1 ∧ NV + 2 ≤ M ∧ NX + 2 ≤ M ∧ 0 < NX ∧ ∀ b < 16, ∀ k < nk b, Numerics.ker (ym b k) = 1  ⊢ 0 < NX -/ omega)
  have r := (m.raw F lo hA v0 v5 s e hv).1; simp only [x0] at r
  --> r : ∀ (y : Z), m.x y 0 = 0 → 2 * ((m.A 1 v) y) z - ((m.A 2 E) y) y + ((m.B 0) y) y / 1000000 ≤ Ub / 2
  have az (y) : m.A 2 E y z = 0 := by simpa [m.A_ap 2 E z z, s, e] using bcs _ (m.A_sy 2 E) hA y z
  have g (y) (h : m.x y 0 = 0) : m.B 0 y y ≤ 1000000*m.A 2 E y y := by
    by_contra! c
    --> c : 1000000 * ((m.A 2 E) y) y < ((m.B 0) y) y  ⊢ False
    obtain ⟨t, ht⟩ := (((tendsto_pow_atTop two_ne_zero).atTop_mul_const (sub_pos.2 c)).eventually_gt_atTop (500000*Ub)).exists
    --> t : ℝ;  ht : 500000 * Ub < t ^ 2 * (((m.B 0) y) y - 1000000 * ((m.A 2 E) y) y)
    have a := r (t•y) (by simp [h]); have b := r (-t•y) (by simp [h]); bil at a b; /-> a : 2 * (t * ((m.A 1 v) y) z) - t * (t * ((m.A 2 E) y) y) + t * (t * ((m.B 0) y) y) / 1000000 ≤ Ub / 2;  b : 2 * (-t * ((m.A 1 v) y) z) - -t * (-t * ((m.A 2 E) y) y) + -t * (-t * ((m.B 0) y) y) / 1000000 ≤ Ub / 2 -/ linarith
  have n : m.x z 0 ≠ 0 := fun h => by linarith [g z h, az z]
  obtain ⟨t, h⟩ : ∃ t : ℝ, m.x (y-t•z) 0 = 0 := ⟨m.x y 0/m.x z 0, by simp [n]⟩
  have a := r _ h; have b := g _ h; have c := m.S_nn (y-t•z); bil at a b c
  --> a : 2 * (((m.A 1 v) y) z - t * ((m.A 1 v) z) z) - (((m.A 2 E) y) y - t * ((m.A 2 E) z) y - t * (((m.A 2 E) y) z - t * ((m.A 2 E) z) z)) + (((m.B 0) y) y - t * ((m.B 0) z) y - t * (((m.B 0) y) z - t * ((m.B 0) z) z)) / 1000000 ≤ Ub / 2
  --> b : ((m.B 0) y) y - t * ((m.B 0) z) y - t * (((m.B 0) y) z - t * ((m.B 0) z) z) ≤ 1000000 * (((m.A 2 E) y) y - t * ((m.A 2 E) z) y - t * (((m.A 2 E) y) z - t * ((m.A 2 E) z) z))
  --> c : 0 ≤ ((m.B 0) y) y - t * ((m.B 0) z) y - t * (((m.B 0) y) z - t * ((m.B 0) z) z)
  simp only [m.A_sy _ _ z y, m.sy _ z y, az, s, m.A_ap 1 v z z, hv] at a b c
  --> a : 2 * (((m.A 1 v) y) z - t * (v - v * 1)) - (((m.A 2 E) y) y - t * 0 - t * (0 - t * 0)) + (((m.B 0) y) y - t * ((m.B 0) y) z - t * (((m.B 0) y) z - t * 1)) / 1000000 ≤ Ub / 2
  --> b : ((m.B 0) y) y - t * ((m.B 0) y) z - t * (((m.B 0) y) z - t * 1) ≤ 1000000 * (((m.A 2 E) y) y - t * 0 - t * (0 - t * 0))
  --> c : 0 ≤ ((m.B 0) y) y - t * ((m.B 0) y) z - t * (((m.B 0) y) z - t * 1)
  exact ⟨by linarith, by linarith [sq_nonneg (t-m.B 0 y z)]⟩
end Model
end

end
section
-- Resp
abbrev Mol := molecule 5 3 nuclei
abbrev Cfg := Fin 5 → Space
structure Sys (X : Type) [SeminormedAddCommGroup X] [NormedSpace ℝ X] extends Model X where
  F : Facts
  bd : ∀ w, ∃ K ≥ 0, ∀ f g, ‖B w f g‖ ≤ K*‖f‖*‖g‖
  xb : ∀ i, ∃ K ≥ 0, ∀ f, ‖x f i‖ ≤ K*‖f‖
  C : Submodule ℝ X
  dn : Dense (C : Set X)
  fn : X → Cfg → ℝ
  st : ∀ g, Mol.IsState g ↔ ∃ f, (f ∈ C ∧ B 0 f f = 1) ∧ fn f = g
  en : ∀ f, B 0 f f = 1 → Mol.energy (fn f) = B 2 f f+nuclearRepulsion nuclei
  i0 : ∀ f g, ∫ x, fn f x*fn g x = B 0 f g
  i1 : ∀ f g, ∫ x, (probe*fn f) x*fn g x = B 1 f g
  v5 : ∀ f, 0 ≤ B 1 f f ∧ B 1 f f ≤ 5*B 0 f f
abbrev UF : Filter ℕ := hyperfilter ℕ
lemma ulim {u : ℕ → ℝ} (K) (h : ∀ n, ‖u n‖ ≤ K) : Tendsto u UF (𝓝 (limUnder UF u)) := by
  obtain ⟨a, -, h⟩ := (isCompact_closedBall (0:ℝ) K).ultrafilter_le_nhds ((hyperfilter ℕ).map u) (tendsto_principal.2 (.of_forall fun n => by simpa using h n))
  --> a : ℝ;  h : ↑(Ultrafilter.map u (hyperfilter ℕ)) ≤ 𝓝 a
  exact tendsto_nhds_limUnder ⟨a, h⟩
section
variable {X : Type} [SeminormedAddCommGroup X] [NormedSpace ℝ X]
variable (X) in
def BS : Submodule ℝ (ℕ → X) where
  carrier := {s | ∃ K, ∀ n, ‖s n‖ ≤ K}
  zero_mem' := ⟨0, by simp⟩
  add_mem' := fun ⟨a, h⟩ ⟨b, k⟩ => ⟨a+b, fun n => norm_add_le_of_le (h n) (k n)⟩
  smul_mem' := fun c s ⟨a, h⟩ => ⟨‖c‖*a, fun n => by rw [Pi.smul_apply, norm_smul]; gcongr; /-> ⊢ ‖s n‖ ≤ a -/ exact h n⟩
def cst : X →ₗ[ℝ] BS X := ⟨⟨fun f => ⟨fun _ => f, _, fun _ => le_rfl⟩, fun _ _ => rfl⟩, fun _ _ => rfl⟩
lemma Pos.lim {ι} {l : Filter ι} [l.NeBot] {b x : ι → ℕ → ℝ} {B X : ℕ → ℝ} (hb : ∀ w, Tendsto (b · w) l (𝓝 (B w))) (hx : ∀ w, Tendsto (x · w) l (𝓝 (X w))) (h : ∀ n, Pos (b n) (x n)) : Pos B X := by
  have r (w) : Tendsto (fun n => b n w-qf NX (Xm w) (x n) (x n)) l (𝓝 (B w-qf NX (Xm w) X X)) := (hb w).sub (tendsto_finset_sum _ fun i _ => tendsto_finset_sum _ fun j _ => ((hx i).mul_const _).mul (hx j))
  exact ⟨ge_of_tendsto' (r 0) fun n => (h n).1, ge_of_tendsto' ((r 1).add ((r 0).const_mul _)) fun n => (h n).2.1, ge_of_tendsto' (((r 2).sub ((r 1).const_mul _)).sub ((r 0).const_mul _)) fun n => (h n).2.2⟩
namespace Sys
variable (S : Sys X)
lemma tB0 (w) (s t : BS X) : Tendsto (fun n => S.B w (s.1 n) (t.1 n)) UF (𝓝 (limUnder UF fun n => S.B w (s.1 n) (t.1 n))) := by
  obtain ⟨K, k, h⟩ := S.bd w; obtain ⟨a, ha⟩ := s.2; obtain ⟨b, hb⟩ := t.2
  --> K : ℝ;  k : K ≥ 0;  h : ∀ (f g : X), ‖((S.B w) f) g‖ ≤ K * ‖f‖ * ‖g‖;  a : ℝ
  --> ha : ∀ (n : ℕ), ‖↑s n‖ ≤ a;  b : ℝ;  hb : ∀ (n : ℕ), ‖↑t n‖ ≤ b
  have := (norm_nonneg _).trans (ha 0)
  --> this : 0 ≤ a
  exact ulim (K*a*b) fun n => (h _ _).trans (by gcongr; /-> n : ℕ  ⊢ ‖↑s n‖ ≤ a -/ exacts [ha n, hb n])
lemma tx0 (i) (s : BS X) : Tendsto (fun n => S.x (s.1 n) i) UF (𝓝 (limUnder UF fun n => S.x (s.1 n) i)) := by
  obtain ⟨K, k, h⟩ := S.xb i; obtain ⟨a, ha⟩ := s.2
  --> K : ℝ;  k : K ≥ 0;  h : ∀ (f : X), ‖S.x f i‖ ≤ K * ‖f‖;  a : ℝ;  ha : ∀ (n : ℕ), ‖↑s n‖ ≤ a
  exact ulim (K*a) fun n => (h _).trans (by gcongr; exact ha n)
def U : Model (BS X) where
  B w := LinearMap.mk₂ ℝ (fun s t => limUnder UF fun n => S.B w (s.1 n) (t.1 n))
    (fun a b c => by simpa using ((S.tB0 w a c).add (S.tB0 w b c)).limUnder_eq) (fun a b c => by simpa using ((S.tB0 w b c).const_mul a).limUnder_eq)
    (fun a b c => by simpa using ((S.tB0 w a b).add (S.tB0 w a c)).limUnder_eq) (fun a b c => by simpa using ((S.tB0 w b c).const_mul a).limUnder_eq)
  x := ⟨⟨fun s i => limUnder UF fun n => S.x (s.1 n) i, fun a b => funext fun i => by simpa using ((S.tx0 i a).add (S.tx0 i b)).limUnder_eq⟩, fun a b => funext fun i => by simpa using ((S.tx0 i b).const_mul a).limUnder_eq⟩
  ψ a := cst (S.ψ a)
  sy w z y := by simp only [LinearMap.mk₂_apply, S.sy w (z.1 _)]
  pos z := Pos.lim (S.tB0 · z z) (S.tx0 · z) fun n => S.pos (z.1 n)
  bm w hw a ha b hb := tendsto_const_nhds.limUnder_eq.trans (S.bm w hw a ha b hb)
  xe a ha i hi := tendsto_const_nhds.limUnder_eq.trans (S.xe a ha i hi)
lemma tB (w) (s t : BS X) : Tendsto (fun n => S.B w (s.1 n) (t.1 n)) UF (𝓝 (S.U.B w s t)) := S.tB0 w s t
lemma tc (w f) (t : BS X) : Tendsto (fun n => S.B w f (t.1 n)) UF (𝓝 (S.U.B w (cst f) t)) := S.tB w (cst f) t
lemma tA (w E) (s t : BS X) : Tendsto (fun n => S.A w E (s.1 n) (t.1 n)) UF (𝓝 (S.U.A w E s t)) := (S.tB w s t).sub ((S.tB 0 s t).const_mul E)
lemma cB (w f g) : S.U.B w (cst f) (cst g) = S.B w f g := tendsto_nhds_unique (S.tB ..) tendsto_const_nhds
lemma cAA (w E f g) : S.U.A w E (cst f) (cst g) = S.A w E f g := by simp only [Model.A_ap, cB]
def St (f : X) : Prop := f ∈ S.C ∧ S.B 0 f f = 1
def E0 : ℝ := Mol.groundEnergy-nuclearRepulsion nuclei
lemma nrm {f} (c : f ∈ S.C) (h : 0 < S.B 0 f f) : ∃ (t : ℝ) (g : X), S.St g ∧ f = t•g := by
  have := Real.sqrt_pos.2 h
  --> this : 0 < √(((S.B 0) f) f)
  refine ⟨√(S.B 0 f f), (√(S.B 0 f f))⁻¹•f, ⟨S.C.smul_mem _ c, ?_⟩, by simp [this.ne']⟩
  --> ⊢ ((S.B 0) ((√(((S.B 0) f) f))⁻¹ • f)) ((√(((S.B 0) f) f))⁻¹ • f) = 1
  bil; field_simp; /-> ⊢ ((S.B 0) f) f = √(((S.B 0) f) f) ^ 2 -/ rw [Real.sq_sqrt h.le]
lemma cont (w) : Continuous fun f => S.B w f f := by
  obtain ⟨K, -, h⟩ := S.bd w
  --> K : ℝ;  h : ∀ (f g : X), ‖((S.B w) f) g‖ ≤ K * ‖f‖ * ‖g‖
  exact ((S.B w).mkContinuous₂ K h).continuous.clm_apply continuous_id
lemma glb : IsGLB ((fun f => S.B 2 f f) '' {f | S.St f}) E0 := by
  obtain ⟨f, c, h⟩ := S.dn.exists_mem_open (isOpen_lt (continuous_const (y := 0)) (S.cont 0)) ⟨S.ψ 0, by simpa [S.bm] using S.F.2.2.2.2.2.2.2.2.2.2.2.2.2.2.2.1.1⟩
  --> f : X;  c : f ∈ ↑S.C;  h : f ∈ {b | 0 < ((S.B 0) b) b}
  obtain ⟨-, g, h, -⟩ := S.nrm c h
  --> g : X;  h : S.St g
  have e (a) : a+nuclearRepulsion nuclei ∈ lowerBounds (Mol.energy '' {ψ | Mol.IsState ψ}) ↔ a ∈ lowerBounds ((fun f => S.B 2 f f) '' {f | S.St f}) := by
    constructor
    --> ⊢ a + nuclearRepulsion nuclei ∈ lowerBounds (Mol.energy '' {ψ | Mol.IsState ψ}) → a ∈ lowerBounds ((fun f => ((S.B 2) f) f) '' {f | S.St f})
    · rintro h _ ⟨f, s, rfl⟩; /-> c : f✝ ∈ ↑S.C;  h✝¹ : f✝ ∈ {b | 0 < ((S.B 0) b) b};  h : a + nuclearRepulsion nuclei ∈ lowerBounds (Mol.energy '' {ψ | Mol.IsState ψ});  s : f ∈ {f | S.St f}  ⊢ a ≤ (fun f => ((S.B 2) f) f) f -/ simpa [S.en f s.2] using h ⟨_, (S.st _).2 ⟨f, s, rfl⟩, rfl⟩
    --> ⊢ … → a + nuclearRepulsion nuclei ∈ lowerBounds (Mol.energy '' {ψ | Mol.IsState ψ})
    · rintro h _ ⟨f, s0, rfl⟩; obtain ⟨f, s, rfl⟩ := (S.st _).1 s0; /-> c : f✝ ∈ ↑S.C;  h✝¹ : f✝ ∈ {b | 0 < ((S.B 0) b) b};  h : a ∈ lowerBounds ((fun f => ((S.B 2) f) f) '' {f | S.St f});  s : f ∈ S.C ∧ ((S.B 0) f) f = 1;  s0 : S.fn f ∈ {ψ | Mol.IsState ψ}  ⊢ a + nuclearRepulsion nuclei ≤ Mol.energy (S.fn f) -/ simpa [S.en f s.2] using h ⟨f, s, rfl⟩
  have : IsGLB _ Mol.groundEnergy := isGLB_csInf ⟨_, _, (S.st _).2 ⟨g, h, rfl⟩, rfl⟩ ⟨_, (e (rlo 0 0)).2 (by rintro _ ⟨f, s, rfl⟩; /-> c : f✝ ∈ ↑S.C;  h✝ : f✝ ∈ {b | 0 < ((S.B 0) b) b};  s : f ∈ {f | S.St f}  ⊢ rlo 0 0 ≤ (fun f => ((S.B 2) f) f) f -/ simpa [s.2] using S.low S.F f)⟩
  --> this : IsGLB (Mol.energy '' {ψ | Mol.IsState ψ}) Mol.groundEnergy
  exact isGLB_iff_le_iff.2 fun a => by rw [← e, ← le_isGLB_iff this, E0, le_sub_iff_add_le]
lemma A_nn (f) : 0 ≤ S.A 2 E0 f f := by
  refine S.dn.induction (P := fun f => 0 ≤ S.A 2 E0 f f) (fun f c => ?_) (isClosed_le continuous_const ((S.cont 2).sub ((S.cont 0).const_mul E0))) f
  --> c : f ∈ ↑S.C
  rcases (S.S_nn f).eq_or_lt with h | h
  --> h : 0 = ((S.B 0) f) f
  · simpa [Model.A_ap, ← h] using S.low S.F f
  --> h : 0 < ((S.B 0) f) f
  · obtain ⟨t, g, h1, rfl⟩ := S.nrm c h
    --> t : ℝ;  g : X;  h1 : S.St g;  c : t • g ∈ ↑S.C;  h : 0 < ((S.B 0) (t • g)) (t • g)
    --> ⊢ 0 ≤ ((S.A 2 E0) (t • g)) (t • g)
    have : E0 ≤ S.B 2 g g := S.glb.1 ⟨g, h1, rfl⟩
    bil; rw [Model.A_ap, h1.2]; /-> ⊢ 0 ≤ t * (t * (((S.B 2) g) g - E0 * 1)) -/ nlinarith [sq_nonneg t]
def Co : Prop := ∃ K, ∀ f, S.St f → S.B 2 f f ≤ E0+1 → ‖f‖ ≤ K
def Mi (z : BS X) : Prop := (∀ n, S.St (z.1 n)) ∧ S.U.B 0 z z = 1 ∧ S.U.B 2 z z = E0
lemma mini (c : S.Co) (P : X → Prop) (h : ∀ ε > 0, ∃ f, S.St f ∧ S.B 2 f f ≤ E0+ε ∧ P f) : ∃ z, S.Mi z ∧ ∀ n, P (z.1 n) := by
  choose s a b p using fun n : ℕ => h (1/(n+1)) (by positivity)
  --> s : ℕ → X;  a : ∀ (n : ℕ), S.St (s n);  b : ∀ (n : ℕ), ((S.B 2) (s n)) (s n) ≤ E0 + 1 / (↑n + 1)
  --> p : ∀ (n : ℕ), P (s n)
  obtain ⟨K, k⟩ := c
  --> K : ℝ;  k : ∀ (f : X), S.St f → ((S.B 2) f) f ≤ E0 + 1 → ‖f‖ ≤ K
  refine ⟨⟨s, K, fun n => k _ (a n) ((b n).trans (by gcongr; exact div_le_self zero_le_one (by simp)))⟩, ⟨a, tendsto_nhds_unique (S.tB ..) (by simp [(a _).2]), tendsto_nhds_unique (S.tB ..) (.mono_left ?_ Nat.hyperfilter_le_atTop)⟩, p⟩
  --> ⊢ Tendsto (fun n => ((S.B 2) (↑⟨s, ⋯⟩ n)) (↑⟨s, ⋯⟩ n)) atTop (𝓝 E0)
  exact tendsto_of_tendsto_of_tendsto_of_le_of_le tendsto_const_nhds (by simpa using (tendsto_one_div_add_atTop_nhds_zero_nat (𝕜 := ℝ)).const_add E0) (fun n => S.glb.1 ⟨_, a n, rfl⟩) b
lemma Uv (z) : 0 ≤ S.U.B 1 z z ∧ S.U.B 1 z z ≤ 5*S.U.B 0 z z := ⟨ge_of_tendsto' (S.tB ..) fun _ => (S.v5 _).1, le_of_tendsto_of_tendsto' (S.tB ..) ((S.tB ..).const_mul 5) fun _ => (S.v5 _).2⟩
lemma UA (z) : 0 ≤ S.U.A 2 E0 z z := ge_of_tendsto' (S.tA ..) fun _ => S.A_nn _
include S in
lemma Elo : rlo 0 0 ≤ E0 := S.glb.2 (by rintro _ ⟨f, s, rfl⟩; /-> f : X;  s : f ∈ {f | S.St f}  ⊢ rlo 0 0 ≤ (fun f => ((S.B 2) f) f) f -/ simpa [s.2] using S.low S.F f)
lemma rs {z} (h : S.Mi z) (y) : 2*S.U.A 1 (S.U.B 1 z z) y z-S.U.A 2 E0 y y ≤ Ub/2 ∧ S.U.B 0 y y-S.U.B 0 y z^2 ≤ 1000000*S.U.A 2 E0 y y :=
  S.U.resp S.F S.Elo S.UA (S.Uv z).1 (by simpa [h.2.1] using (S.Uv z).2) h.2.1 h.2.2 rfl y
lemma uniq {z y} (h : S.Mi z) (k : S.Mi y) (w) (hw : w < 2) (g) : S.U.B w g y^2 = S.U.B w g z^2 := by
  have a := (S.rs h y).2; have b := bcs _ (S.U.sy 0) S.U.S_nn y z
  --> a : ((S.U.B 0) y) y - ((S.U.B 0) y) z ^ 2 ≤ 1000000 * ((S.U.A 2 E0) y) y
  --> b : ((S.U.B 0) y) z ^ 2 ≤ ((S.U.B 0) y) y * ((S.U.B 0) z) z
  simp only [Model.A_ap, h.2.1, k.2.1, k.2.2] at a b
  --> a : 1 - ((S.U.B 0) y) z ^ 2 ≤ 1000000 * (E0 - E0 * 1);  b : ((S.U.B 0) y) z ^ 2 ≤ 1 * 1
  obtain ⟨t, ht⟩ : ∃ t, S.U.B 0 y z = t := ⟨_, rfl⟩
  have t1 : t^2 = 1 := by rw [← ht]; /-> ⊢ ((S.U.B 0) y) z ^ 2 = 1 -/ linarith
  obtain ⟨d, hd⟩ : ∃ d, d = y+(-t)•z := ⟨_, rfl⟩
  have n : S.U.B 0 d d = 0 := by rw [hd]; bil; rw [S.U.sy 0 z y, ht, h.2.1, k.2.1]; /-> ⊢ 1 + -t * t + -t * (t + -t * 1) = 0 -/ linarith
  have n1 : S.U.B 1 d d = 0 := by have := S.Uv d; /-> this : 0 ≤ ((S.U.B 1) d) d ∧ ((S.U.B 1) d) d ≤ 5 * ((S.U.B 0) d) d -/ linarith
  have : S.U.B w g d = 0 := by
    interval_cases w
    --> hw : 0 < 2  ⊢ ((S.U.B 0) g) d = 0
    · simpa [n] using bcs _ (S.U.sy 0) S.U.S_nn g d
    --> hw : 1 < 2  ⊢ ((S.U.B 1) g) d = 0
    · simpa [n1] using bcs _ (S.U.sy 1) (fun z => (S.Uv z).1) g d
  rw [hd] at this; bil at this; /-> this : ((S.U.B w) g) y + -t * ((S.U.B w) g) z = 0 -/ rw [show S.U.B w g y = t*S.U.B w g z by linarith, mul_pow, t1, one_mul]
lemma gw (c : S.Co) {z} (h : S.Mi z) (w) (hw : w < 2) (f) (G : Cfg → ℝ) (e : ∀ g, ∫ x, G x*S.fn g x = S.B w f g) : Mol.groundWeight G = S.U.B w (cst f) z^2 := by
  set D := {a | ∃ ε > 0, ∀ ψ, Mol.IsState ψ → Mol.energy ψ ≤ Mol.groundEnergy+ε → a ≤ (∫ x, G x*ψ x)^2}
  have lo (a) (l : a < S.U.B w (cst f) z^2) : a ∈ D := by
    by_contra n; simp only [D, Set.mem_setOf_eq] at n; push Not at n
    --> n : ∀ ε > 0, ∃ ψ, Mol.IsState ψ ∧ Mol.energy ψ ≤ Mol.groundEnergy + ε ∧ (∫ (x : Cfg), G x * ψ x) ^ 2 < a
    --> ⊢ False
    obtain ⟨y, k, p⟩ := S.mini c (fun g => S.B w f g^2 ≤ a) fun ε he => by
      --> ε : ℝ;  he : ε > 0  ⊢ ∃ f_1, S.St f_1 ∧ ((S.B 2) f_1) f_1 ≤ E0 + ε ∧ ((S.B w) f) f_1 ^ 2 ≤ a
      obtain ⟨g, s0, a, b⟩ := n ε he; obtain ⟨g, s, rfl⟩ := (S.st _).1 s0
      --> l : a✝ < ((S.U.B w) (cst f)) z ^ 2
      --> n : ∀ ε > 0, ∃ ψ, Mol.IsState ψ ∧ Mol.energy ψ ≤ Mol.groundEnergy + ε ∧ (∫ (x : Cfg), G x * ψ x) ^ 2 < a✝
      --> g : X;  s : g ∈ S.C ∧ ((S.B 0) g) g = 1;  s0 : Mol.IsState (S.fn g)
      --> a : Mol.energy (S.fn g) ≤ Mol.groundEnergy + ε;  b : (∫ (x : Cfg), G x * S.fn g x) ^ 2 < a✝
      --> ⊢ ∃ f_1, S.St f_1 ∧ ((S.B 2) f_1) f_1 ≤ E0 + ε ∧ ((S.B w) f) f_1 ^ 2 ≤ a✝
      rw [S.en g s.2] at a; /-> a : ((S.B 2) g) g + nuclearRepulsion nuclei ≤ Mol.groundEnergy + ε -/ exact ⟨g, s, by rw [E0]; linarith, e g ▸ b.le⟩
    --> y : ↥(BS X);  k : S.Mi y;  p : ∀ (n : ℕ), ((S.B w) f) (↑y n) ^ 2 ≤ a
    linarith [le_of_tendsto' ((S.tc w f y).pow 2) p, S.uniq h k w hw (cst f)]
  refine csSup_eq_of_forall_le_of_forall_lt_exists_gt (s := D) ⟨_, lo _ (sub_one_lt _)⟩ ?_ fun a l => (exists_between l).imp fun b x => ⟨lo _ x.2, x.1⟩
  --> ⊢ ∀ a ∈ D, a ≤ ((S.U.B w) (cst f)) z ^ 2
  rintro a ⟨ε, he, p⟩
  --> a ε : ℝ;  he : ε > 0
  --> p : ∀ (ψ : (Fin 5 → Space) → ℝ), Mol.IsState ψ → Mol.energy ψ ≤ Mol.groundEnergy + ε → a ≤ (∫ (x : Cfg), G x * ψ x) ^ 2
  refine ge_of_tendsto ((S.tc w f z).pow 2) (((S.tB 2 z z).eventually_le_const (lt_add_of_pos_right _ he)).mono fun n l => ?_)
  --> n : ℕ;  l : ((S.B 2) (↑z n)) (↑z n) ≤ ((S.U.B 2) z) z + ε  ⊢ a ≤ ((S.B w) f) (↑z n) ^ 2
  rw [← e]; refine p _ ((S.st _).2 ⟨_, h.1 n, rfl⟩) ?_
  --> ⊢ Mol.energy (S.fn (↑z n)) ≤ Mol.groundEnergy + ε
  rw [h.2.2, E0] at l; rw [S.en _ (h.1 n).2]; /-> l : ((S.B 2) (↑z n)) (↑z n) ≤ Mol.groundEnergy - nuclearRepulsion nuclei + ε  ⊢ ((S.B 2) (↑z n)) (↑z n) + nuclearRepulsion nuclei ≤ Mol.groundEnergy + ε -/ linarith
lemma good {z} (h : S.Mi z) {L} (l : L < Lb/2) : ∃ f ∈ S.C, S.U.B 0 (cst f) z = 0 ∧ L < 2*S.U.A 1 (S.U.B 1 z z) (cst f) z-S.A 2 E0 f f := by
  obtain ⟨c, r⟩ := (S.U.raw S.F S.Elo S.UA (S.Uv z).1 (by simpa [h.2.1] using (S.Uv z).2) h.2.1 h.2.2 rfl).2
  --> c : ℕ → ℝ
  --> r : Lb / 2 ≤ 2 * ((S.U.A 1 (((S.U.B 1) z) z)) (∑ a ∈ range 3, c a • S.U.ψ a)) z - ((S.U.A 2 E0) (∑ a ∈ range 3, c a • S.U.ψ a)) (∑ a ∈ range 3, c a • S.U.ψ a)
  have ct (w) : Continuous fun f => S.U.B w (cst f) z := by
    obtain ⟨K, k, b⟩ := S.bd w; obtain ⟨a, ha⟩ := z.2
    --> K : ℝ;  k : K ≥ 0;  b : ∀ (f g : X), ‖((S.B w) f) g‖ ≤ K * ‖f‖ * ‖g‖;  a : ℝ
    --> ha : ∀ (n : ℕ), ‖↑z n‖ ≤ a
    exact AddMonoidHomClass.continuous_of_bound ((S.U.B w).flip z ∘ₗ cst) (K*a) fun f => le_of_tendsto' (S.tc w f z).norm fun n => (b _ _).trans (by rw [mul_right_comm]; gcongr; /-> f : X;  n : ℕ  ⊢ ‖↑z n‖ ≤ a -/ exact ha n)
  let G := fun f => 2*S.U.A 1 (S.U.B 1 z z) (cst f) z-S.A 2 E0 f f
  have cG : Continuous G := (((ct 1).sub ((ct 0).const_mul (S.U.B 1 z z))).const_mul 2).sub ((S.cont 2).sub ((S.cont 0).const_mul E0))
  obtain ⟨f, fc, g : L < G f⟩ := S.dn.exists_mem_open (isOpen_lt (continuous_const (y := L)) cG) ⟨∑ a ∈ range 3, c a•S.ψ a, l.trans_le (by simp only [G, ← cAA]; rw [map_sum cst]; /-> ⊢ Lb / 2 ≤ 2 * ((S.U.A 1 (((S.U.B 1) z) z)) (∑ x ∈ range 3, cst (c x • S.ψ x))) z - ((S.U.A 2 E0) (∑ x ∈ range 3, cst (c x • S.ψ x))) (∑ x ∈ range 3, cst (c x • S.ψ x)) -/ exact r)⟩
  --> f : X;  fc : f ∈ ↑S.C;  g : L < G f
  obtain ⟨k, k0, hk⟩ := ((eventually_gt_atTop (0:ℝ)).and ((tendsto_id.atTop_mul_const (sub_pos.2 g)).eventually_gt_atTop (Ub/2-G f+1))).exists
  --> k : ℝ;  k0 : 0 < k;  hk : Ub / 2 - G f + 1 < id k * (G f - L)
  have ta := S.tA 2 E0 z z; rw [Model.A_ap, h.2.1, h.2.2, mul_one, sub_self] at ta
  --> ta : Tendsto (fun n => ((S.A 2 E0) (↑z n)) (↑z n)) UF (𝓝 0)
  obtain ⟨n, a, b⟩ := ((ta.eventually_le_const (u := 1/2000000) (by norm_num)).and ((ta.const_mul ((k^2+k)*(2*S.U.B 0 (cst f) z^2))).eventually_le_const (u := 1) (by simp))).exists
  --> n : ℕ;  a : ((S.A 2 E0) (↑z n)) (↑z n) ≤ 1 / 2000000
  --> b : (k ^ 2 + k) * (2 * ((S.U.B 0) (cst f)) z ^ 2) * ((S.A 2 E0) (↑z n)) (↑z n) ≤ 1
  have s := h.1 n; generalize z.1 n = p at a b s
  --> p : X;  a : ((S.A 2 E0) p) p ≤ 1 / 2000000
  --> b : (k ^ 2 + k) * (2 * ((S.U.B 0) (cst f)) z ^ 2) * ((S.A 2 E0) p) p ≤ 1;  s : S.St p
  have o : 1/2 ≤ S.U.B 0 (cst p) z^2 := by have := (S.rs h (cst p)).2; rw [cB, cAA, s.2] at this; /-> this : 1 - ((S.U.B 0) (cst p)) z ^ 2 ≤ 1000000 * ((S.A 2 E0) p) p -/ linarith
  obtain ⟨t, ht⟩ : ∃ t, S.U.B 0 (cst f) z = t*S.U.B 0 (cst p) z := ⟨_, (div_mul_cancel₀ _ fun e => by rw [e] at o; linarith).symm⟩
  have b : (k^2+k)*t^2*S.A 2 E0 p p ≤ 1 := le_trans (by have := S.A_nn p; gcongr _*?_*_; rw [ht, mul_pow]; nlinarith [sq_nonneg t]) b
  refine ⟨f+(-t)•p, add_mem fc (S.C.smul_mem _ s.1), by bil; linarith, lt_of_mul_lt_mul_left ?_ k0.le⟩
  --> ⊢ k * L < k * (2 * ((S.U.A 1 (((S.U.B 1) z) z)) (cst (f + -t • p))) z - ((S.A 2 E0) (f + -t • p)) (f + -t • p))
  have u := (S.rs h (cst (f+(k*t)•p))).1; rw [cAA] at u; simp only [G, id] at hk; bil at u ⊢; linarith
include S in
lemma fin (c : S.Co) {L R : ℝ} (l0 : 0 < L) (l : L < Lb ∧ Ub < R) : Claim L ∧ ¬Claim R := by
  obtain ⟨z, h, -⟩ := S.mini c (fun _ => True) fun ε he => by
    --> ε : ℝ;  he : ε > 0  ⊢ ∃ f, S.St f ∧ ((S.B 2) f) f ≤ E0 + ε ∧ True
    obtain ⟨_, ⟨f, s, rfl⟩, -, l⟩ := S.glb.exists_between (lt_add_of_pos_right _ he); /-> f : X;  s : f ∈ {f | S.St f};  l : (fun f => ((S.B 2) f) f) f < E0 + ε -/ exact ⟨f, s, l.le, trivial⟩
  --> z : ↥(BS X);  h : S.Mi z
  have g0 (f) := S.gw c h 0 (by omega) f _ (S.i0 f)
  --> g0 : ∀ (f : X), Mol.groundWeight (S.fn f) = ((S.U.B 0) (cst f)) z ^ 2
  have val (f) (s : S.St f) : Mol.groundWeight (probe*S.fn f)/(Mol.energy (S.fn f)-Mol.groundEnergy+0) = S.U.B 1 (cst f) z^2/S.A 2 E0 f f := by
    rw [S.gw c h 1 (by omega) f _ (S.i1 f), S.en f s.2, Model.A_ap, s.2, E0]; congr 1; /-> ⊢ ((S.B 2) f) f + nuclearRepulsion nuclei - Mol.groundEnergy + 0 = ((S.B 2) f) f - (Mol.groundEnergy - nuclearRepulsion nuclei) * 1 -/ ring
  have u (f) (o : S.U.B 0 (cst f) z = 0) : S.U.B 1 (cst f) z^2/S.A 2 E0 f f ≤ Ub/2 := by
    have := (S.rs h (cst ((S.U.B 1 (cst f) z/S.A 2 E0 f f)•f))).1
    --> this : 2 * ((S.U.A 1 (((S.U.B 1) z) z)) (cst ((((S.U.B 1) (cst f)) z / ((S.A 2 E0) f) f) • f))) z - ((S.U.A 2 E0) (cst ((((S.U.B 1) (cst f)) z / ((S.A 2 E0) f) f) • f))) (cst ((((S.U.B 1) (cst f)) z / ((S.A 2 E0) f) f) • f)) ≤ Ub / 2
    rw [cAA] at this; bil at this; rw [S.U.A_ap, o] at this; refine le_trans (le_of_eq ?_) this
    --> this : 2 * (((S.U.B 1) (cst f)) z / ((S.A 2 E0) f) f * (((S.U.B 1) (cst f)) z - ((S.U.B 1) z) z * 0)) - ((S.U.B 1) (cst f)) z / ((S.A 2 E0) f) f * (((S.U.B 1) (cst f)) z / ((S.A 2 E0) f) f * ((S.A 2 E0) f) f) ≤ Ub / 2
    --> ⊢ … = 2 * (((S.U.B 1) (cst f)) z / ((S.A 2 E0) f) f * (((S.U.B 1) (cst f)) z - ((S.U.B 1) z) z * 0)) - ((S.U.B 1) (cst f)) z / ((S.A 2 E0) f) f * (((S.U.B 1) (cst f)) z / ((S.A 2 E0) f) f * ((S.A 2 E0) f) f)
    by_cases e : S.A 2 E0 f f = 0; simp [e]; field_simp; /-> e : ¬((S.A 2 E0) f) f = 0  ⊢ ((S.U.B 1) (cst f)) z ^ 2 = ((S.U.B 1) (cst f)) z * (2 * … - ((S.U.B 1) (cst f)) z) -/ ring
  have ub : Ub/2 ∈ upperBounds ((fun φ => Mol.groundWeight (probe*φ)/(Mol.energy φ-Mol.groundEnergy+0)) '' {φ | Mol.IsState φ ∧ Mol.groundWeight φ = 0}) := by
    rintro _ ⟨f, ⟨s0, o⟩, rfl⟩; obtain ⟨f, s, rfl⟩ := (S.st _).1 s0
    --> f : X;  s : f ∈ S.C ∧ ((S.B 0) f) f = 1;  s0 : Mol.IsState (S.fn f)
    --> o : Mol.groundWeight (S.fn f) = 0
    --> ⊢ (fun φ => Mol.groundWeight (probe * φ) / (Mol.energy φ - Mol.groundEnergy + 0)) (S.fn f) ≤ Ub / 2
    exact (val f s).trans_le (u f (by simpa [g0] using o))
  obtain ⟨f, fc, o, g⟩ := S.good h (L := L/2) (by linarith)
  --> f : X;  fc : f ∈ S.C;  o : ((S.U.B 0) (cst f)) z = 0
  --> g : L / 2 < 2 * ((S.U.A 1 (((S.U.B 1) z) z)) (cst f)) z - ((S.A 2 E0) f) f
  rw [S.U.A_ap, o] at g
  --> g : L / 2 < 2 * (((S.U.B 1) (cst f)) z - ((S.U.B 1) z) z * 0) - ((S.A 2 E0) f) f
  obtain ⟨t, f, s, rfl⟩ := S.nrm fc (by
    --> ⊢ 0 < ((S.B 0) f) f
    by_contra! n
    --> n : ((S.B 0) f) f ≤ 0  ⊢ False
    have n1 : S.B 1 f f = 0 := by have := S.v5 f; /-> this : 0 ≤ ((S.B 1) f) f ∧ ((S.B 1) f) f ≤ 5 * ((S.B 0) f) f -/ linarith
    have : S.U.B 1 (cst f) z = 0 := by simpa [cB, n1] using bcs _ (S.U.sy 1) (fun z => (S.Uv z).1) (cst f) z
    linarith [S.A_nn f])
  --> t : ℝ;  s : S.St f;  fc : t • f ∈ S.C;  o : ((S.U.B 0) (cst (t • f))) z = 0
  --> g : L / 2 < 2 * (((S.U.B 1) (cst (t • f))) z - ((S.U.B 1) z) z * 0) - ((S.A 2 E0) (t • f)) (t • f)
  bil at o g
  --> o : t * ((S.U.B 0) (cst f)) z = 0
  --> g : L / 2 < 2 * (t * ((S.U.B 1) (cst f)) z - ((S.U.B 1) z) z * 0) - t * (t * ((S.A 2 E0) f) f)
  replace o := (mul_eq_zero.1 o).resolve_left (by rintro rfl; /-> fc : 0 • f ∈ S.C;  o : 0 * ((S.U.B 0) (cst f)) z = 0;  g : L / 2 < 2 * (0 * ((S.U.B 1) (cst f)) z - ((S.U.B 1) z) z * 0) - 0 * (0 * ((S.A 2 E0) f) f)  ⊢ False -/ linarith)
  --> o : ((S.U.B 0) (cst f)) z = 0
  have p : 0 < S.A 2 E0 f f := by have := (S.rs h (cst f)).2; rw [cB, cAA, s.2, o] at this; /-> this : 1 - 0 ^ 2 ≤ 1000000 * ((S.A 2 E0) f) f -/ linarith
  have mem : S.fn f ∈ {φ | Mol.IsState φ ∧ Mol.groundWeight φ = 0} := ⟨(S.st _).2 ⟨f, s, rfl⟩, by simp [g0, o]⟩
  have a : Mol.sumOverStates probe 0 ≤ Ub/2 := csSup_le ⟨_, _, mem, rfl⟩ ub
  have b : L/2 ≤ Mol.sumOverStates probe 0 := le_csSup_of_le ⟨_, ub⟩ ⟨_, mem, val f s⟩ (by rw [le_div_iff₀ p]; /-> ⊢ L / 2 * ((S.A 2 E0) f) f ≤ ((S.U.B 1) (cst f)) z ^ 2 -/ linarith [mul_lt_mul_of_pos_right g p, sq_nonneg (S.U.B 1 (cst f) z-t*S.A 2 E0 f f)])
  simp only [Claim, quantity]; /-> ⊢ L ≤ 2 * (molecule 5 3 nuclei).sumOverStates probe 0 ∧ ¬R ≤ 2 * (molecule 5 3 nuclei).sumOverStates probe 0 -/ constructor <;> linarith
end Sys
end

end
section
-- Form
abbrev Cf := Fin 5 → Space
abbrev Ix := Option (Fin 5 × Fin 3)
def Dk : Ix → (Cf → ℝ) → Cf → ℝ
  | none, f => f
  | some p, f => fun x => fderiv ℝ f x (Pi.single p.1 (ev p.2))
abbrev Smo (f : Cf → ℝ) : Prop := ContDiff ℝ (⊤ : ℕ∞) f
lemma Smo.df {f} (h : Smo f) : Differentiable ℝ f := h.differentiable (by simp)
lemma Dk_add {f g} (a : Smo f) (b : Smo g) (k) : Dk k (f+g) = Dk k f+Dk k g := by
  cases k; rfl; ext x; /-> val✝ : Fin 5 × Fin 3;  x : Cf  ⊢ Dk (some val✝) (f + g) x = (Dk (some val✝) f + Dk (some val✝) g) x -/ simp [Dk, fderiv_add (a.df x) (b.df x)]
lemma Dk_smul {f} (a : Smo f) (c : ℝ) (k) : Dk k (c•f) = c•Dk k f := by
  cases k; rfl; ext x; /-> val✝ : Fin 5 × Fin 3;  x : Cf  ⊢ Dk (some val✝) (c • f) x = (c • Dk (some val✝) f) x -/ simp [Dk, fderiv_const_smul (a.df x)]
lemma Dk_cont {f} (a : Smo f) (k) : Continuous (Dk k f) := by
  cases k; exact a.continuous; /-> val✝ : Fin 5 × Fin 3  ⊢ Continuous (Dk (some val✝) f) -/ exact (a.continuous_fderiv (by simp)).clm_apply continuous_const
lemma Dk_cs {f} (a : HasCompactSupport f) (k) : HasCompactSupport (Dk k f) := by
  cases k; exact a; /-> val✝ : Fin 5 × Fin 3  ⊢ HasCompactSupport (Dk (some val✝) f) -/ exact a.fderiv_apply ℝ _
def HSub : Submodule ℝ (Cf → ℝ) where
  carrier := {f | Smo f ∧ ∀ k, MemLp (Dk k f) 2}
  zero_mem' := ⟨contDiff_const, fun k => by cases k <;> simp [Dk]⟩
  add_mem' a b := ⟨a.1.add b.1, fun k => Dk_add a.1 b.1 k ▸ (a.2 k).add (b.2 k)⟩
  smul_mem' c _ a := ⟨a.1.const_smul c, fun k => Dk_smul a.1 c k ▸ (a.2 k).const_smul c⟩
def ℋ : Type := HSub
instance : AddCommGroup ℋ := inferInstanceAs (AddCommGroup HSub)
instance : Module ℝ ℋ := inferInstanceAs (Module ℝ HSub)
@[coe] def ℋ.fn (f : ℋ) : Cf → ℝ := Subtype.val f
instance : CoeFun ℋ fun _ => Cf → ℝ := ⟨ℋ.fn⟩
@[ext] lemma ℋ.ext {f g : ℋ} (h : ∀ x, f x = g x) : f = g := Subtype.ext (funext h)
@[simp] lemma H_add (f g : ℋ) (x) : (f+g) x = f x+g x := rfl
@[simp] lemma H_sub (f g : ℋ) (x) : (f-g) x = f x-g x := rfl
@[simp] lemma H_neg (f : ℋ) (x) : (-f) x = -f x := rfl
@[simp] lemma H_smul (c : ℝ) (g : ℋ) (x) : (c•g) x = c*g x := rfl
@[simp] lemma H_zero (x) : (0:ℋ) x = 0 := rfl
@[simp] lemma H_sum {ι} (s : Finset ι) (f : ι → ℋ) (x) : (∑ i ∈ s, f i) x = ∑ i ∈ s, f i x := map_sum (AddMonoidHom.mk' (fun f : ℋ => f x) fun _ _ => rfl) f s
lemma ℋ.sm (f : ℋ) : Smo f := (Subtype.property f).1
lemma ℋ.l2 (f : ℋ) (k) : MemLp (Dk k f) 2 := (Subtype.property f).2 k
abbrev LL2 := Lp ℝ 2 (volume : Measure Cf)
def JJ : ℋ →ₗ[ℝ] PiLp 2 fun _ : Ix => LL2 where
  toFun f := WithLp.toLp 2 fun k => (f.l2 k).toLp
  map_add' f g := PiLp.ext fun k => (MemLp.toLp_congr ((f+g).l2 k) ((f.l2 k).add (g.l2 k)) (.of_eq (Dk_add f.sm g.sm k))).trans (MemLp.toLp_add (f.l2 k) (g.l2 k))
  map_smul' c f := PiLp.ext fun k => (MemLp.toLp_congr ((c•f).l2 k) ((f.l2 k).const_smul c) (.of_eq (Dk_smul f.sm c k))).trans (MemLp.toLp_const_smul c (f.l2 k))
instance : SeminormedAddCommGroup ℋ := .induced _ _ JJ
instance : NormedSpace ℝ ℋ := .induced ℝ _ _ JJ
lemma JJ_ae (f : ℋ) (k) : JJ f k =ᵐ[volume] Dk k f := (f.l2 k).coeFn_toLp
lemma hi_inner {a b : LL2} {f g : Cf → ℝ} (h : a =ᵐ[volume] f) (k : b =ᵐ[volume] g) : HI (fun x => f x*g x) (inner ℝ a b) := by
  have : (fun x => inner ℝ (a x) (b x)) =ᵐ[volume] fun x => f x*g x := by filter_upwards [h, k] with x h k; /-> x : Cf;  h : ↑↑a x = f x;  k : ↑↑b x = g x  ⊢ inner ℝ (↑↑a x) (↑↑b x) = f x * g x -/ simp [h, k, mul_comm]
  exact ⟨(L2.integrable_inner a b).congr this, (integral_congr_ae this).symm⟩
lemma hi_norm {a : LL2} {f : Cf → ℝ} (h : a =ᵐ[volume] f) : HI (fun x => f x^2) (‖a‖^2) := (hi_inner h h).cg (fun _ => (sq _).symm) (real_inner_self_eq_norm_sq _)
lemma ℋ.nsq (f : ℋ) : ‖f‖^2 = ∑ k, ∫ x, Dk k f x^2 := (PiLp.norm_sq_eq_of_L2 _ (JJ f)).trans (sum_congr rfl fun k _ => (hi_norm (JJ_ae f k)).2.symm)
lemma ℋ.nle (f : ℋ) (k) : ∫ x, Dk k f x^2 ≤ ‖f‖^2 := f.nsq ▸ single_le_sum (f := fun k => ∫ x, Dk k f x^2) (fun _ _ => by positivity) (mem_univ k)
def LBd (a : ℋ → Cf → ℝ) : Prop := ∃ A : ℋ →L[ℝ] LL2, ∀ f, A f =ᵐ[volume] a f
def BBd (q : ℋ → ℋ → Cf → ℝ) : Prop := ∃ B : ℋ →L[ℝ] ℋ →L[ℝ] ℝ, ∀ f g, HI (q f g) (B f g)
lemma LBd.mul {a b} : LBd a → LBd b → BBd fun f g x => a f x*b g x := fun ⟨A, h⟩ ⟨B, k⟩ => ⟨ContinuousLinearMap.bilinearComp (innerSL ℝ : LL2 →L[ℝ] LL2 →L[ℝ] ℝ) A B, fun f g => hi_inner (h f) (k g)⟩
lemma BBd.add {a b} : BBd a → BBd b → BBd fun f g x => a f g x+b f g x := fun ⟨A, h⟩ ⟨B, k⟩ => ⟨A+B, fun f g => (h f g).add (k f g)⟩
lemma BBd.mul {a} (c : ℝ) : BBd a → BBd fun f g x => c*a f g x := fun ⟨A, h⟩ => ⟨c•A, fun f g => (h f g).mul c⟩
lemma BBd.cg {a b} (h : BBd a) (e : ∀ f g x, a f g x = b f g x) : BBd b := h.imp fun _ h f g => (h f g).cg (e f g) rfl
lemma BBd.sum {ι} (s : Finset ι) {a : ι → _} (h : ∀ i, BBd (a i)) : BBd fun f g x => ∑ i ∈ s, a i f g x := by
  choose B h using h; /-> B : ι → ℋ →L[ℝ] ℋ →L[ℝ] ℝ;  h : ∀ (i : ι) (f g : ℋ), HI (a i f g) (((B i) f) g) -/ exact ⟨∑ i ∈ s, B i, fun f g => by simpa using HI.sum s fun i _ => h i f g⟩
lemma lbD (k) : LBd fun f => Dk k f := ⟨(PiLp.proj 2 _ k).comp (JJ.mkContinuous 1 fun f => (one_mul ‖f‖).ge), fun f => JJ_ae f k⟩
lemma gbW {w : Cf → ℝ} (m : Measurable w) (h : ∀ f : ℋ, Integrable (fun x => (w x*f x)^2) ∧ ∫ x, (w x*f x)^2 ≤ 16*‖f‖^2) : BBd fun f g x => w x*f x*g x := by
  have l (f : ℋ) : MemLp (fun x => w x*f x) 2 := (memLp_two_iff_integrable_sq (m.mul f.sm.continuous.measurable).aestronglyMeasurable).2 (h f).1
  refine LBd.mul ⟨LinearMap.mkContinuous ⟨⟨fun f => (l f).toLp, fun f g => ?_⟩, fun c f => ?_⟩ 4 fun f => ?_, fun f => (l f).coeFn_toLp⟩ (lbD none)
  --> f g : ℋ
  --> ⊢ MemLp.toLp (fun x => w x * ↑(f + g) x) ⋯ = MemLp.toLp (fun x => w x * ↑f x) ⋯ + MemLp.toLp (fun x => w x * ↑g x) ⋯
  · exact (MemLp.toLp_congr _ _ (.of_forall fun x => mul_add ..)).trans (MemLp.toLp_add (l f) (l g))
  --> c : ℝ;  f : ℋ
  --> ⊢ { toFun := fun f => MemLp.toLp (fun x => w x * ↑f x) ⋯, map_add' := ⋯ }.toFun (c • f) = (RingHom.id ℝ) c • { toFun := fun f => MemLp.toLp (fun x => w x * ↑f x) ⋯, map_add' := ⋯ }.toFun f
  · exact (MemLp.toLp_congr (l (c•f)) ((l f).const_smul c) (.of_forall fun x => mul_left_comm (w x) c (f x))).trans (MemLp.toLp_const_smul c (l f))
  --> f : ℋ
  --> ⊢ ‖{ toFun := fun f => MemLp.toLp (fun x => w x * ↑f x) ⋯, map_add' := ⋯, map_smul' := ⋯ } f‖ ≤ 4 * ‖f‖
  · refine le_of_sq_le_sq ((hi_norm (l f).coeFn_toLp).2.ge.trans ?_) (by positivity); /-> ⊢ ∫ (x : Cf), (fun x => (w x * ↑f x) ^ 2) x ≤ (4 * ‖f‖) ^ 2 -/ linarith [(h f).2]
lemma ℋ.hardy (f : ℋ) (L : Cf →L[ℝ] Space) (Q i) (h : ∀ d, L (Pi.single i (ev d)) = ev d) : Integrable (fun x => (‖L x-Q‖⁻¹*f x)^2) ∧ ∫ x, (‖L x-Q‖⁻¹*f x)^2 ≤ ∑ d, 4*∫ x, Dk (some (i,d)) f x^2 := by
  simp only [mul_pow, inv_pow]; /-> ⊢ Integrable (fun x => (‖L x - Q‖ ^ 2)⁻¹ * ↑f x ^ 2) volume ∧ ∫ (x : Cf), (‖L x - Q‖ ^ 2)⁻¹ * ↑f x ^ 2 ≤ … -/ exact Sol.hardy L Q _ h f f.sm.df (f.l2 none) fun d => f.l2 (some (i,d))
lemma gbH (L : Cf →L[ℝ] Space) (Q i) (h : ∀ d, L (Pi.single i (ev d)) = ev d) : BBd fun f g x => ‖L x-Q‖⁻¹*f x*g x :=
  gbW (by fun_prop) fun f => (f.hardy L Q i h).imp_right fun h => h.trans (by rw [Fin.sum_univ_three]; /-> ⊢ ((4 * ∫ (x : Cf), Dk (some (i, 0)) (↑f) x ^ 2) + 4 * ∫ (x : Cf), Dk (some (i, 1)) (↑f) x ^ 2) + 4 * ∫ (x : Cf), Dk (some (i, 2)) (↑f) x ^ 2 ≤ 16 * ‖f‖ ^ 2 -/ linarith [f.nle (some (i,0)), f.nle (some (i,1)), f.nle (some (i,2)), sq_nonneg ‖f‖])
lemma gV_01 (x) : 0 ≤ gV.fn x ∧ gV.fn x ≤ 1 := by rw [gV_fn]; /-> ⊢ 0 ≤ Real.exp (-1.2 * ‖x - Rn 2‖ ^ 2) ∧ Real.exp (-1.2 * ‖x - Rn 2‖ ^ 2) ≤ 1 -/ exact ⟨by positivity, Real.exp_le_one_iff.2 (by nlinarith [sq_nonneg ‖x-Rn 2‖])⟩
def pot (w : ℕ) (x : Space) : ℝ := if w = 0 then 1/5 else if w = 1 then gV.fn x else ∑ n ∈ range 3, -Zn n*‖x-Rn n‖⁻¹
def kt (w : ℕ) : ℝ := if w = 0 then 0 else if w = 1 then 0 else 1/2
lemma gbP (w i) : BBd fun f g x => pot w (x i)*f x*g x := by
  unfold pot; split_ifs
  --> h✝ : w = 0  ⊢ BBd fun f g x => 1 / 5 * ↑f x * ↑g x
  · exact (((lbD none).mul (lbD none)).mul (1/5)).cg fun _ _ _ => (mul_assoc ..).symm
  --> h✝¹ : ¬w = 0;  h✝ : w = 1  ⊢ BBd fun f g x => gV.fn (x i) * ↑f x * ↑g x
  · refine gbW (by have := gV.cont; fun_prop) fun f => ?_
    --> f : ℋ
    --> ⊢ Integrable (fun x => (gV.fn (x i) * ↑f x) ^ 2) volume ∧ ∫ (x : Cf), (gV.fn (x i) * ↑f x) ^ 2 ≤ 16 * ‖f‖ ^ 2
    have l (x : Cf) : (gV.fn (x i)*f x)^2 ≤ f x^2 := by rw [mul_pow]; /-> ⊢ gV.fn (x i) ^ 2 * ↑f x ^ 2 ≤ ↑f x ^ 2 -/ exact mul_le_of_le_one_left (sq_nonneg _) (pow_le_one₀ (gV_01 _).1 (gV_01 _).2)
    have a : Integrable fun x => (gV.fn (x i)*f x)^2 := (f.l2 none).integrable_sq.mono' (Continuous.aestronglyMeasurable (by have := f.sm.continuous; fun_prop)) (.of_forall fun x => (Real.norm_of_nonneg (sq_nonneg _)).trans_le (l x))
    exact ⟨a, (integral_mono a (f.l2 none).integrable_sq l).trans (by linarith [f.nle none, sq_nonneg ‖f‖])⟩
  --> h✝¹ : ¬w = 0;  h✝ : ¬w = 1  ⊢ BBd fun f g x => (∑ n ∈ range 3, -Zn n * ‖x i - Rn n‖⁻¹) * ↑f x * ↑g x
  · exact (BBd.sum (range 3) fun n => (gbH (.proj i) (Rn n) i (by simp)).mul (-Zn n)).cg fun f g x => by simp [sum_mul, mul_assoc]
def q1 (w : ℕ) (i : Fin 5) (f g : ℋ) (x : Cf) : ℝ := kt w*(∑ d, Dk (some (i,d)) f x*Dk (some (i,d)) g x)+pot w (x i)*f x*g x
def q5 (w : ℕ) (f g : ℋ) (x : Cf) : ℝ := ∑ i, (q1 w i f g x+dl w 2/2*∑ j, ‖x i-x (i.succAbove j)‖⁻¹*f x*g x)
lemma gbq (w) : BBd (q5 w) := BBd.sum _ fun i => (((BBd.sum _ fun _ => (lbD _).mul (lbD _)).mul _).add (gbP w i)).add
  ((BBd.sum _ fun j => by simpa using gbH (.proj i-.proj (i.succAbove j)) 0 i (by simp)).mul _)
def BH (w : ℕ) : ℋ →L[ℝ] ℋ →L[ℝ] ℝ := (gbq w).choose
lemma BH_hi (w f g) : HI (q5 w f g) (BH w f g) := (gbq w).choose_spec f g
lemma BH_sy (w f g) : BH w f g = BH w g f := (BH_hi w f g).eq (BH_hi w g f) fun x => by simp only [q5, q1, mul_right_comm _ (f x), mul_comm (Dk _ f x)]
lemma BH0 (f g : ℋ) : HI (fun x => f x*g x) (BH 0 f g) := (BH_hi 0 f g).cg (fun x => by simp [q5, q1, kt, pot, dl]; ring) rfl
lemma BH1 (f g : ℋ) : HI (fun x => probe x*f x*g x) (BH 1 f g) := (BH_hi 1 f g).cg (fun x => by simp [q5, q1, kt, pot, dl, probe, sum_mul, gV_fn, Rn, Rx, Ry]) rfl
lemma BH2 (f : ℋ) : HI (fun x => kinetic (fun _ => 1) f x+coulomb nuclei x*f x^2) (BH 2 f f) := (BH_hi 2 f f).cg (fun x => by
  --> ⊢ q5 2 f f x = kinetic (fun x => 1) (↑f) x + coulomb nuclei x * ↑f x ^ 2
  have a (y : Space) : (nuclei.map fun n => n.1/‖y-n.2‖).sum = -pot 2 y := by simp [nuclei, pot, sum_range_succ, Zn, Rn, Rx, Ry]; /-> ⊢ 4 / ‖y - !₂[0.646, 0.628, 0]‖ + (4 / ‖y - !₂[-0.341, -1.336, 0]‖ + ‖y - !₂[-1.218, 2.828, 0]‖⁻¹) = 4 * ‖y - !₂[0.646, 0.628, 0]‖⁻¹ + 4 * ‖y - !₂[-0.341, -1.336, 0]‖⁻¹ + ‖y - !₂[-1.218, 2.828, 0]‖⁻¹ -/ ring
  have b (r : Fin 5 → Fin 5 → ℝ) (h : ∀ i j, r i j = r j i) : ∑ i, ∑ j ∈ Iio i, r i j = (∑ i : Fin 5, ∑ j, r i (i.succAbove j))/2 := by
    simp only [← filter_gt_eq_Iio, sum_filter, Fin.sum_univ_five, Fin.sum_univ_four]; simp [Fin.succAbove]
    --> ⊢ r 1 0 + (r 2 0 + r 2 1) + (r 3 0 + r 3 1 + r 3 2) + (r 4 0 + r 4 1 + r 4 2 + r 4 3) = (r 0 1 + r 0 2 + r 0 3 + r 0 4 + (r 1 0 + r 1 2 + r 1 3 + r 1 4) + (r 2 0 + r 2 1 + r 2 3 + r 2 4) + (r 3 0 + r 3 1 + r 3 2 + r 3 4) + (r 4 0 + r 4 1 + r 4 2 + r 4 3)) / 2
    linarith [h 0 1, h 0 2, h 0 3, h 0 4, h 1 2, h 1 3, h 1 4, h 2 3, h 2 4, h 3 4]
  simp only [coulomb, a, sum_sub_distrib]; rw [b _ fun i j => by rw [norm_sub_rev]]
  --> ⊢ q5 2 f f x = kinetic (fun x => 1) (↑f) x + ((∑ i, ∑ j, 1 / ‖x i - x (i.succAbove j)‖) / 2 - ∑ x_1, -pot 2 (x x_1)) * ↑f x ^ 2
  simp only [q5, q1, kinetic, Dk, ev, Fin.sum_univ_five, Fin.sum_univ_four, Fin.sum_univ_three, show kt 2 = 1/2 from rfl, show dl 2 2 = 1 by simp [dl]]; ring) rfl
lemma BH_v (f) : 0 ≤ BH 1 f f ∧ BH 1 f f ≤ 5*BH 0 f f := by
  have e (x) : q5 1 f f x = ∑ i, gV.fn (x i)*(f x*f x) := by simp [q5, q1, kt, pot, dl, mul_assoc]
  exact ⟨(BH_hi ..).nn fun x => e x ▸ sum_nonneg fun _ _ => mul_nonneg (gV_01 _).1 (mul_self_nonneg _), (BH_hi ..).le ((BH0 f f).mul 5) fun x => e x ▸ (sum_le_sum fun _ _ => mul_le_of_le_one_left (mul_self_nonneg _) (gV_01 _).2).trans (by simp)⟩
lemma BH_co (f : ℋ) : ‖f‖^2 ≤ 4*BH 2 f f+9001*BH 0 f f := by
  have h (i n) := f.hardy (.proj i) (Rn n) i (by simp)
  --> h : ∀ (i : Fin 5) (n : ℕ), Integrable (fun x => (‖(ContinuousLinearMap.proj i) x - Rn n‖⁻¹ * ↑f x) ^ 2) volume ∧ ∫ (x : Cf), (‖(ContinuousLinearMap.proj i) x - Rn n‖⁻¹ * ↑f x) ^ 2 ≤ ∑ d, 4 * ∫ (x : Cf), Dk (some (i, d)) (↑f) x ^ 2
  have := (HI.sum univ fun i _ => ((HI.sum univ fun d _ => HI.of (f.l2 (some (i,d))).integrable_sq).mul (1/2)).sub (HI.sum (range 3) fun n _ => (((HI.of (h i n).1).mul (1/200)).add ((BH0 f f).mul 50)).mul (Zn n))).le (BH_hi 2 f f) fun x => sum_le_sum fun i _ => by
    --> x : Cf;  i : Fin 5;  x✝ : i ∈ univ
    --> ⊢ 1 / 2 * ∑ i_1, Dk (some (i, i_1)) (↑f) x ^ 2 - ∑ i_1 ∈ range 3, Zn i_1 * (1 / 200 * (‖(ContinuousLinearMap.proj i) x - Rn i_1‖⁻¹ * ↑f x) ^ 2 + 50 * (↑f x * ↑f x)) ≤ q1 2 i f f x + dl 2 2 / 2 * ∑ j, ‖x i - x (i.succAbove j)‖⁻¹ * ↑f x * ↑f x
    refine le_add_of_le_of_nonneg ?_ (mul_nonneg (by simp [dl]) (sum_nonneg fun _ _ => by rw [mul_assoc, ← sq]; /-> x✝¹ : Fin 4;  x✝ : x✝¹ ∈ univ  ⊢ 0 ≤ ‖x i - x (i.succAbove x✝¹)‖⁻¹ * ↑f x ^ 2 -/ positivity))
    --> ⊢ … ≤ q1 2 i f f x
    have k (n) := sq_nonneg (‖x i-Rn n‖⁻¹*f x-100*f x)
    --> k : ∀ (n : ℕ), 0 ≤ (‖x i - Rn n‖⁻¹ * ↑f x - 100 * ↑f x) ^ 2
    simp [q1, kt, pot, sum_range_succ, Zn, Fin.sum_univ_three]; linarith [k 0, k 1, k 2]
  --> this : ∑ i, ((1 / 2 * ∑ i_1, ∫ (x : Cf), Dk (some (i, i_1)) (↑f) x ^ 2) - ∑ i_1 ∈ range 3, Zn i_1 * ((1 / 200 * ∫ (x : Cf), (‖(ContinuousLinearMap.proj i) x - Rn i_1‖⁻¹ * ↑f x) ^ 2) + 50 * ((BH 0) f) f)) ≤ ((BH 2) f) f
  replace : ∑ i, ((∑ d, ∫ x, Dk (some (i,d)) f x^2)/4-450*BH 0 f f) ≤ BH 2 f f := le_trans (sum_le_sum fun i _ => by
    --> i : Fin 5;  x✝ : i ∈ univ
    --> ⊢ (∑ d, ∫ (x : Cf), Dk (some (i, d)) (↑f) x ^ 2) / 4 - 450 * ((BH 0) f) f ≤ (1 / 2 * ∑ i_1, ∫ (x : Cf), Dk (some (i, i_1)) (↑f) x ^ 2) - ∑ i_1 ∈ range 3, Zn i_1 * ((1 / 200 * ∫ (x : Cf), (‖(ContinuousLinearMap.proj i) x - Rn i_1‖⁻¹ * ↑f x) ^ 2) + 50 * ((BH 0) f) f)
    have k (n) := (h i n).2
    --> k : ∀ (n : ℕ), ∫ (x : Cf), (‖(ContinuousLinearMap.proj i) x - Rn n‖⁻¹ * ↑f x) ^ 2 ≤ ∑ d, 4 * ∫ (x : Cf), Dk (some (i, d)) (↑f) x ^ 2
    have : 0 ≤ ∑ d, ∫ x, Dk (some (i,d)) f x^2 := by positivity
    simp [sum_range_succ, Zn, ← mul_sum] at k ⊢; linarith [k 0, k 1, k 2]) this
  rw [f.nsq, Fintype.sum_option, Fintype.sum_prod_type, show ∫ x, Dk none f x^2 = BH 0 f f by simp only [sq]; /-> ⊢ ∫ (x : Cf), Dk none (↑f) x * Dk none (↑f) x = ((BH 0) f) f -/ exact (BH0 f f).2]
  --> ⊢ ((BH 0) f) f + ∑ x, ∑ y, ∫ (x_1 : Cf), Dk (some (x, y)) (↑f) x_1 ^ 2 ≤ 4 * ((BH 2) f) f + 9001 * ((BH 0) f) f
  rw [Fin.sum_univ_five] at this ⊢; linarith
lemma HI.mp {X Y} [MeasureSpace X] [MeasureSpace Y] {e : X → Y} {f v} (h : HI f v) (m : MeasurePreserving e) : HI (fun x => f (e x)) v :=
  ⟨m.integrable_comp_of_integrable h.1, by rw [← integral_map m.measurable.aemeasurable (m.map_eq ▸ h.1.1), m.map_eq, h.2]⟩
lemma perm_ex (p : Equiv.Perm (Fin 5)) : ∃ A : ℋ →L[ℝ] ℋ, ∀ f x, A f x = f (x ∘ p) := by
  let L : Cf →L[ℝ] Cf := .pi fun i => .proj (p i)
  have m : MeasurePreserving L := volume_preserving_arrowCongr' p.symm (.refl Space) (.id _)
  have d (f : ℋ) (k) : ∃ l, Dk k (f ∘ L) = Dk l f ∘ L := by
    rcases k with _ | ⟨i, d⟩; /-> ⊢ ∃ l, Dk none (↑f ∘ ⇑L) = Dk l ↑f ∘ ⇑L -/ exact ⟨none, rfl⟩
    --> i : Fin 5;  d : Fin 3  ⊢ ∃ l, Dk (some (i, d)) (↑f ∘ ⇑L) = Dk l ↑f ∘ ⇑L
    refine ⟨some (p.symm i, d), funext fun x => ?_⟩
    --> x : Cf  ⊢ Dk (some (i, d)) (↑f ∘ ⇑L) x = (Dk (some ((Equiv.symm p) i, d)) ↑f ∘ ⇑L) x
    simp only [Dk, ((f.sm.df _).hasFDerivAt.comp x L.hasFDerivAt).fderiv, Function.comp_apply, ContinuousLinearMap.comp_apply]
    --> ⊢ (fderiv ℝ (↑f) (L x)) (L (Pi.single i (ev d))) = (fderiv ℝ (↑f) (L x)) (Pi.single ((Equiv.symm p) i) (ev d))
    congr 1; funext j; /-> j : Fin 5  ⊢ L (Pi.single i (ev d)) j = Pi.single ((Equiv.symm p) i) (ev d) j -/ simp [L, Pi.single_apply, Equiv.eq_symm_apply]
  choose l d using d
  --> l : ℋ → Ix → Ix;  d : ∀ (f : ℋ) (k : Ix), Dk k (↑f ∘ ⇑L) = Dk (l f k) ↑f ∘ ⇑L
  let A (f : ℋ) : ℋ := ⟨f ∘ L, f.sm.comp L.contDiff, fun k => d f k ▸ (f.l2 _).comp_measurePreserving m⟩
  refine ⟨LinearMap.mkContinuous ⟨⟨A, fun _ _ => rfl⟩, fun _ _ => rfl⟩ 4 fun f => le_of_sq_le_sq ?_ (by positivity), fun _ _ => rfl⟩
  --> f : ℋ  ⊢ ‖{ toFun := A, map_add' := ⋯, map_smul' := ⋯ } f‖ ^ 2 ≤ (4 * ‖f‖) ^ 2
  refine (A f).nsq.trans_le ((sum_le_sum (g := fun _ => ‖f‖^2) fun k _ => ?_).trans (by simp; /-> ⊢ 16 * ‖f‖ ^ 2 ≤ (4 * ‖f‖) ^ 2 -/ linarith))
  --> k : Ix;  x✝ : k ∈ univ  ⊢ ∫ (x : Cf), Dk k (↑(A f)) x ^ 2 ≤ ‖f‖ ^ 2
  rw [show Dk k (A f) = _ from d f k]; /-> ⊢ ∫ (x : Cf), (Dk (l f k) ↑f ∘ ⇑L) x ^ 2 ≤ ‖f‖ ^ 2 -/ exact ((HI.of (f.l2 _).integrable_sq).mp m).2.trans_le (f.nle _)
def swp (i j : Fin 5) : ℋ →L[ℝ] ℋ := (perm_ex (.swap i j)).choose
lemma swp_ap (i j f x) : swp i j f x = f (x ∘ Equiv.swap i j) := (perm_ex _).choose_spec f x
lemma cs01 (x : Cf) : x ∘ Equiv.swap 0 1 = ![x 1,x 0,x 2,x 3,x 4] := by funext i; /-> i : Fin 5  ⊢ (x ∘ ⇑(Equiv.swap 0 1)) i = ![x 1, x 0, x 2, x 3, x 4] i -/ fin_cases i <;> rfl
lemma cs12 (x : Cf) : x ∘ Equiv.swap 1 2 = ![x 0,x 2,x 1,x 3,x 4] := by funext i; fin_cases i <;> rfl
lemma cs34 (x : Cf) : x ∘ Equiv.swap 3 4 = ![x 0,x 1,x 2,x 4,x 3] := by funext i; fin_cases i <;> rfl
lemma pauli_iff (f : ℋ) : Pauli 3 f.fn ↔ swp 0 1 f = -f ∧ swp 1 2 f = -f ∧ swp 3 4 f = -f := by
  simp only [ℋ.ext_iff, swp_ap, H_neg]
  --> ⊢ Pauli 3 ↑f ↔ (∀ (x : Cf), ↑f (x ∘ ⇑(Equiv.swap 0 1)) = -↑f x) ∧ (∀ (x : Cf), ↑f (x ∘ ⇑(Equiv.swap 1 2)) = -↑f x) ∧ ∀ (x : Cf), ↑f (x ∘ ⇑(Equiv.swap 3 4)) = -↑f x
  refine ⟨fun h => ⟨h _ _ (by decide) (by decide), h _ _ (by decide) (by decide), h _ _ (by decide) (by decide)⟩, fun ⟨a, b, c⟩ i j n h x => ?_⟩
  --> x✝ : (∀ (x : Cf), ↑f (x ∘ ⇑(Equiv.swap 0 1)) = -↑f x) ∧ (∀ (x : Cf), ↑f (x ∘ ⇑(Equiv.swap 1 2)) = -↑f x) ∧ ∀ (x : Cf), ↑f (x ∘ ⇑(Equiv.swap 3 4)) = -↑f x
  --> i j : Fin 5;  n : i ≠ j;  h : ↑i < 3 ↔ ↑j < 3;  x : Fin 5 → Space
  --> a : ∀ (x : Cf), ↑f (x ∘ ⇑(Equiv.swap 0 1)) = -↑f x
  --> b : ∀ (x : Cf), ↑f (x ∘ ⇑(Equiv.swap 1 2)) = -↑f x
  --> c : ∀ (x : Cf), ↑f (x ∘ ⇑(Equiv.swap 3 4)) = -↑f x  ⊢ ↑f (x ∘ ⇑(Equiv.swap i j)) = -↑f x
  have : ∀ i j : Fin 5, i ≠ j → (i.val < 3 ↔ j.val < 3) → ⇑(Equiv.swap i j) = Equiv.swap 0 1 ∨ ⇑(Equiv.swap i j) = Equiv.swap 1 2 ∨ ⇑(Equiv.swap i j) = Equiv.swap 3 4 ∨ ⇑(Equiv.swap i j) = Equiv.swap 0 1 ∘ Equiv.swap 1 2 ∘ Equiv.swap 0 1 := by decide +kernel
  rcases this i j n h with e | e | e | e <;> simp only [e, ← Function.comp_assoc, a, b, c, neg_neg]
def Prj (f : ℋ) : ℋ := let a := f-swp 3 4 f; let b := a-swp 0 1 a; (1/12:ℝ)•(b-swp 1 2 b+swp 0 1 (swp 1 2 b))
lemma Prj_cont : Continuous Prj := by unfold Prj; /-> ⊢ Continuous fun f => have a := f - (swp 3 4) f; have b := a - (swp 0 1) a; (1 / 12) • (b - (swp 1 2) b + (swp 0 1) ((swp 1 2) b)) -/ fun_prop
lemma Prj_id {f : ℋ} (h : Pauli 3 f.fn) : Prj f = f := by
  obtain ⟨a, b, c⟩ := (pauli_iff f).1 h; simp only [Prj, map_sub, map_neg, a, b, c]; /-> a : (swp 0 1) f = -f;  b : (swp 1 2) f = -f;  c : (swp 3 4) f = -f  ⊢ (1 / 12) • (f - -f - (-f - - -f) - (-f - - -f - (- -f - - - -f)) + (- -f - - - -f - (- - -f - - - - -f))) = f -/ module
lemma Prj_p (f) : Pauli 3 (Prj f).fn := by
  have e (x : Cf) : ∃ a b c d e, x = ![a,b,c,d,e] := ⟨x 0, x 1, x 2, x 3, x 4, by funext i; /-> x : Cf;  i : Fin 5  ⊢ x i = ![x 0, x 1, x 2, x 3, x 4] i -/ fin_cases i <;> rfl⟩
  refine (pauli_iff _).2 ⟨?_, ?_, ?_⟩ <;> ext x <;> obtain ⟨a, b, c, d, e, rfl⟩ := e x <;> simp only [Prj, swp_ap, H_add, H_sub, H_neg, H_smul, cs01, cs12, cs34, Matrix.cons_val] <;> ring
def CS : Submodule ℝ ℋ where
  carrier := {f | HasCompactSupport f.fn}
  zero_mem' := HasCompactSupport.zero
  add_mem' a b := HasCompactSupport.add a b
  smul_mem' c _ a := HasCompactSupport.mul_left (f := fun _ => c) a
lemma Prj_cs {f} (h : f ∈ CS) : Prj f ∈ CS := by
  have s (i j) {f} (h : f ∈ CS) : swp i j f ∈ CS := by
    show HasCompactSupport _; rw [funext (swp_ap i j f)]
    --> ⊢ HasCompactSupport fun x => ↑f (x ∘ ⇑(Equiv.swap i j))
    exact HasCompactSupport.comp_homeomorph h (Homeomorph.piCongrLeft (Y := fun _ => Space) (Equiv.swap i j)).symm
  have a := sub_mem h (s 3 4 h); have b := sub_mem a (s 0 1 a)
  --> a : f - (swp 3 4) f ∈ CS;  b : f - (swp 3 4) f - (swp 0 1) (f - (swp 3 4) f) ∈ CS
  exact CS.smul_mem _ (add_mem (sub_mem b (s _ _ b)) (s _ _ (s _ _ b)))
lemma HI.pi {n} {g : Fin n → Space → ℝ} {v : Fin n → ℝ} (h : ∀ j, HI (g j) (v j)) : HI (fun x : Fin n → Space => ∏ j, g j (x j)) (∏ j, v j) :=
  ⟨Integrable.fintype_prod fun j => (h j).1, (integral_fintype_prod_volume_eq_prod g).trans (prod_congr rfl fun j _ => (h j).2)⟩
lemma HI.tens {X Y} [MeasureSpace X] [MeasureSpace Y] [SigmaFinite (volume : Measure X)] [SigmaFinite (volume : Measure Y)] {f : X → ℝ} {g : Y → ℝ} {u v} (a : HI f u) (b : HI g v) : HI (fun p : X × Y => f p.1*g p.2) (u*v) :=
  ⟨a.1.mul_prod b.1, a.2 ▸ b.2 ▸ integral_prod_mul f g⟩
lemma HI.on1 {a : Space → ℝ} {r} (h : HI a r) (i : Fin 5) (u v : Fin 5 → 𝒟) : HI (fun x : Cf => a (x i)*∏ j, u (i.succAbove j) (x (i.succAbove j))*v (i.succAbove j) (x (i.succAbove j))) (r*∏ j, Sb (u (i.succAbove j)) (v (i.succAbove j))) :=
  (h.tens (HI.pi fun j => Sb_hi (u (i.succAbove j)) (v (i.succAbove j)))).mp (volume_preserving_piFinSuccAbove (fun _ => Space) i)
lemma Dk_prod (u : Fin 5 → 𝒟) (i d x) : Dk (some (i,d)) (fun x => ∏ j, u j (x j)) x = pd d (u i) (x i)*∏ j, u (i.succAbove j) (x (i.succAbove j)) := by
  have h (j : Fin 5) : HasFDerivAt (fun x : Cf => u j (x j)) ((fderiv ℝ (u j).fn (x j)).comp (.proj j)) x := ((u j).diff _).hasFDerivAt.comp x (hasFDerivAt_apply j x)
  simp only [Dk, Fin.prod_univ_succAbove _ i]
  --> ⊢ (fderiv ℝ (fun x => ↑(u i) (x i) * ∏ i_1, ↑(u (i.succAbove i_1)) (x (i.succAbove i_1))) x) (Pi.single i (ev d)) = …
  rw [((h i).fun_mul (HasFDerivAt.finset_prod (u := univ) fun j _ => h (i.succAbove j))).fderiv]; /-> ⊢ (↑(u i) (x i) • ∑ i_1, (∏ j ∈ univ.erase i_1, …) • fderiv ℝ (↑(u (i.succAbove i_1))) (x (i.succAbove i_1)) ∘SL ContinuousLinearMap.proj (i.succAbove i_1) + (∏ i_1, ↑(u (i.succAbove i_1)) (x (i.succAbove i_1))) • fderiv ℝ (↑(u i)) (x i) ∘SL ContinuousLinearMap.proj i) (Pi.single i (ev d)) = pd d (u i) (x i) * ∏ j, ↑(u (i.succAbove j)) (x (i.succAbove j)) -/ simp [pd, mul_comm]
def Pd (u : Fin 5 → 𝒟) : ℋ := ⟨fun x => ∏ j, u j (x j), by
  --> ⊢ (fun x => ∏ j, ↑(u j) (x j)) ∈ HSub
  have s : Smo fun x => ∏ j, u j (x j) := contDiff_prod fun j _ => (u j).smooth.comp (contDiff_apply ℝ Space j)
  refine ⟨s, fun k => (memLp_two_iff_integrable_sq (Dk_cont s k).aestronglyMeasurable).2 ?_⟩
  --> k : Ix  ⊢ Integrable (fun x => Dk k (fun x => ∏ j, ↑(u j) (x j)) x ^ 2) volume
  rcases k with _ | ⟨i, d⟩
  --> ⊢ Integrable (fun x => Dk none (fun x => ∏ j, ↑(u j) (x j)) x ^ 2) volume
  · simpa only [Dk, sq, prod_mul_distrib] using (HI.pi fun j => Sb_hi (u j) (u j)).1
  --> i : Fin 5;  d : Fin 3
  --> ⊢ Integrable (fun x => Dk (some (i, d)) (fun x => ∏ j, ↑(u j) (x j)) x ^ 2) volume
  · exact (((HI.of (pd_ible d (u i) (u i))).on1 i u u).cg (fun x => by rw [Dk_prod, prod_mul_distrib]; ring) rfl).1⟩
lemma Pd_fn (u) : (Pd u).fn = fun x => ∏ j, u j (x j) := rfl
lemma BH_Pd (w u v) : BH w (Pd u) (Pd v) = ∑ i, (4*ob w (u i) (v i)*(∏ j, Sb (u (i.succAbove j)) (v (i.succAbove j)))+dl w 2/2*∑ j, Cb 0 (u i*v i) (u (i.succAbove j)*v (i.succAbove j))*∏ k, Sb (u (i.succAbove (j.succAbove k))) (v (i.succAbove (j.succAbove k)))) := by
  refine (BH_hi ..).eq (HI.sum univ (f := fun i x => q1 w i (Pd u) (Pd v) x+dl w 2/2*∑ j, ‖x i-x (i.succAbove j)‖⁻¹*Pd u x*Pd v x) fun i _ => HI.add ?_ ((HI.sum _ fun j _ => ?_).mul _)) fun _ => rfl
  --> i : Fin 5;  x✝ : i ∈ univ
  --> ⊢ HI (q1 w i (Pd u) (Pd v)) (4 * ((ob w) (u i)) (v i) * ∏ j, (Sb (u (i.succAbove j))) (v (i.succAbove j)))
  · have h (f g : 𝒟) : HI (fun x => kt w*(∑ d, pd d f x*pd d g x)+pot w x*f x*g x) (4*ob w f g) := by
      unfold kt pot ob; split_ifs
      --> h✝ : w = 0
      --> ⊢ HI (fun x => 0 * ∑ d, pd d f x * pd d g x + 1 / 5 * ↑f x * ↑g x) (4 * (((1 / 20) • Sb) f) g)
      · exact ((Sb_hi f g).mul (1/5)).cg (fun _ => by ring) (by bil; /-> ⊢ 1 / 5 * (Sb f) g = 4 * (1 / 20 * (Sb f) g) -/ ring)
      --> h✝¹ : ¬w = 0;  h✝ : w = 1
      --> ⊢ HI (fun x => 0 * ∑ d, pd d f x * pd d g x + gV.fn x * ↑f x * ↑g x) (4 * (((1 / 4) • Vb) f) g)
      · exact (Sb_hi (gV.d*f) g).cg (fun _ => by simp) (by bil; rw [Vb_ap]; /-> ⊢ (Sb (gV.d * f)) g = 4 * (1 / 4 * (Sb (gV.d * f)) g) -/ ring)
      --> h✝¹ : ¬w = 0;  h✝ : ¬w = 1
      --> ⊢ HI (fun x => 1 / 2 * ∑ d, pd d f x * pd d g x + (∑ n ∈ range 3, -Zn n * ‖x - Rn n‖⁻¹) * ↑f x * ↑g x) (4 * (((1 / 4) • (Tb - Nb)) f) g)
      · exact ((Tb_hi f g).sub (HI.sum (range 3) fun n _ => (Kb_hi 0 (Rn n) f g).mul (Zn n))).cg (fun _ => by simp [sum_range_succ, kr]; ring) (by bil; rw [Nb_ap]; /-> ⊢ (Tb f) g - ∑ i ∈ range 3, Zn i * ((Kb 0 (Rn i)) f) g = 4 * (1 / 4 * ((Tb f) g - ∑ n ∈ range 3, Zn n * ((Kb 0 (Rn n)) f) g)) -/ ring)
    refine ((h (u i) (v i)).on1 i u v).cg (fun x => ?_) rfl
    --> x : Cf
    --> ⊢ (kt w * ∑ d, pd d (u i) (x i) * pd d (v i) (x i) + pot w (x i) * ↑(u i) (x i) * ↑(v i) (x i)) * ∏ j, ↑(u (i.succAbove j)) (x (i.succAbove j)) * ↑(v (i.succAbove j)) (x (i.succAbove j)) = q1 w i (Pd u) (Pd v) x
    simp only [q1, Pd_fn, Dk_prod]; simp only [Fin.prod_univ_succAbove _ i, prod_mul_distrib, Fin.sum_univ_three]; ring
  --> i : Fin 5;  x✝¹ : i ∈ univ;  j : Fin 4;  x✝ : j ∈ univ
  --> ⊢ HI (fun x => ‖x i - x (i.succAbove j)‖⁻¹ * ↑(Pd u) x * ↑(Pd v) x) (… * …)
  · have := ((((Cb_hi 0 (u i*v i) (u (i.succAbove j)*v (i.succAbove j))).tens (HI.pi fun k => Sb_hi (u (i.succAbove (j.succAbove k))) (v (i.succAbove (j.succAbove k))))).mp (volume_preserving_prodAssoc.symm _)).mp ((MeasurePreserving.id volume).prod (volume_preserving_piFinSuccAbove (fun _ => Space) j))).mp (volume_preserving_piFinSuccAbove (fun _ => Space) i)
    refine this.cg (fun x => ?_) rfl
    --> x : Fin (4 + 1) → Space  ⊢ (long)
    simp only [Pd_fn, Fin.prod_univ_succAbove _ i, Fin.prod_univ_succAbove _ j]
    simp [MeasurableEquiv.prodAssoc, Fin.removeNth, kr, prod_mul_distrib]; ring

end
section
-- Sob Trial
def oo (w : ℕ) (φ : ℕ → 𝒟) (a b c d : ℕ) : ℝ := ob w (φ a) (φ c)*dl b d+dl a c*ob w (φ b) (φ d)+dl w 2*Cb 0 (φ a*φ c) (φ b*φ d)
lemma sm2 (n) (f : ℕ → ℝ) : ∑ a ∈ range (2*n), f a = ∑ a ∈ range n, f (2*a)+∑ a ∈ range n, f (2*a+1) := by
  induction n with
  --> ⊢ ∑ a ∈ range (2 * 0), f a = ∑ a ∈ range 0, f (2 * a) + ∑ a ∈ range 0, f (2 * a + 1)
  | zero => simp
  --> h : ∑ a ∈ range (2 * n), f a = ∑ a ∈ range n, f (2 * a) + ∑ a ∈ range n, f (2 * a + 1)
  --> ⊢ ∑ a ∈ range (2 * (n + 1)), f a = ∑ a ∈ range (n + 1), f (2 * a) + ∑ a ∈ range (n + 1), f (2 * a + 1)
  | succ n h => simp only [Nat.mul_succ, sum_range_succ, h]; /-> ⊢ ∑ a ∈ range n, f (2 * a) + ∑ a ∈ range n, f (2 * a + 1) + f (2 * n) + f (2 * n + 1) = ∑ a ∈ range n, f (2 * a) + f (2 * n) + (∑ a ∈ range n, f (2 * a + 1) + f (2 * n + 1)) -/ ring
lemma od2 (a : ℕ) : (2*a+1)/2 = a := by omega
lemma dt_Op (n f w φ p q) : dt (2*n) f (Op w φ p q) = ∑ a ∈ range n, ∑ b ∈ range n, f (2*a+p%2) (2*b+q%2)*oo w φ (p/2) (q/2) a b := by
  have d (p r) : dl p r = if p%2 = r%2 then dl (p/2) (r/2) else 0 := by unfold dl; /-> ⊢ (if p = r then 1 else 0) = if p % 2 = r % 2 then if p / 2 = r / 2 then 1 else 0 else 0 -/ split_ifs <;> first | rfl | omega
  have e (r s) : Op w φ p q r s = if p%2 = r%2 ∧ q%2 = s%2 then oo w φ (p/2) (q/2) (r/2) (s/2) else 0 := by
    rw [Op, d p r, d q s]; /-> ⊢ (sO (ob w) φ p r * if q % 2 = s % 2 then dl (q / 2) (s / 2) else 0) + (if p % 2 = r % 2 then dl (p / 2) (r / 2) else 0) * sO (ob w) φ q s + dl w 2 * Is φ 0 p q r s = … -/ by_cases a : p%2 = r%2 <;> by_cases b : q%2 = s%2 <;> simp [sO, spn, Is, oo, a, b]
  simp only [dt, sm2, e]
  rcases Nat.mod_two_eq_zero_or_one p with a | a <;> rcases Nat.mod_two_eq_zero_or_one q with b | b <;> simp [a, b, od2]
lemma sh_Th {Φ} (A : A5 Φ) (K w φ a b c d e) : shf (Th K w φ Φ) a b c d e = dt K (fun r s => Φ r s c d e) (Op w φ a b)+dt K (fun r s => Φ r b s d e) (Op w φ a c)+dt K (fun r s => Φ r b c s e) (Op w φ a d)+dt K (fun r s => Φ r b c d s) (Op w φ a e)+dt K (fun r s => Φ a r s d e) (Op w φ b c)+dt K (fun r s => Φ a r c s e) (Op w φ b d)+dt K (fun r s => Φ a r c d s) (Op w φ b e)+dt K (fun r s => Φ a b r s e) (Op w φ c d)+dt K (fun r s => Φ a b r d s) (Op w φ c e)+dt K (fun r s => Φ a b c r s) (Op w φ d e) := by
  have e1 (r s) : Φ r s b d e = -Φ r b s d e := by simp only [A.a b s, A.b b s, A.c b s, A.d b s, neg_neg]
  have e2 (r s) : Φ r s b c e = Φ r b c s e := by simp only [A.a b s, A.b b s, A.c b s, A.d b s, A.a c s, A.b c s, A.c c s, A.d c s, neg_neg]
  have e3 (r s) : Φ r s b c d = -Φ r b c d s := by simp only [A.a b s, A.b b s, A.c b s, A.d b s, A.a c s, A.b c s, A.c c s, A.d c s, A.a d s, A.b d s, A.c d s, A.d d s, neg_neg]
  have e4 (r s) : Φ r s a d e = Φ a r s d e := by simp only [A.a a r, A.b a r, A.c a r, A.d a r, A.a a s, A.b a s, A.c a s, A.d a s, neg_neg]
  have e5 (r s) : Φ r s a c e = -Φ a r c s e := by simp only [A.a a r, A.b a r, A.c a r, A.d a r, A.a a s, A.b a s, A.c a s, A.d a s, A.a c s, A.b c s, A.c c s, A.d c s, neg_neg]
  have e6 (r s) : Φ r s a c d = Φ a r c d s := by simp only [A.a a r, A.b a r, A.c a r, A.d a r, A.a a s, A.b a s, A.c a s, A.d a s, A.a c s, A.b c s, A.c c s, A.d c s, A.a d s, A.b d s, A.c d s, A.d d s, neg_neg]
  have e7 (r s) : Φ r s a b e = Φ a b r s e := by simp only [A.a a r, A.b a r, A.c a r, A.d a r, A.a a s, A.b a s, A.c a s, A.d a s, A.a b r, A.b b r, A.c b r, A.d b r, A.a b s, A.b b s, A.c b s, A.d b s, neg_neg]
  have e8 (r s) : Φ r s a b d = -Φ a b r d s := by simp only [A.a a r, A.b a r, A.c a r, A.d a r, A.a a s, A.b a s, A.c a s, A.d a s, A.a b r, A.b b r, A.c b r, A.d b r, A.a b s, A.b b s, A.c b s, A.d b s, A.a d s, A.b d s, A.c d s, A.d d s, neg_neg]
  have e9 (r s) : Φ r s a b c = Φ a b c r s := by simp only [A.a a r, A.b a r, A.c a r, A.d a r, A.a a s, A.b a s, A.c a s, A.d a s, A.a b r, A.b b r, A.c b r, A.d b r, A.a b s, A.b b s, A.c b s, A.d b s, A.a c r, A.b c r, A.c c r, A.d c r, A.a c s, A.b c s, A.c c s, A.d c s, neg_neg]
  simp only [shf, Th, dt, e1, e2, e3, e4, e5, e6, e7, e8, e9, neg_mul, sum_neg_distrib, sub_neg_eq_add]
lemma sh_ten {Φ} (A : A5 Φ) (K G) : d5 K Φ (shf G) = 10*d5 K Φ G := by
  rw [show d5 K Φ (shf G) = d5 K (shf G) Φ by simp only [d5, mul_comm], sh_adj]; simp only [d5, su5, mul_sum]
  refine scg fun a _ => scg fun b _ => scg fun c _ => scg fun d _ => scg fun e _ => ?_
  --> a : ℕ;  x✝⁴ : a < K;  b : ℕ;  x✝³ : b < K;  c : ℕ;  x✝² : c < K;  d : ℕ;  x✝¹ : d < K;  e : ℕ
  --> x✝ : e < K
  --> ⊢ G a b c d e * (Φ a b c d e - Φ a c b d e + Φ a c d b e - Φ a c d e b + Φ c a b d e - Φ c a d b e + Φ c a d e b + Φ c d a b e - Φ c d a e b + Φ c d e a b) = 10 * (Φ a b c d e * G a b c d e)
  simp only [A.a a b, A.b a b, A.c a b, A.d a b, A.a a c, A.b a c, A.c a c, A.d a c, A.a a d, A.b a d, A.c a d, A.d a d, A.a a e, A.b a e, A.c a e, A.d a e, A.a b c, A.b b c, A.c b c, A.d b c, A.a b d, A.b b d, A.c b d, A.d b d, A.a b e, A.b b e, A.c b e, A.d b e, A.a c d, A.b c d, A.c c d, A.d c d, A.a c e, A.b c e, A.c c e, A.d c e, A.a d e, A.b d e, A.c d e, A.d d e, neg_neg]; /-> ⊢ G a b c d e * (Φ a b c d e - -Φ a b c d e + Φ a b c d e - -Φ a b c d e + Φ a b c d e - -Φ a b c d e + Φ a b c d e + Φ a b c d e - -Φ a b c d e + Φ a b c d e) = 10 * (Φ a b c d e * G a b c d e) -/ ring
def P5 (φ : ℕ → 𝒟) (a b c d e : ℕ) : ℋ := Pd ![φ a,φ b,φ c,φ d,φ e]
lemma BH_P5 {n φ} (o : ON n φ) (w) {a b c d e a' b' c' d' e'} (h : a < n ∧ b < n ∧ c < n ∧ d < n ∧ e < n ∧ a' < n ∧ b' < n ∧ c' < n ∧ d' < n ∧ e' < n) : BH w (P5 φ a b c d e) (P5 φ a' b' c' d' e') = oo w φ a b a' b'*dl c c'*dl d d'*dl e e'+oo w φ a c a' c'*dl b b'*dl d d'*dl e e'+oo w φ a d a' d'*dl b b'*dl c c'*dl e e'+oo w φ a e a' e'*dl b b'*dl c c'*dl d d'+oo w φ b c b' c'*dl a a'*dl d d'*dl e e'+oo w φ b d b' d'*dl a a'*dl c c'*dl e e'+oo w φ b e b' e'*dl a a'*dl c c'*dl d d'+oo w φ c d c' d'*dl a a'*dl b b'*dl e e'+oo w φ c e c' e'*dl a a'*dl b b'*dl d d'+oo w φ d e d' e'*dl a a'*dl b b'*dl c c' := by
  have s (a b) (ha : a < n) (hb : b < n) : Sb (φ a) (φ b) = dl a b := by simp [o a ha b hb, dl]
  simp only [P5, BH_Pd, Fin.sum_univ_five, Fin.sum_univ_four, Fin.prod_univ_four, Fin.prod_univ_three]
  simp [Fin.succAbove, s, h, oo, Cb_comm 0 (φ b*φ b') (φ a*φ a'), Cb_comm 0 (φ c*φ c') (φ a*φ a'), Cb_comm 0 (φ d*φ d') (φ a*φ a'), Cb_comm 0 (φ e*φ e') (φ a*φ a'), Cb_comm 0 (φ c*φ c') (φ b*φ b'), Cb_comm 0 (φ d*φ d') (φ b*φ b'), Cb_comm 0 (φ e*φ e') (φ b*φ b'), Cb_comm 0 (φ d*φ d') (φ c*φ c'), Cb_comm 0 (φ e*φ e') (φ c*φ c'), Cb_comm 0 (φ e*φ e') (φ d*φ d')]; ring
def Fz (n : ℕ) (φ : ℕ → 𝒟) : Ten →ₗ[ℝ] ℋ where
  toFun C := su5 n fun a b c d e => C a b c d e•P5 φ a b c d e
  map_add' _ _ := by simp only [su5, Pi.add_apply, add_smul, sum_add_distrib]
  map_smul' _ _ := by simp only [su5, Pi.smul_apply, smul_sum, smul_assoc, RingHom.id_apply]
lemma Fz_eq (n φ C) : Fz n φ C = su5 n fun a b c d e => C a b c d e•P5 φ a b c d e := rfl
lemma Fz_ap (n φ C x) : Fz n φ C x = su5 n fun a b c d e => C a b c d e*(φ a (x 0)*φ b (x 1)*φ c (x 2)*φ d (x 3)*φ e (x 4)) := by
  simp [Fz_eq, su5, P5, Pd_fn, Fin.prod_univ_five]
lemma su5_cg {n} {f g : Ten} (h : ∀ a b c d e, a < n ∧ b < n ∧ c < n ∧ d < n ∧ e < n → f a b c d e = g a b c d e) : su5 n f = su5 n g :=
  scg fun a _ => scg fun b _ => scg fun c _ => scg fun d _ => scg fun e _ => h a b c d e (by omega)
def spt (Ψ : Ten) : Ten := fun a b c d e => Ψ (2*a) (2*b) (2*c) (2*d+1) (2*e+1)
lemma BH_PF {n φ Φ} (o : ON n φ) (A : A5 Φ) (w) {a b c d e} (h : a < n ∧ b < n ∧ c < n ∧ d < n ∧ e < n) : BH w (P5 φ a b c d e) (Fz n φ (spt Φ)) = spt (shf (Th (2*n) w φ Φ)) a b c d e := by
  simp only [Fz_eq, su5, map_sum, map_smul, smul_eq_mul]
  --> ⊢ ∑ x ∈ range n, ∑ x_1 ∈ range n, ∑ x_2 ∈ range n, ∑ x_3 ∈ range n, ∑ x_4 ∈ range n, spt Φ x x_1 x_2 x_3 x_4 * ((BH w) (P5 φ a b c d e)) (P5 φ x x_1 x_2 x_3 x_4) = …
  refine (su5_cg fun a' b' c' d' e' k => congrArg (spt Φ a' b' c' d' e' * ·) (BH_P5 o w (by omega))).trans ?_
  simp only [spt, sh_Th A, dt_Op, su5, mul_add, sum_add_distrib]; simp [dl, h, od2]
lemma su5_spt {Ψ Φ} (A : A5 Ψ) (B : A5 Φ) (S : Sz Ψ) (n) : d5 (2*n) Ψ Φ = 10*d5 n (spt Ψ) (spt Φ) := by
  obtain ⟨g, hg⟩ : ∃ g : Ten, ∀ p q r s t, g p q r s t = su5 n fun a b c d e => Ψ (2*a+p) (2*b+q) (2*c+r) (2*d+s) (2*e+t)*Φ (2*a+p) (2*b+q) (2*c+r) (2*d+s) (2*e+t) := ⟨_, fun _ _ _ _ _ => rfl⟩
  have e : d5 (2*n) Ψ Φ = su5 2 g := by
    have k (f : ℕ → ℝ) : ∑ a ∈ range (2*n), f a = ∑ p ∈ range 2, ∑ a ∈ range n, f (2*a+p) := by simp [sm2, sum_range_succ]
    simp only [d5, su5, hg, k]; simp only [sum_comm (s := range n) (t := range 2)]
  have z (p q r s t) (h : p%2+q%2+r%2+s%2+t%2 ≠ 2) : g p q r s t = 0 := by
    rw [hg, su5_cg (g := fun _ _ _ _ _ => 0) fun a b c d e _ => by rw [S _ _ _ _ _ (by simpa using h), zero_mul]]; /-> ⊢ (su5 n fun x x_1 x_2 x_3 x_4 => 0) = 0 -/ simp [su5]
  have a (p q r) : g 1 0 p q r = g 0 1 p q r := by rw [hg, hg, su5a]; /-> ⊢ (su5 n fun a b c d e => Ψ (2 * b + 1) (2 * a + 0) (2 * c + p) (2 * d + q) (2 * e + r) * Φ (2 * b + 1) (2 * a + 0) (2 * c + p) (2 * d + q) (2 * e + r)) = su5 n fun a b c d e => Ψ (2 * a + 0) (2 * b + 1) (2 * c + p) (2 * d + q) (2 * e + r) * Φ (2 * a + 0) (2 * b + 1) (2 * c + p) (2 * d + q) (2 * e + r) -/ exact su5_cg fun _ _ _ _ _ _ => by rw [A.a, B.a, neg_mul_neg]
  have b (p q r) : g p 1 0 q r = g p 0 1 q r := by rw [hg, hg, su5b]; /-> ⊢ (su5 n fun a b c d e => Ψ (2 * a + p) (2 * c + 1) (2 * b + 0) (2 * d + q) (2 * e + r) * Φ (2 * a + p) (2 * c + 1) (2 * b + 0) (2 * d + q) (2 * e + r)) = su5 n fun a b c d e => Ψ (2 * a + p) (2 * b + 0) (2 * c + 1) (2 * d + q) (2 * e + r) * Φ (2 * a + p) (2 * b + 0) (2 * c + 1) (2 * d + q) (2 * e + r) -/ exact su5_cg fun _ _ _ _ _ _ => by rw [A.b, B.b, neg_mul_neg]
  have c (p q r) : g p q 1 0 r = g p q 0 1 r := by rw [hg, hg, su5c]; /-> ⊢ (su5 n fun a b c d e => Ψ (2 * a + p) (2 * b + q) (2 * d + 1) (2 * c + 0) (2 * e + r) * Φ (2 * a + p) (2 * b + q) (2 * d + 1) (2 * c + 0) (2 * e + r)) = su5 n fun a b c d e => Ψ (2 * a + p) (2 * b + q) (2 * c + 0) (2 * d + 1) (2 * e + r) * Φ (2 * a + p) (2 * b + q) (2 * c + 0) (2 * d + 1) (2 * e + r) -/ exact su5_cg fun _ _ _ _ _ _ => by rw [A.c, B.c, neg_mul_neg]
  have d (p q r) : g p q r 1 0 = g p q r 0 1 := by rw [hg, hg, su5d]; /-> ⊢ (su5 n fun a b c d e => Ψ (2 * a + p) (2 * b + q) (2 * c + r) (2 * e + 1) (2 * d + 0) * Φ (2 * a + p) (2 * b + q) (2 * c + r) (2 * e + 1) (2 * d + 0)) = su5 n fun a b c d e => Ψ (2 * a + p) (2 * b + q) (2 * c + r) (2 * d + 0) (2 * e + 1) * Φ (2 * a + p) (2 * b + q) (2 * c + r) (2 * d + 0) (2 * e + 1) -/ exact su5_cg fun _ _ _ _ _ _ => by rw [A.d, B.d, neg_mul_neg]
  rw [e, show d5 n (spt Ψ) (spt Φ) = g 0 0 0 1 1 from (hg 0 0 0 1 1).symm]
  --> ⊢ su5 2 g = 10 * g 0 0 0 1 1
  simp only [su5, sum_range_succ, sum_range_zero, a, b, c, d]; simp (disch := decide) only [z]; ring
lemma BH_FF {n φ Ψ Φ} (o : ON n φ) (A : A5 Ψ) (B : A5 Φ) (S : Sz Ψ) (w) : BH w (Fz n φ (spt Ψ)) (Fz n φ (spt Φ)) = 12*Bt (2*n) w φ Ψ Φ := by
  trans d5 n (spt Ψ) (spt (shf (Th (2*n) w φ Φ)))
  --> ⊢ ((BH w) ((Fz n φ) (spt Ψ))) ((Fz n φ) (spt Φ)) = d5 n (spt Ψ) (spt (shf (Th (2 * n) w φ Φ)))
  · rw [BH_sy, Fz_eq _ _ (spt Ψ)]; simp only [su5, map_sum, map_smul, smul_eq_mul]
    --> ⊢ ∑ x ∈ range n, ∑ x_1 ∈ range n, ∑ x_2 ∈ range n, ∑ x_3 ∈ range n, ∑ x_4 ∈ range n, spt Ψ x x_1 x_2 x_3 x_4 * ((BH w) ((Fz n φ) (spt Φ))) (P5 φ x x_1 x_2 x_3 x_4) = …
    exact su5_cg fun a b c d e h => by rw [BH_sy, BH_PF o B w h]
  --> ⊢ d5 n (spt Ψ) (spt (shf (Th (2 * n) w φ Φ))) = 12 * Bt (2 * n) w φ Ψ Φ
  · rw [Bt]; /-> ⊢ d5 n (spt Ψ) (spt (shf (Th (2 * n) w φ Φ))) = 12 * (d5 (2 * n) Ψ (Th (2 * n) w φ Φ) / 12) -/ linarith [su5_spt A (B.th (2*n) w φ).sh S n, sh_ten A (2*n) (Th (2*n) w φ Φ)]
lemma Fz_a (n φ C) : swp 0 1 (Fz n φ C) = Fz n φ fun a b c d e => C b a c d e := by
  ext x; rw [swp_ap, cs01, Fz_ap, Fz_ap, su5a]; /-> x : Cf  ⊢ (su5 n fun a b c d e => C b a c d e * (↑(φ b) (![x 1, x 0, x 2, x 3, x 4] 0) * ↑(φ a) (![x 1, x 0, x 2, x 3, x 4] 1) * ↑(φ c) (![x 1, x 0, x 2, x 3, x 4] 2) * ↑(φ d) (![x 1, x 0, x 2, x 3, x 4] 3) * ↑(φ e) (![x 1, x 0, x 2, x 3, x 4] 4))) = su5 n fun a b c d e => C b a c d e * (↑(φ a) (x 0) * ↑(φ b) (x 1) * ↑(φ c) (x 2) * ↑(φ d) (x 3) * ↑(φ e) (x 4)) -/ exact su5_cg fun _ _ _ _ _ _ => by simp only [Matrix.cons_val]; /-> x✝ : x✝⁵ < n ∧ x✝⁴ < n ∧ x✝³ < n ∧ x✝² < n ∧ x✝¹ < n  ⊢ C x✝⁴ x✝⁵ x✝³ x✝² x✝¹ * (↑(φ x✝⁴) (x 1) * ↑(φ x✝⁵) (x 0) * ↑(φ x✝³) (x 2) * ↑(φ x✝²) (x 3) * ↑(φ x✝¹) (x 4)) = C x✝⁴ x✝⁵ x✝³ x✝² x✝¹ * (↑(φ x✝⁵) (x 0) * ↑(φ x✝⁴) (x 1) * ↑(φ x✝³) (x 2) * ↑(φ x✝²) (x 3) * ↑(φ x✝¹) (x 4)) -/ ring
lemma Fz_b (n φ C) : swp 1 2 (Fz n φ C) = Fz n φ fun a b c d e => C a c b d e := by
  ext x; rw [swp_ap, cs12, Fz_ap, Fz_ap, su5b]; /-> x : Cf  ⊢ (su5 n fun a b c d e => C a c b d e * (↑(φ a) (![x 0, x 2, x 1, x 3, x 4] 0) * ↑(φ c) (![x 0, x 2, x 1, x 3, x 4] 1) * ↑(φ b) (![x 0, x 2, x 1, x 3, x 4] 2) * ↑(φ d) (![x 0, x 2, x 1, x 3, x 4] 3) * ↑(φ e) (![x 0, x 2, x 1, x 3, x 4] 4))) = su5 n fun a b c d e => C a c b d e * (↑(φ a) (x 0) * ↑(φ b) (x 1) * ↑(φ c) (x 2) * ↑(φ d) (x 3) * ↑(φ e) (x 4)) -/ exact su5_cg fun _ _ _ _ _ _ => by simp only [Matrix.cons_val]; /-> x✝ : x✝⁵ < n ∧ x✝⁴ < n ∧ x✝³ < n ∧ x✝² < n ∧ x✝¹ < n  ⊢ C x✝⁵ x✝³ x✝⁴ x✝² x✝¹ * (↑(φ x✝⁵) (x 0) * ↑(φ x✝³) (x 2) * ↑(φ x✝⁴) (x 1) * ↑(φ x✝²) (x 3) * ↑(φ x✝¹) (x 4)) = C x✝⁵ x✝³ x✝⁴ x✝² x✝¹ * (↑(φ x✝⁵) (x 0) * ↑(φ x✝⁴) (x 1) * ↑(φ x✝³) (x 2) * ↑(φ x✝²) (x 3) * ↑(φ x✝¹) (x 4)) -/ ring
lemma Fz_d (n φ C) : swp 3 4 (Fz n φ C) = Fz n φ fun a b c d e => C a b c e d := by
  ext x; rw [swp_ap, cs34, Fz_ap, Fz_ap, su5d]; /-> x : Cf  ⊢ (su5 n fun a b c d e => C a b c e d * (↑(φ a) (![x 0, x 1, x 2, x 4, x 3] 0) * ↑(φ b) (![x 0, x 1, x 2, x 4, x 3] 1) * ↑(φ c) (![x 0, x 1, x 2, x 4, x 3] 2) * ↑(φ e) (![x 0, x 1, x 2, x 4, x 3] 3) * ↑(φ d) (![x 0, x 1, x 2, x 4, x 3] 4))) = su5 n fun a b c d e => C a b c e d * (↑(φ a) (x 0) * ↑(φ b) (x 1) * ↑(φ c) (x 2) * ↑(φ d) (x 3) * ↑(φ e) (x 4)) -/ exact su5_cg fun _ _ _ _ _ _ => by simp only [Matrix.cons_val]; /-> x✝ : x✝⁵ < n ∧ x✝⁴ < n ∧ x✝³ < n ∧ x✝² < n ∧ x✝¹ < n  ⊢ C x✝⁵ x✝⁴ x✝³ x✝¹ x✝² * (↑(φ x✝⁵) (x 0) * ↑(φ x✝⁴) (x 1) * ↑(φ x✝³) (x 2) * ↑(φ x✝¹) (x 4) * ↑(φ x✝²) (x 3)) = C x✝⁵ x✝⁴ x✝³ x✝¹ x✝² * (↑(φ x✝⁵) (x 0) * ↑(φ x✝⁴) (x 1) * ↑(φ x✝³) (x 2) * ↑(φ x✝²) (x 3) * ↑(φ x✝¹) (x 4)) -/ ring
lemma Fz_p {Ψ} (A : A5 Ψ) (n φ) : Pauli 3 (Fz n φ (spt Ψ)).fn := by
  rw [pauli_iff, Fz_a, Fz_b, Fz_d, ← map_neg]
  --> ⊢ ((Fz n φ) fun a b c d e => spt Ψ b a c d e) = (Fz n φ) (-spt Ψ) ∧ ((Fz n φ) fun a b c d e => spt Ψ a c b d e) = (Fz n φ) (-spt Ψ) ∧ ((Fz n φ) fun a b c d e => spt Ψ a b c e d) = (Fz n φ) (-spt Ψ)
  refine ⟨?_, ?_, ?_⟩ <;> refine congrArg _ ?_ <;> funext a b c d e; /-> a b c d e : ℕ  ⊢ spt Ψ b a c d e = (-spt Ψ) a b c d e -/ exacts [A.a .., A.b .., A.d ..]
lemma spt_ex (C : Ten) (ha : ∀ a b c d e, C b a c d e = -C a b c d e) (hb : ∀ a b c d e, C a c b d e = -C a b c d e) (hd : ∀ a b c d e, C a b c e d = -C a b c d e) : ∃ Ψ, A5 Ψ ∧ Sz Ψ ∧ C = spt Ψ := by
  let G : Ten := fun p q r s t => (dl (p%2) 1*dl (q%2) 1*dl (r%2) 0*dl (s%2) 0*dl (t%2) 0)*C (r/2) (s/2) (t/2) (p/2) (q/2)
  have z (a b c d e) (h : a%2+b%2+c%2+d%2+e%2 ≠ 2) : G a b c d e = 0 := by simp only [G, dl]; /-> ⊢ (((((if a % 2 = 1 then 1 else 0) * if b % 2 = 1 then 1 else 0) * if c % 2 = 0 then 1 else 0) * if d % 2 = 0 then 1 else 0) * if e % 2 = 0 then 1 else 0) * C (c / 2) (d / 2) (e / 2) (a / 2) (b / 2) = 0 -/ split_ifs <;> first | omega | simp
  refine ⟨shf G, A23.sh ⟨?_, ?_, ?_⟩, fun a b c d e h => ?_, ?_⟩
  --> ⊢ ∀ (a b c d e : ℕ), G b a c d e = -G a b c d e
  · intros; simp only [G]; rw [hd]; /-> a✝ b✝ c✝ d✝ e✝ : ℕ  ⊢ dl (b✝ % 2) 1 * dl (a✝ % 2) 1 * dl (c✝ % 2) 0 * dl (d✝ % 2) 0 * dl (e✝ % 2) 0 * -C (c✝ / 2) (d✝ / 2) (e✝ / 2) (a✝ / 2) (b✝ / 2) = -(dl (a✝ % 2) 1 * dl (b✝ % 2) 1 * dl (c✝ % 2) 0 * dl (d✝ % 2) 0 * dl (e✝ % 2) 0 * C (c✝ / 2) (d✝ / 2) (e✝ / 2) (a✝ / 2) (b✝ / 2)) -/ ring
  --> ⊢ ∀ (c d a b e : ℕ), G a b d c e = -G a b c d e
  · intros; simp only [G]; rw [ha]; /-> c✝ d✝ a✝ b✝ e✝ : ℕ  ⊢ dl (a✝ % 2) 1 * dl (b✝ % 2) 1 * dl (d✝ % 2) 0 * dl (c✝ % 2) 0 * dl (e✝ % 2) 0 * -C (c✝ / 2) (d✝ / 2) (e✝ / 2) (a✝ / 2) (b✝ / 2) = -(dl (a✝ % 2) 1 * dl (b✝ % 2) 1 * dl (c✝ % 2) 0 * dl (d✝ % 2) 0 * dl (e✝ % 2) 0 * C (c✝ / 2) (d✝ / 2) (e✝ / 2) (a✝ / 2) (b✝ / 2)) -/ ring
  --> ⊢ ∀ (d e a b c : ℕ), G a b c e d = -G a b c d e
  · intros; simp only [G]; rw [hb]; /-> d✝ e✝ a✝ b✝ c✝ : ℕ  ⊢ dl (a✝ % 2) 1 * dl (b✝ % 2) 1 * dl (c✝ % 2) 0 * dl (e✝ % 2) 0 * dl (d✝ % 2) 0 * -C (c✝ / 2) (d✝ / 2) (e✝ / 2) (a✝ / 2) (b✝ / 2) = -(dl (a✝ % 2) 1 * dl (b✝ % 2) 1 * dl (c✝ % 2) 0 * dl (d✝ % 2) 0 * dl (e✝ % 2) 0 * C (c✝ / 2) (d✝ / 2) (e✝ / 2) (a✝ / 2) (b✝ / 2)) -/ ring
  --> a b c d e : ℕ;  h : a % 2 + b % 2 + c % 2 + d % 2 + e % 2 ≠ 2  ⊢ shf G a b c d e = 0
  · simp (disch := omega) only [shf, z]; ring
  --> ⊢ C = spt (shf G)
  · funext a b c d e; /-> a b c d e : ℕ  ⊢ C a b c d e = spt (shf G) a b c d e -/ simp [spt, shf, G, dl, od2]
lemma Prj_Fz (n φ C) : ∃ Ψ, A5 Ψ ∧ Sz Ψ ∧ Prj (Fz n φ C) = Fz n φ (spt Ψ) := by
  simp only [Prj, Fz_a, Fz_b, Fz_d, ← (Fz n φ).map_sub, ← (Fz n φ).map_add, ← (Fz n φ).map_smul]
  refine (spt_ex _ ?_ ?_ ?_).imp fun _ h => ⟨h.1, h.2.1, congrArg _ h.2.2⟩ <;> intros <;> simp only [Pi.smul_apply, Pi.add_apply, Pi.sub_apply, smul_eq_mul] <;> ring
lemma Fr_ex (F : Facts) (s : Finset 𝒟) : ∃ n φ, Fr n φ ∧ ∀ u ∈ s, ∃ c, u = lc n φ c := by
  classical
  induction s using Finset.induction with
  --> ⊢ ∃ n φ, Fr n φ ∧ ∀ u ∈ ∅, ∃ c, u = lc n φ c
  | empty => exact ⟨M, mo, ⟨F, le_rfl, (mo_on F).mono F.1.2.1, fun _ _ => rfl⟩, by simp⟩
  | insert u s _ h =>
    --> u : 𝒟;  a✝ : u ∉ s;  h : ∃ n φ, Fr n φ ∧ ∀ u ∈ s, ∃ c, u = lc n φ c
    --> ⊢ ∃ n φ, Fr n φ ∧ ∀ u_1 ∈ insert u s, ∃ c, u_1 = lc n φ c
    obtain ⟨n, φ, h, k⟩ := h; simp only [forall_mem_insert]
    --> n : ℕ;  φ : ℕ → 𝒟;  h : Fr n φ;  k : ∀ u ∈ s, ∃ c, u = lc n φ c
    --> ⊢ ∃ n φ, Fr n φ ∧ (∃ c, u = lc n φ c) ∧ ∀ x ∈ s, ∃ c, x = lc n φ c
    obtain ⟨o, ho⟩ : ∃ o, o = u-lc n φ fun a => Sb u (φ a) := ⟨_, rfl⟩
    have z (a) (ha : a < n) : Sb o (φ a) = 0 := by rw [ho]; bil; /-> ⊢ (Sb u) (φ a) - (Sb (lc n φ fun a => (Sb u) (φ a))) (φ a) = 0 -/ rw [h.on.co _ ha, sub_self]
    rcases (Sb_nn o).eq_or_lt with p | p
    --> p : 0 = (Sb o) o
    · have := ((o.cont.mul o.cont).ae_eq_iff_eq volume continuous_zero).1 ((integral_eq_zero_iff_of_nonneg (fun x => mul_self_nonneg (o x)) (Sb_hi o o).1).1 ((Sb_hi o o).2.trans p.symm))
      --> this : ↑o * ↑o = 0
      exact ⟨n, φ, h, ⟨_, sub_eq_zero.1 (ho.symm.trans (𝒟.ext fun x => mul_self_eq_zero.1 (congrFun this x)))⟩, k⟩
    --> p : 0 < (Sb o) o
    obtain ⟨t, t0, ht⟩ : ∃ t : ℝ, t ≠ 0 ∧ Sb o o = t*t := ⟨_, (Real.sqrt_pos.2 p).ne', (Real.mul_self_sqrt p.le).symm⟩
    let ψ := fun a => if a < n then φ a else t⁻¹•o
    have e (c r) : lc (n+1) ψ (fun a => if a < n then c a else r) = lc n φ c+r•t⁻¹•o := by
      rw [lc, sum_range_succ]; congr 1; /-> ⊢ ∑ x ∈ range n, (if x < n then c x else r) • ψ x = lc n φ c -/ exact sum_congr rfl fun a ha => by simp [ψ, mem_range.1 ha]
      --> ⊢ (if n < n then c n else r) • ψ n = r • t⁻¹ • o
      simp [ψ]
    refine ⟨n+1, ψ, ⟨F, h.le.trans n.le_succ, fun a ha b hb => ?_, fun a ha => (if_pos (ha.trans_le h.le)).trans (h.eq a ha)⟩, ⟨_, Eq.trans ?_ (e (fun a => Sb u (φ a)) t).symm⟩, fun v hv => ?_⟩
    --> a : ℕ;  ha : a < n + 1;  b : ℕ;  hb : b < n + 1  ⊢ (Sb (ψ a)) (ψ b) = if a = b then 1 else 0
    · rcases Nat.lt_succ_iff_lt_or_eq.1 ha with x | x <;> rcases Nat.lt_succ_iff_lt_or_eq.1 hb with y | y
      --> x : a < n;  y : b < n
      · simp [ψ, x, y, h.on a x b y]
      --> x : a < n;  y : b = n
      · simp [ψ, x, y, Sb_comm _ o, z, x.ne]
      --> x : a = n;  y : b < n
      · simp [ψ, x, y, z, y.ne']
      --> x : a = n;  y : b = n
      · simp [ψ, x, y, ht, t0]
    --> ⊢ u = (lc n φ fun a => (Sb u) (φ a)) + t • t⁻¹ • o
    · rw [smul_inv_smul₀ t0, ho]; /-> ⊢ u = (lc n φ fun a => (Sb u) (φ a)) + (u - lc n φ fun a => (Sb u) (φ a)) -/ abel
    --> v : 𝒟;  hv : v ∈ s  ⊢ ∃ c, v = lc (n + 1) ψ c
    · obtain ⟨c, rfl⟩ := k v hv; /-> c : ℕ → ℝ;  hv : lc n φ c ∈ s  ⊢ ∃ c_1, lc n φ c = lc (n + 1) ψ c_1 -/ exact ⟨_, Eq.trans (by simp) (e c 0).symm⟩
lemma span_ex (F : Facts) {f} (h : f ∈ Submodule.span ℝ (Set.range Pd)) : ∃ n φ, Fr n φ ∧ f ∈ LinearMap.range (Fz n φ) := by
  classical
  suffices ∃ s : Finset 𝒟, ∀ n φ, (∀ u ∈ s, ∃ c, u = lc n φ c) → f ∈ LinearMap.range (Fz n φ) by
    --> this : ∃ s, ∀ (n : ℕ) (φ : ℕ → 𝒟), (∀ u ∈ s, ∃ c, u = lc n φ c) → f ∈ (Fz n φ).range
    obtain ⟨s, h⟩ := this; obtain ⟨n, φ, a, b⟩ := Fr_ex F s; /-> s : Finset 𝒟;  h : ∀ (n : ℕ) (φ : ℕ → 𝒟), (∀ u ∈ s, ∃ c, u = lc n φ c) → f ∈ (Fz n φ).range;  n : ℕ;  φ : ℕ → 𝒟;  a : Fr n φ;  b : ∀ u ∈ s, ∃ c, u = lc n φ c -/ exact ⟨n, φ, a, h n φ b⟩
  induction h using Submodule.span_induction with
  --> ⊢ ∃ s, ∀ (n : ℕ) (φ : ℕ → 𝒟), (∀ u ∈ s, ∃ c, u = lc n φ c) → 0 ∈ (Fz n φ).range
  | zero => exact ⟨∅, fun _ _ _ => zero_mem _⟩
  --> c : ℝ;  h : ∃ s, ∀ (n : ℕ) (φ : ℕ → 𝒟), (∀ u ∈ s, ∃ c, u = lc n φ c) → f ∈ (Fz n φ).range
  --> ⊢ ∃ s, ∀ (n : ℕ) (φ : ℕ → 𝒟), (∀ u ∈ s, ∃ c, u = lc n φ c) → c • f ∈ (Fz n φ).range
  | smul c f _ h => exact h.imp fun s h n φ k => Submodule.smul_mem _ _ (h n φ k)
  | add f g _ _ a b =>
    --> g : ℋ;  hy✝ : g ∈ Submodule.span ℝ (Set.range Pd)
    --> a : ∃ s, ∀ (n : ℕ) (φ : ℕ → 𝒟), (∀ u ∈ s, ∃ c, u = lc n φ c) → f ∈ (Fz n φ).range
    --> b : ∃ s, ∀ (n : ℕ) (φ : ℕ → 𝒟), (∀ u ∈ s, ∃ c, u = lc n φ c) → g ∈ (Fz n φ).range
    --> ⊢ ∃ s, ∀ (n : ℕ) (φ : ℕ → 𝒟), (∀ u ∈ s, ∃ c, u = lc n φ c) → f + g ∈ (Fz n φ).range
    obtain ⟨s, a⟩ := a; obtain ⟨t, b⟩ := b
    --> s : Finset 𝒟;  a : ∀ (n : ℕ) (φ : ℕ → 𝒟), (∀ u ∈ s, ∃ c, u = lc n φ c) → f ∈ (Fz n φ).range
    --> t : Finset 𝒟;  b : ∀ (n : ℕ) (φ : ℕ → 𝒟), (∀ u ∈ t, ∃ c, u = lc n φ c) → g ∈ (Fz n φ).range
    exact ⟨s ∪ t, fun n φ k => add_mem (a n φ (forall_mem_union.1 k).1) (b n φ (forall_mem_union.1 k).2)⟩
  | mem f h =>
    --> h : f ∈ Set.range Pd
    obtain ⟨u, rfl⟩ := h; refine ⟨univ.image u, fun n φ k => ?_⟩
    --> u : Fin 5 → 𝒟;  n : ℕ;  φ : ℕ → 𝒟;  k : ∀ u_1 ∈ image u univ, ∃ c, u_1 = lc n φ c
    --> ⊢ Pd u ∈ (Fz n φ).range
    choose C h using fun i => k (u i) (by simp)
    --> C : Fin 5 → ℕ → ℝ;  h : ∀ (i : Fin 5), u i = lc n φ (C i)
    refine ⟨fun a b c d e => C 0 a*C 1 b*C 2 c*C 3 d*C 4 e, ℋ.ext fun x => ?_⟩
    --> x : Cf  ⊢ ↑((Fz n φ) fun a b c d e => C 0 a * C 1 b * C 2 c * C 3 d * C 4 e) x = ↑(Pd u) x
    rw [Fz_ap, show Pd u x = u 4 (x 4)*u 3 (x 3)*u 2 (x 2)*u 1 (x 1)*u 0 (x 0) by simp only [Pd_fn, Fin.prod_univ_five]; /-> ⊢ ↑(u 0) (x 0) * ↑(u 1) (x 1) * ↑(u 2) (x 2) * ↑(u 3) (x 3) * ↑(u 4) (x 4) = … -/ ring]
    --> ⊢ (su5 n fun a b c d e => … * (↑(φ a) (x 0) * ↑(φ b) (x 1) * ↑(φ c) (x 2) * ↑(φ d) (x 3) * ↑(φ e) (x 4))) = ↑(u 4) (x 4) * ↑(u 3) (x 3) * ↑(u 2) (x 2) * ↑(u 1) (x 1) * ↑(u 0) (x 0)
    simp only [h, lc, D_sum, D_smul, mul_assoc]; simp only [mul_sum, sum_mul]
    --> ⊢ (su5 n fun a b c d e => C 0 a * (C 1 b * (C 2 c * (C 3 d * (C 4 e * (↑(φ a) (x 0) * (↑(φ b) (x 1) * (↑(φ c) (x 2) * (↑(φ d) (x 3) * ↑(φ e) (x 4)))))))))) = ∑ x_1 ∈ range n, ∑ x_2 ∈ range n, ∑ x_3 ∈ range n, ∑ x_4 ∈ range n, ∑ i ∈ range n, C 4 i * ↑(φ i) (x 4) * (C 3 x_4 * ↑(φ x_4) (x 3) * (C 2 x_3 * ↑(φ x_3) (x 2) * (C 1 x_2 * ↑(φ x_2) (x 1) * (C 0 x_1 * ↑(φ x_1) (x 0)))))
    exact su5_cg fun _ _ _ _ _ _ => by ring
def xH (i : ℕ) : ℋ →L[ℝ] ℝ := (-√12)•BH 0 (P5 mo (2+i) 0 1 0 1)
lemma xH_F {n φ Ψ} (h : Fr n φ) (A : A5 Ψ) {i} (hi : i < NX) : xH i (Fz n φ (spt Ψ)) = √12*xx Ψ i := by
  have l := h.le; have := h.F.2.2.2.2.2.2.2.2.2.1.2.2.2.1
  --> l : M ≤ n;  this : NX + 2 ≤ M
  have e : P5 mo (2+i) 0 1 0 1 = P5 φ (2+i) 0 1 0 1 := by simp (disch := omega) only [P5, h.eq]
  have k : 2+i < n ∧ 0 < n ∧ 1 < n := by omega
  have : BH 0 (P5 φ (2+i) 0 1 0 1) (Fz n φ (spt Ψ)) = -xx Ψ i := by
    simp only [Fz_eq, su5, map_sum, map_smul, smul_eq_mul]
    --> ⊢ ∑ x ∈ range n, ∑ x_1 ∈ range n, ∑ x_2 ∈ range n, ∑ x_3 ∈ range n, ∑ x_4 ∈ range n, spt Ψ x x_1 x_2 x_3 x_4 * ((BH 0) (P5 φ (2 + i) 0 1 0 1)) (P5 φ x x_1 x_2 x_3 x_4) = -xx Ψ i
    refine (su5_cg (g := fun a b c d e => spt Ψ a b c d e*(dl (2+i) a*dl 0 b*dl 1 c*dl 0 d*dl 1 e)) fun a b c d e q => ?_).trans ?_
    --> a b c d e : ℕ;  q : a < n ∧ b < n ∧ c < n ∧ d < n ∧ e < n
    --> ⊢ spt Ψ a b c d e * ((BH 0) (P5 φ (2 + i) 0 1 0 1)) (P5 φ a b c d e) = spt Ψ a b c d e * (dl (2 + i) a * dl 0 b * dl 1 c * dl 0 d * dl 1 e)
    · have s (a b) (ha : a < n) (hb : b < n) : Sb (φ a) (φ b) = dl a b := by simp [h.on a ha b hb, dl]
      congr 1; rw [BH_P5 h.on 0 (by omega)]; simp [oo, ob, s, k, q, show dl 0 2 = 0 by simp [dl]]; ring
    --> ⊢ (su5 n fun a b c d e => spt Ψ a b c d e * (dl (2 + i) a * dl 0 b * dl 1 c * dl 0 d * dl 1 e)) = -xx Ψ i
    · rw [xx, A.c]; /-> ⊢ … = - -Ψ (4 + 2 * i) 0 2 1 3 -/ simp [su5, dl, k, spt, mul_add]
  simp [xH, e, this]
lemma pos_span (F : Facts) {f} (h : f ∈ Submodule.span ℝ (Set.range Pd)) : Pos (BH · (Prj f) (Prj f)) (xH · (Prj f)) := by
  obtain ⟨n, φ, h1, C, rfl⟩ := span_ex F h
  --> n : ℕ;  φ : ℕ → 𝒟;  h1 : Fr n φ;  C : Ten;  h : (Fz n φ) C ∈ Submodule.span ℝ (Set.range Pd)
  --> ⊢ Pos (fun x => ((BH x) (Prj ((Fz n φ) C))) (Prj ((Fz n φ) C))) fun x => (xH x) (Prj ((Fz n φ) C))
  have h := h1
  --> h : Fr n φ
  obtain ⟨Ψ, A, S, e⟩ := Prj_Fz n φ C
  --> Ψ : Ten;  A : A5 Ψ;  S : Sz Ψ;  e : Prj ((Fz n φ) C) = (Fz n φ) (spt Ψ)
  have q (X) : qf NX X (xH · (Fz n φ (spt Ψ))) (xH · (Fz n φ (spt Ψ))) = 12*qf NX X (xx Ψ) (xx Ψ) := by
    simp only [qf, mul_sum]; refine scg fun i hi => scg fun j hj => ?_
    --> i : ℕ;  hi : i < NX;  j : ℕ;  hj : j < NX
    --> ⊢ (xH i) ((Fz n φ) (spt Ψ)) * X i j * (xH j) ((Fz n φ) (spt Ψ)) = 12 * (xx Ψ i * X i j * xx Ψ j)
    rw [xH_F h A hi, xH_F h A hj]; /-> ⊢ √12 * xx Ψ i * X i j * (√12 * xx Ψ j) = 12 * (xx Ψ i * X i j * xx Ψ j) -/ linear_combination xx Ψ i*X i j*xx Ψ j*Real.sq_sqrt (show (0:ℝ) ≤ 12 by simp)
  obtain ⟨a, b, c⟩ := h.pos A S
  --> a : 0 ≤ (fun w => Bt (2 * n) w φ Ψ Ψ) 0 - qf NX (Xm 0) (xx Ψ) (xx Ψ)
  --> b : 0 ≤ (fun w => Bt (2 * n) w φ Ψ Ψ) 1 - qf NX (Xm 1) (xx Ψ) (xx Ψ) + eps * ((fun w => Bt (2 * n) w φ Ψ Ψ) 0 - qf NX (Xm 0) (xx Ψ) (xx Ψ))
  --> c : 0 ≤ (fun w => Bt (2 * n) w φ Ψ Ψ) 2 - qf NX (Xm 2) (xx Ψ) (xx Ψ) - lam * ((fun w => Bt (2 * n) w φ Ψ Ψ) 1 - qf NX (Xm 1) (xx Ψ) (xx Ψ)) - Es * ((fun w => Bt (2 * n) w φ Ψ Ψ) 0 - qf NX (Xm 0) (xx Ψ) (xx Ψ))
  simp only [e, Pos, q, BH_FF h.on A A S] at a b c ⊢
  --> a : 0 ≤ Bt (2 * n) 0 φ Ψ Ψ - qf NX (Xm 0) (xx Ψ) (xx Ψ)
  --> b : 0 ≤ Bt (2 * n) 1 φ Ψ Ψ - qf NX (Xm 1) (xx Ψ) (xx Ψ) + eps * (Bt (2 * n) 0 φ Ψ Ψ - qf NX (Xm 0) (xx Ψ) (xx Ψ))
  --> c : 0 ≤ Bt (2 * n) 2 φ Ψ Ψ - qf NX (Xm 2) (xx Ψ) (xx Ψ) - lam * (Bt (2 * n) 1 φ Ψ Ψ - qf NX (Xm 1) (xx Ψ) (xx Ψ)) - Es * (Bt (2 * n) 0 φ Ψ Ψ - qf NX (Xm 0) (xx Ψ) (xx Ψ))
  --> ⊢ 0 ≤ 12 * Bt (2 * n) 0 φ Ψ Ψ - 12 * qf NX (Xm 0) (xx Ψ) (xx Ψ) ∧ 0 ≤ 12 * Bt (2 * n) 1 φ Ψ Ψ - 12 * qf NX (Xm 1) (xx Ψ) (xx Ψ) + eps * (12 * Bt (2 * n) 0 φ Ψ Ψ - 12 * qf NX (Xm 0) (xx Ψ) (xx Ψ)) ∧ 0 ≤ 12 * Bt (2 * n) 2 φ Ψ Ψ - 12 * qf NX (Xm 2) (xx Ψ) (xx Ψ) - lam * (12 * Bt (2 * n) 1 φ Ψ Ψ - 12 * qf NX (Xm 1) (xx Ψ) (xx Ψ)) - Es * (12 * Bt (2 * n) 0 φ Ψ Ψ - 12 * qf NX (Xm 0) (xx Ψ) (xx Ψ))
  exact ⟨by linarith, by linarith, by linarith⟩

end
section
-- Sob
lemma CS_dense : Dense (CS : Set ℋ) := fun f => by
  --> ⊢ f ∈ closure ↑CS
  obtain ⟨χ, s, c, z⟩ : ∃ χ : Cf → ℝ, Smo χ ∧ HasCompactSupport χ ∧ χ 0 = 1 :=
    let b : ContDiffBump (0:Cf) := ⟨1, 2, one_pos, one_lt_two⟩
    ⟨b, b.contDiff, b.hasCompactSupport, b.one_of_mem_closedBall (by simp [b])⟩
  obtain ⟨e, -, e1, e0⟩ := exists_seq_strictAnti_tendsto' (zero_lt_one' ℝ)
  --> e : ℕ → ℝ;  e1 : ∀ (n : ℕ), e n ∈ Set.Ioo 0 1;  e0 : Tendsto e atTop (𝓝 0)
  have sm (n) : Smo fun x => χ (e n•x)*f x := (s.comp (contDiff_const_smul _)).mul f.sm
  have cs (n) : HasCompactSupport fun x => χ (e n•x)*f x := (c.comp_smul (e1 n).1.ne').mul_right
  let g (n) : ℋ := ⟨_, sm n, fun k => (Dk_cont (sm n) k).memLp_of_hasCompactSupport (Dk_cs (cs n) k)⟩
  refine mem_closure_of_tendsto (f := g) (b := atTop) (tendsto_iff_norm_sub_tendsto_zero.2 ?_) (.of_forall cs)
  --> ⊢ Tendsto (fun e => ‖g e - f‖) atTop (𝓝 0)
  suffices Tendsto (fun n => ‖g n-f‖^2) atTop (𝓝 (∑ k : Ix, ∫ x : Cf, 0)) by simpa using this.sqrt
  simp only [ℋ.nsq]; refine tendsto_finset_sum _ fun k _ => ?_
  --> k : Ix;  x✝ : k ∈ univ
  --> ⊢ Tendsto (fun n => ∫ (x : Cf), Dk k (↑(g n - f)) x ^ 2) atTop (𝓝 (∫ (x : Cf), 0))
  obtain ⟨d, dc, ds, h⟩ : ∃ d : Cf → ℝ, Continuous d ∧ HasCompactSupport d ∧ ∀ n x, Dk k (g n-f).fn x = (χ (e n•x)-1)*Dk k f x+e n*d (e n•x)*f x := by
    rcases k with _ | p
    --> x✝ : none ∈ univ
    --> ⊢ ∃ d, Continuous d ∧ HasCompactSupport d ∧ ∀ (n : ℕ) (x : Cf), Dk none (↑(g n - f)) x = (χ (e n • x) - 1) * Dk none (↑f) x + e n * d (e n • x) * ↑f x
    · exact ⟨0, continuous_const, .zero, fun n x => show χ (e n•x)*f x-f x = _ by simp [Dk]; /-> ⊢ χ (e n • x) * ↑f x - ↑f x = (χ (e n • x) - 1) * ↑f x -/ ring⟩
    --> p : Fin 5 × Fin 3;  x✝ : some p ∈ univ
    --> ⊢ ∃ d, Continuous d ∧ HasCompactSupport d ∧ ∀ (n : ℕ) (x : Cf), Dk (some p) (↑(g n - f)) x = (χ (e n • x) - 1) * Dk (some p) (↑f) x + e n * d (e n • x) * ↑f x
    refine ⟨_, Dk_cont s (some p), Dk_cs c _, fun n x => ?_⟩
    --> n : ℕ;  x : Cf
    --> ⊢ Dk (some p) (↑(g n - f)) x = (χ (e n • x) - 1) * Dk (some p) (↑f) x + e n * Dk (some p) χ (e n • x) * ↑f x
    have : HasFDerivAt (g n-f).fn _ x := (((s.df _).hasFDerivAt.comp x ((hasFDerivAt_id x).const_smul (e n))).mul (f.sm.df x).hasFDerivAt).sub (f.sm.df x).hasFDerivAt
    --> this : HasFDerivAt (↑(g n - f)) ((χ ∘ (e n • id)) x • fderiv ℝ (↑f) x + ↑f x • fderiv ℝ χ ((e n • id) x) ∘SL (e n • ContinuousLinearMap.id ℝ Cf) - fderiv ℝ (↑f) x) x
    simp [Dk, this.fderiv]; /-> ⊢ χ (e n • x) * (fderiv ℝ (↑f) x) (Pi.single p.1 (ev p.2)) + ↑f x * (e n * (fderiv ℝ χ (e n • x)) (Pi.single p.1 (ev p.2))) - (fderiv ℝ (↑f) x) (Pi.single p.1 (ev p.2)) = (χ (e n • x) - 1) * (fderiv ℝ (↑f) x) (Pi.single p.1 (ev p.2)) + e n * (fderiv ℝ χ (e n • x)) (Pi.single p.1 (ev p.2)) * ↑f x -/ ring
  obtain ⟨A, a⟩ := s.continuous.bounded_above_of_compact_support c
  --> A : ℝ;  a : ∀ (x : Cf), ‖χ x‖ ≤ A
  obtain ⟨B, b⟩ := dc.bounded_above_of_compact_support ds
  --> B : ℝ;  b : ∀ (x : Cf), ‖d x‖ ≤ B
  refine tendsto_integral_of_dominated_convergence (fun x => ((A+1)*‖Dk k f x‖+1*B*‖f x‖)^2) (fun n => ((g n-f).l2 k).integrable_sq.1) (((f.l2 k).norm.const_mul _).add ((f.l2 none).norm.const_mul _)).integrable_sq (fun n => .of_forall fun x => ?_) (.of_forall fun x => ?_)
  --> n : ℕ;  x : Cf  ⊢ ‖Dk k (↑(g n - f)) x ^ 2‖ ≤ ((A + 1) * ‖Dk k (↑f) x‖ + 1 * B * ‖↑f x‖) ^ 2
  · rw [h, norm_pow]; gcongr ?_^2
    --> ⊢ ‖(χ (e n • x) - 1) * Dk k (↑f) x + e n * d (e n • x) * ↑f x‖ ≤ (A + 1) * ‖Dk k (↑f) x‖ + 1 * B * ‖↑f x‖
    exact norm_add_le_of_le (norm_mul_le_of_le (norm_sub_le_of_le (a _) norm_one.le) le_rfl) (norm_mul_le_of_le (norm_mul_le_of_le ((Real.norm_of_nonneg (e1 n).1.le).trans_le (e1 n).2.le) (b _)) le_rfl)
  --> x : Cf  ⊢ Tendsto (fun n => Dk k (↑(g n - f)) x ^ 2) atTop (𝓝 0)
  · have : Continuous fun t : ℝ => ((χ (t•x)-1)*Dk k f x+t*d (t•x)*f x)^2 := by have := s.continuous; /-> this : Continuous χ -/ fun_prop
    simp only [h]; /-> ⊢ Tendsto (fun n => ((χ (e n • x) - 1) * Dk k (↑f) x + e n * d (e n • x) * ↑f x) ^ 2) atTop (𝓝 0) -/ exact (this.tendsto' 0 0 (by simp [z])).comp e0
lemma nmul_le (a b : ℝ) : ‖a*b‖ ≤ a^2+b^2 := abs_le.2 ⟨by nlinarith [sq_nonneg (a+b)], by nlinarith [sq_nonneg (a-b)]⟩
lemma cv_hi {a g b : Cf → ℝ} (ha : Integrable a) (hg : MemLp g 2) (hb : MemLp b 2) (c : Continuous b) : HI (fun y => a y*∫ x, g x*b (x-y)) (∫ x, g x*∫ y, a y*b (x-y)) := by
  have : Integrable (fun p : Cf × Cf => a p.2*(g p.1*b (p.1-p.2))) (volume.prod volume) := by
    refine ((hg.integrable_sq.mul_prod ha.norm).add (ha.norm.convolution_integrand (.mul ℝ ℝ) hb.integrable_sq)).mono' (ha.1.comp_snd.mul (hg.1.comp_fst.mul (c.comp continuous_sub).aestronglyMeasurable)) (.of_forall fun p => ?_)
    --> p : Cf × Cf
    --> ⊢ ‖a p.2 * (g p.1 * b (p.1 - p.2))‖ ≤ ((fun z => g z.1 ^ 2 * ‖a z.2‖) + fun p => ((ContinuousLinearMap.mul ℝ ℝ) ‖a p.2‖) (b (p.1 - p.2) ^ 2)) p
    refine (norm_mul_le_of_le le_rfl (nmul_le _ _)).trans_eq ?_; simp; /-> ⊢ |a p.2| * (g p.1 ^ 2 + b (p.1 - p.2) ^ 2) = g p.1 ^ 2 * |a p.2| + |a p.2| * b (p.1 - p.2) ^ 2 -/ ring
  simp only [← integral_const_mul, mul_left_comm (g _)]
  --> ⊢ HI (fun y => ∫ (a_1 : Cf), a y * (g a_1 * b (a_1 - y))) (∫ (x : Cf) (a_1 : Cf), a a_1 * (g x * b (x - a_1)))
  exact ⟨this.integral_prod_right, (integral_integral_swap this).symm⟩
instance cfH : (volume : Measure Cf).IsAddHaarMeasure := by rw [volume_pi]; infer_instance
instance : (volume : Measure Cf).IsNegInvariant := ⟨(measurePreserving_pi (fun _ : Fin 5 => (volume : Measure Space)) (fun _ => volume) fun _ => Measure.measurePreserving_neg (volume : Measure Space)).map_eq⟩
lemma cv_sw (f G : ℋ) (k x) : ∫ y, f y*Dk k G (x-y) = ∫ y, G y*Dk k f (x-y) := by
  rw [← integral_sub_left_eq_self (fun y => G y*Dk k f (x-y)) volume x]; simp only [sub_sub_cancel, mul_comm (G _)]
  --> ⊢ ∫ (y : Cf), ↑f y * Dk k (↑G) (x - y) = ∫ (x_1 : Cf), Dk k (↑f) x_1 * ↑G (x - x_1)
  rcases k with _ | p; /-> ⊢ ∫ (y : Cf), ↑f y * Dk none (↑G) (x - y) = ∫ (x_1 : Cf), Dk none (↑f) x_1 * ↑G (x - x_1) -/ rfl
  --> p : Fin 5 × Fin 3
  --> ⊢ ∫ (y : Cf), ↑f y * Dk (some p) (↑G) (x - y) = ∫ (x_1 : Cf), Dk (some p) (↑f) x_1 * ↑G (x - x_1)
  have d (y) : HasFDerivAt (fun y => G (x-y)) _ y := (G.sm.df _).hasFDerivAt.comp y ((hasFDerivAt_id y).const_sub x)
  --> d : ∀ (y : Cf), HasFDerivAt (fun y => ↑G (x - y)) (fderiv ℝ (↑G) (x - y) ∘SL (-ContinuousLinearMap.id ℝ Cf)) y
  have e (y) : fderiv ℝ (fun y => G (x-y)) y (Pi.single p.1 (ev p.2)) = -Dk (some p) G (x-y) := by simp [(d y).fderiv, Dk]
  have l (k) := (G.l2 k).comp_measurePreserving (Measure.measurePreserving_sub_left volume x)
  --> l : ∀ (k : Ix), MemLp (Dk k ↑G ∘ fun t => x - t) 2 volume
  have := integral_mul_fderiv_eq_neg_fderiv_mul_of_integrable (μ := volume) (f := f.fn) (g := fun y => G (x-y)) (v := Pi.single p.1 (ev p.2)) ((f.l2 (some p)).integrable_mul (l none)) (by simp only [e]; exact (f.l2 none).integrable_mul (l _).neg) ((f.l2 none).integrable_mul (l none)) (fun y _ => f.sm.df y) fun y _ => (d y).differentiableAt
  --> this : ∫ (x_1 : Cf), ↑f x_1 * (fderiv ℝ (fun y => ↑G (x - y)) x_1) (Pi.single p.1 (ev p.2)) = -∫ (x_1 : Cf), (fderiv ℝ (↑f) x_1) (Pi.single p.1 (ev p.2)) * ↑G (x - x_1)
  simp only [e, mul_neg, integral_neg, neg_inj] at this; /-> this : ∫ (a : Cf), ↑f a * Dk (some p) (↑G) (x - a) = … -/ exact this
lemma gauss_ex {t : ℝ} (h : 0 < t) (P : Space) : ∃ u : 𝒟, ∀ x, u x = Real.exp (-‖t•(x-P)‖^2) := by
  let g : Gs := ⟨1, (t^2)⁻¹, P 0, P 1, P 2, by positivity⟩
  have e : g.P = P := by ext d; /-> d : Fin 3  ⊢ g.P.ofLp d = P.ofLp d -/ fin_cases d <;> rfl
  refine ⟨(g.fn P)⁻¹•g.d, fun x => ?_⟩
  --> x : Space  ⊢ ↑((g.fn P)⁻¹ • g.d) x = Real.exp (-‖t • (x - P)‖ ^ 2)
  simp only [D_smul, Gs.d_ap, Gs.fn, e]; simp [g, norm_smul, mul_pow, Ng, nrm]; /-> ⊢ √(Real.pi * (t ^ 2)⁻¹) ^ 3 * (Real.exp (-(‖x - P‖ ^ 2 * t ^ 2)) / √(Real.pi * (t ^ 2)⁻¹) ^ 3) = Real.exp (-(t ^ 2 * ‖x - P‖ ^ 2)) -/ field_simp
lemma Pd_dense : Dense (Submodule.span ℝ (Set.range Pd) : Set ℋ) := by
  refine dense_closure.1 (CS_dense.mono fun f (c : HasCompactSupport f.fn) => ?_)
  --> f : ℋ;  c : HasCompactSupport ↑f  ⊢ f ∈ closure ↑(Submodule.span ℝ (Set.range Pd))
  rw [(AddMonoidHomClass.isometry_of_norm JJ fun _ => rfl).isUniformInducing.isInducing.closure_eq_preimage_closure_image]
  --> ⊢ f ∈ ⇑JJ ⁻¹' closure (⇑JJ '' ↑(Submodule.span ℝ (Set.range Pd)))
  show JJ f ∈ ((Submodule.span ℝ (Set.range Pd)).map JJ).topologicalClosure
  rw [← Submodule.orthogonal_orthogonal_eq_closure]; intro g o
  --> g : PiLp 2 fun x => ↥LL2;  o : g ∈ (Submodule.map JJ (Submodule.span ℝ (Set.range Pd)))ᗮ
  --> ⊢ inner ℝ g (JJ f) = 0
  have ip (f : ℋ) : inner ℝ g (JJ f) = ∑ k, ∫ x, g k x*Dk k f x := (PiLp.inner_apply _ _).trans (sum_congr rfl fun k _ => (hi_inner .rfl (JJ_ae f k)).2.symm)
  let G (x : Cf) := ∏ i, Real.exp (-‖x i‖^2)
  have ex {t : ℝ} (h : 0 < t) (y : Cf) : ∃ u, (Pd u).fn = fun x => G (t•(x-y)) := by
    choose u e using fun i => gauss_ex h (y i); /-> u : Fin 5 → 𝒟;  e : ∀ (i : Fin 5) (x : Space), ↑(u i) x = Real.exp (-‖t • (x - y i)‖ ^ 2) -/ exact ⟨u, by simp only [Pd_fn, e]; /-> ⊢ (fun x => ∏ x_1, Real.exp (-‖t • (x x_1 - y x_1)‖ ^ 2)) = fun x => G (t • (x - y)) -/ rfl⟩
  have pi (u) : Integrable (Pd u).fn := (HI.pi fun i => .of (u i).ible).1
  let h (y : Cf) := ∑ k, ∫ x, g k x*Dk k f (x-y)
  have z {t : ℝ} (t0 : 0 < t) : ∫ y, G (t•y)*h y = 0 := by
    obtain ⟨u, e⟩ := ex t0 0
    --> u : Fin 5 → 𝒟;  e : ↑(Pd u) = fun x => G (t • (x - 0))
    have z (y) : ∑ k, ∫ x, g k x*Dk k (Pd u) (x-y) = 0 := by
      obtain ⟨v, e'⟩ := ex t0 y
      --> v : Fin 5 → 𝒟;  e' : ↑(Pd v) = fun x => G (t • (x - y))
      have := o _ ⟨Pd v, Submodule.subset_span ⟨v, rfl⟩, rfl⟩
      --> this : inner ℝ (JJ (Pd v)) g = 0
      rw [real_inner_comm, ip, show (Pd v).fn = fun x => Pd u (x-y) by simp only [e, e', sub_zero]] at this
      --> this : ∑ k, ∫ (x : Cf), ↑↑(g.ofLp k) x * Dk k (fun x => ↑(Pd u) (x - y)) x = 0
      rw [← this]; refine sum_congr rfl fun k _ => ?_
      --> k : Ix;  x✝ : k ∈ univ  ⊢ … = ∫ (x : Cf), ↑↑(g.ofLp k) x * Dk k (fun x => ↑(Pd u) (x - y)) x
      cases k <;> simp only [Dk, fderiv_comp_sub]
    have a := (HI.sum univ fun k _ => cv_hi (f.sm.continuous.integrable_of_hasCompactSupport c) (Lp.memLp (g k)) ((Pd u).l2 k) (Dk_cont (Pd u).sm k)).2
    --> a : ∫ (x : Cf), (fun x => ∑ i, ↑f x * ∫ (x_1 : Cf), ↑↑(g.ofLp i) x_1 * Dk i (↑(Pd u)) (x_1 - x)) x = ∑ i, ∫ (x : Cf), ↑↑(g.ofLp i) x * ∫ (y : Cf), ↑f y * Dk i (↑(Pd u)) (x - y)
    have b := (HI.sum univ fun k _ => cv_hi (pi u) (Lp.memLp (g k)) (f.l2 k) (Dk_cont f.sm k)).2
    --> b : ∫ (x : Cf), (fun x => ∑ i, ↑(Pd u) x * ∫ (x_1 : Cf), ↑↑(g.ofLp i) x_1 * Dk i (↑f) (x_1 - x)) x = ∑ i, ∫ (x : Cf), ↑↑(g.ofLp i) x * ∫ (y : Cf), ↑(Pd u) y * Dk i (↑f) (x - y)
    simp only [← mul_sum, z, cv_sw f, mul_zero, integral_zero] at a b
    --> a : 0 = ∑ x, ∫ (x_1 : Cf), ↑↑(g.ofLp x) x_1 * ∫ (y : Cf), ↑(Pd u) y * Dk x (↑f) (x_1 - y)
    --> b : ∫ (x : Cf), ↑(Pd u) x * ∑ i, … = ∑ x, ∫ (x_1 : Cf), ↑↑(g.ofLp x) x_1 * ∫ (y : Cf), ↑(Pd u) y * Dk x (↑f) (x_1 - y)
    simpa only [e, sub_zero] using b.trans a.symm
  have hc : Continuous h := continuous_finset_sum _ fun k _ => by
    --> k : Ix;  x✝ : k ∈ univ  ⊢ Continuous fun y => ∫ (x : Cf), ↑↑(g.ofLp k) x * Dk k (↑f) (x - y)
    refine (((Dk_cs c k).comp_homeomorph (.neg Cf)).continuous_convolution_right (.mul ℝ ℝ) ((Lp.memLp (g k)).locallyIntegrable one_le_two) ((Dk_cont f.sm k).comp continuous_neg)).congr fun y => ?_
    --> y : Cf
    --> ⊢ MeasureTheory.convolution (↑↑(g.ofLp k)) (Dk k ↑f ∘ ⇑(Homeomorph.neg Cf)) (ContinuousLinearMap.mul ℝ ℝ) volume y = …
    simp [convolution_def]
  obtain ⟨K, hK⟩ : ∃ K, ∀ y, ‖h y‖ ≤ K := ⟨∑ k, ((∫ x, g k x^2)+∫ x, Dk k f x^2), fun y => norm_sum_le_of_le _ fun k _ => by
    --> y : Cf;  k : Ix;  x✝ : k ∈ univ
    --> ⊢ ‖∫ (x : Cf), ↑↑(g.ofLp k) x * Dk k (↑f) (x - y)‖ ≤ (∫ (x : Cf), ↑↑(g.ofLp k) x ^ 2) + ∫ (x : Cf), Dk k (↑f) x ^ 2
    have := (HI.of (Lp.memLp (g k)).integrable_sq).add ((HI.of (f.l2 k).integrable_sq).mp (measurePreserving_sub_right volume y))
    --> this : HI (fun x => ↑↑(g.ofLp k) x ^ 2 + Dk k (↑f) (x - y) ^ 2) ((∫ (x : Cf), ↑↑(g.ofLp k) x ^ 2) + ∫ (x : Cf), Dk k (↑f) x ^ 2)
    exact (norm_integral_le_of_norm_le this.1 (.of_forall fun _ => nmul_le _ _)).trans_eq this.2⟩
  have Gi : Integrable G := by obtain ⟨u, e⟩ := ex one_pos 0; /-> u : Fin 5 → 𝒟;  e : ↑(Pd u) = fun x => G (1 • (x - 0)) -/ simpa [e] using pi u
  have Gc : Continuous G := by fun_prop
  have ct : Continuous fun t : ℝ => ∫ y, G y*h (t•y) := continuous_of_dominated (fun t => (Gc.mul (hc.comp (continuous_const_smul t))).aestronglyMeasurable) (fun t => .of_forall fun y => norm_mul_le_of_le le_rfl (hK _)) (Gi.norm.mul_const K) (.of_forall fun y => continuous_const.mul (hc.comp (by fun_prop)))
  have : ∫ y, G y*h ((0:ℝ)•y) = 0 := closure_minimal (s := Set.Ioi 0) (fun t (t0 : 0 < t) => by
    --> t : ℝ;  t0 : 0 < t  ⊢ t ∈ {y | ∫ (y_1 : Cf), G y_1 * h (y • y_1) = 0}
    have := Measure.integral_comp_smul volume (fun y => G (t⁻¹•y)*h y) t
    --> this : ∫ (x : Cf), G (t⁻¹ • t • x) * h (t • x) = |(t ^ Module.finrank ℝ Cf)⁻¹| • ∫ (x : Cf), G (t⁻¹ • x) * h x
    simp only [z (inv_pos.2 t0), inv_smul_smul₀ t0.ne', smul_zero] at this; exact this) (isClosed_eq ct (continuous_const (y := 0))) (show (0:ℝ) ∈ _ by simp)
  simp only [zero_smul, integral_mul_const] at this
  --> this : (∫ (a : Cf), G a) * h 0 = 0
  have p : 0 < ∫ y, G y := integral_pos_of_integrable_nonneg_nonzero (x := 0) Gc Gi (fun y => prod_nonneg fun _ _ => Real.exp_nonneg _) (by simp [G])
  rw [ip]; /-> ⊢ ∑ k, ∫ (x : Cf), ↑↑(g.ofLp k) x * Dk k (↑f) x = 0 -/ simpa only [h, sub_zero] using (mul_eq_zero.1 this).resolve_left p.ne'

end
section
-- Tens Dens Lim
def PX : Submodule ℝ ℋ where
  carrier := {f | Pauli 3 f.fn}
  zero_mem' := fun _ _ _ _ _ => by simp
  add_mem' a b := fun i j n h x => by simp only [H_add, a i j n h x, b i j n h x]; /-> ⊢ -↑a✝ x + -↑b✝ x = -(↑a✝ x + ↑b✝ x) -/ ring
  smul_mem' c _ a := fun i j n h x => by simp [a i j n h x]
def sys (F : Facts) : Sys PX where
  F := F
  B w := LinearMap.mk₂ ℝ (fun f g => BH w f.1 g.1) (by simp) (by simp) (by simp) (by simp)
  x := ⟨⟨fun f i => xH i f.1, fun _ _ => by ext; simp⟩, fun _ _ => by ext; /-> x✝ : ℕ  ⊢ { toFun := fun f i => (xH i) ↑f, map_add' := ⋯ }.toFun (x✝² • x✝¹) x✝ = ((RingHom.id ℝ) x✝² • { toFun := fun f i => (xH i) ↑f, map_add' := ⋯ }.toFun x✝¹) x✝ -/ simp⟩
  ψ a := ⟨(√12)⁻¹•Fz M mo (spt (Psi a)), PX.smul_mem _ (Fz_p (Psi_A5 a) _ _)⟩
  sy w f g := BH_sy w f g
  pos f := by
    --> ⊢ Pos (fun x => ((LinearMap.mk₂ ℝ (fun f g => ((BH x) ↑f) ↑g) ⋯ ⋯ ⋯ ⋯) f) f) ({ toFun := fun f i => (xH i) ↑f, map_add' := ⋯, map_smul' := ⋯ } f)
    obtain ⟨s, a, b⟩ := mem_closure_iff_seq_limit.1 (Pd_dense f.1)
    --> s : ℕ → ℋ;  a : ∀ (n : ℕ), s n ∈ ↑(Submodule.span ℝ (Set.range Pd));  b : Tendsto s atTop (𝓝 ↑f)
    have t := (Prj_cont.tendsto' _ _ (Prj_id f.2)).comp b
    --> t : Tendsto (Prj ∘ s) atTop (𝓝 ↑f)
    exact Pos.lim (b := fun n w => BH w (Prj (s n)) (Prj (s n))) (x := fun n i => xH i (Prj (s n))) (fun w => (((BH w).continuous.clm_apply continuous_id).tendsto f.1).comp t) (fun i => ((xH i).continuous.tendsto f.1).comp t) fun n => pos_span F (a n)
  bm w _ a ha b hb := by
    --> ⊢ ((LinearMap.mk₂ ℝ (fun f g => ((BH w) ↑f) ↑g) ⋯ ⋯ ⋯ ⋯) ⟨(√12)⁻¹ • (Fz M mo) (spt (Psi a)), ⋯⟩) ⟨(√12)⁻¹ • (Fz M mo) (spt (Psi b)), ⋯⟩ = Bm w a b
    simp only [LinearMap.mk₂_apply, map_smul, ContinuousLinearMap.smul_apply, smul_eq_mul, BH_FF ((mo_on F).mono F.1.2.1) (Psi_A5 a) (Psi_A5 b) (Psi_Sz F ha), ← Bm_eq F w ha hb, N]
    --> ⊢ (√12)⁻¹ * ((√12)⁻¹ * (12 * Bt (2 * M) w mo (Psi a) (Psi b))) = Bt (2 * M) w mo (Psi a) (Psi b)
    field_simp; /-> ⊢ 12 * Bt (2 * M) w mo (Psi a) (Psi b) = √12 ^ 2 * Bt (2 * M) w mo (Psi a) (Psi b) -/ simp
  xe a _ i hi := by
    --> ⊢ { toFun := fun f i => (xH i) ↑f, map_add' := ⋯, map_smul' := ⋯ } ⟨(√12)⁻¹ • (Fz M mo) (spt (Psi a)), ⋯⟩ i = xp a i
    show xH i (_•_) = _
    --> ⊢ (xH i) ((√12)⁻¹ • (Fz M mo) (spt (Psi a))) = xp a i
    rw [map_smul, xH_F ⟨F, le_rfl, (mo_on F).mono F.1.2.1, fun _ _ => rfl⟩ (Psi_A5 a) hi]; /-> ⊢ (√12)⁻¹ • (√12 * xx (Psi a) i) = xp a i -/ simp [xx, xp]
  bd w := ⟨_, (BH w).opNorm_nonneg, fun f g => (BH w).le_opNorm₂ f.1 g.1⟩
  xb i := ⟨_, (xH i).opNorm_nonneg, fun f => (xH i).le_opNorm f.1⟩
  C := CS.comap PX.subtype
  dn := by
    --> ⊢ Dense ↑(Submodule.comap PX.subtype CS)
    let P (f : ℋ) : PX := ⟨Prj f, Prj_p f⟩
    have s : Function.Surjective P := fun f => ⟨f, Subtype.ext (Prj_id f.2)⟩
    exact s.denseRange.dense_of_mapsTo (Prj_cont.subtype_mk _) CS_dense fun _ h => Prj_cs h
  fn f := f.1.fn
  st g := by
    --> ⊢ Mol.IsState g ↔ ∃ f, (f ∈ Submodule.comap PX.subtype CS ∧ ((LinearMap.mk₂ ℝ (fun f g => ((BH 0) ↑f) ↑g) ⋯ ⋯ ⋯ ⋯) f) f = 1) ∧ ↑↑f = g
    simp only [LinearMap.mk₂_apply, ← (BH0 _ _).2, ← sq]
    --> ⊢ Mol.IsState g ↔ ∃ f, (f ∈ Submodule.comap PX.subtype CS ∧ ∫ (x : Cf), ↑↑f x ^ 2 = 1) ∧ ↑↑f = g
    exact ⟨fun ⟨a, b, c, d⟩ => ⟨⟨⟨g, a, fun k => (Dk_cont a k).memLp_of_hasCompactSupport (Dk_cs b k)⟩, c⟩, ⟨b, d⟩, rfl⟩, by rintro ⟨f, ⟨a, b⟩, rfl⟩; /-> f : ↥PX;  a : f ∈ Submodule.comap PX.subtype CS;  b : ∫ (x : Cf), ↑↑f x ^ 2 = 1  ⊢ Mol.IsState ↑↑f -/ exact ⟨f.1.sm, a, f.2, b⟩⟩
  en f (h : BH 0 f.1 f.1 = 1) := (((BH2 f.1).add ((BH0 f.1 f.1).mul (nuclearRepulsion nuclei))).cg (fun x => by simp only [Mol, molecule]; ring) (by rw [h, mul_one]; rfl)).2
  i0 f g := (BH0 f.1 g.1).2
  i1 f g := (BH1 f.1 g.1).2
  v5 f := BH_v f.1
lemma final (F : Facts) {L R : ℝ} (l0 : 0 < L) (l : L < Lb ∧ Ub < R) : Claim L ∧ ¬Claim R :=
  (sys F).fin ⟨√(4*(Sys.E0+1)+9001), fun f s (h : BH 2 f.1 f.1 ≤ _) => Real.le_sqrt_of_sq_le ((BH_co f.1).trans (by have : BH 0 f.1 f.1 = 1 := s.2; linarith))⟩ l0 l

end
end Sol
end
theorem main : Facts → Claim (0.0476022) ∧ ¬Claim (0.1419522) := fun F =>
  Sol.final F (by norm_num) (by unfold Facts at F; /-> ⊢ 476022e-7 < Numerics.Lb ∧ Numerics.Ub < 0.1419522 -/ exact F.2.2.2.2.2.2.2.2.2.2.2.2.2.2.2.2.2.2.1)
```
